# Energy of the cluster BH₆⁺ with one B–H bond stretched to about 1.3 times its length: bounds proved in Lean

## Problem

I want rigorous lower and upper bounds on the ground-state energy of the cluster BH₆⁺ with one B–H bond stretched to about 1.3 times its length, in hartree. It has 10 electrons, whose total spin is free. The Hamiltonian is the nonrelativistic Coulomb one, with fixed point nuclei, and the energy includes their repulsion. The Lean file below gives their positions in bohr.

## Result

The exact value is between -28.191186 and -27.967272. The bounds differ by 0.79% of the size of the lower one.

## The claim in Lean 4

```lean
import Mathlib

open MeasureTheory

abbrev Space := EuclideanSpace ℝ (Fin 3)

/-- `N` quantum particles: their masses, their potential energy, and a condition on their wave function. -/
structure Particles (N : ℕ) where
  mass : Fin N → ℝ
  potential : (Fin N → Space) → ℝ
  Allowed : ((Fin N → Space) → ℝ) → Prop

def Particles.IsState {N : ℕ} (S : Particles N) (ψ : (Fin N → Space) → ℝ) : Prop :=
  ContDiff ℝ (⊤ : ℕ∞) ψ ∧ HasCompactSupport ψ ∧ S.Allowed ψ ∧ ∫ x, ψ x ^ 2 = 1

noncomputable def kinetic {N : ℕ} (mass : Fin N → ℝ) (ψ : (Fin N → Space) → ℝ)
    (x : Fin N → Space) : ℝ :=
  ∑ i, ∑ k, fderiv ℝ ψ x (Pi.single i (EuclideanSpace.single k 1)) ^ 2 / (2 * mass i)

noncomputable def Particles.energy {N : ℕ} (S : Particles N) (ψ : (Fin N → Space) → ℝ) : ℝ :=
  ∫ x, (kinetic S.mass ψ x + S.potential x * ψ x ^ 2)

noncomputable def Particles.groundEnergy {N : ℕ} (S : Particles N) : ℝ :=
  sInf (S.energy '' {ψ | S.IsState ψ})

/-- The Pauli principle for electrons, of which the first `up` have spin up and the rest spin down. -/
def Pauli {N : ℕ} (up : ℕ) (ψ : (Fin N → Space) → ℝ) : Prop :=
  ∀ i j : Fin N, i ≠ j → (i.val < up ↔ j.val < up) → ∀ x, ψ (x ∘ Equiv.swap i j) = -ψ x

/-- The Coulomb energy of electrons at `x`, among nuclei given as (charge, position). -/
noncomputable def coulomb {N : ℕ} (nuclei : List (ℝ × Space)) (x : Fin N → Space) : ℝ :=
  ∑ i, ((∑ j ∈ Finset.Iio i, 1 / ‖x i - x j‖) - (nuclei.map fun n => n.1 / ‖x i - n.2‖).sum)

/-- The Coulomb repulsion of the nuclei, with each pair counted once. -/
noncomputable def nuclearRepulsion : List (ℝ × Space) → ℝ
  | [] => 0
  | n :: rest => (rest.map fun m => n.1 * m.1 / ‖n.2 - m.2‖).sum + nuclearRepulsion rest

/-- `N` electrons, `up` of them with spin up, among fixed nuclei. -/
noncomputable def molecule (N up : ℕ) (nuclei : List (ℝ × Space)) : Particles N where
  mass _ := 1
  potential x := coulomb nuclei x + nuclearRepulsion nuclei
  Allowed := Pauli up

/-- The same particles, with a further condition on their wave function. -/
def Particles.restrict {N : ℕ} (S : Particles N) (P : ((Fin N → Space) → ℝ) → Prop) : Particles N :=
  { S with Allowed := fun ψ => S.Allowed ψ ∧ P ψ }

/-- The same particles, with `V` added to their potential energy. -/
def Particles.perturb {N : ℕ} (S : Particles N) (V : (Fin N → Space) → ℝ) : Particles N :=
  { S with potential := fun x => S.potential x + V x }

/-- The energy levels, by the min-max principle. They are counted from 0, with multiplicity. -/
noncomputable def Particles.level {N : ℕ} (S : Particles N) (k : ℕ) : ℝ :=
  sInf {E | ∃ ψ : Fin (k + 1) → (Fin N → Space) → ℝ, ∀ c : Fin (k + 1) → ℝ, ∑ a, c a ^ 2 = 1 →
    S.IsState (∑ a, c a • ψ a) ∧ S.energy (∑ a, c a • ψ a) ≤ E}

noncomputable def mean {N : ℕ} (f ψ : (Fin N → Space) → ℝ) : ℝ :=
  ∫ x, f x * ψ x ^ 2

/-- The value of `A` in the ground state, or its least value if there are several: the lower limit of
`A ψ` as the energy of `ψ` tends to the lowest. -/
noncomputable def Particles.groundValue {N : ℕ} (S : Particles N) (A : ((Fin N → Space) → ℝ) → ℝ) : ℝ :=
  sSup {a | ∃ ε > 0, ∀ ψ, S.IsState ψ → S.energy ψ ≤ S.groundEnergy + ε → a ≤ A ψ}

noncomputable def nuclei : List (ℝ × Space) :=
  [(5, !₂[-0.305, -0.173, 0]), (1, !₂[1.433, 0.186, 1.931]), (1, !₂[-2.384, 0.684, 0]),
   (1, !₂[0.148, -3.061, 0]), (1, !₂[0.448, 1.434, -1.931]), (1, !₂[1.433, 0.186, -1.931]),
   (1, !₂[0.448, 1.434, 1.931])]

noncomputable def quantity : ℝ :=
  (molecule 10 5 nuclei).groundEnergy

def Claim (bound : ℝ) : Prop :=
  bound ≤ quantity
```

## Numerical facts

These assertions were checked in ball arithmetic. The proof assumes them, as the proposition `Facts` about exact real numbers, with their definitions in the namespace `Numerics`. A body of `...` stands for an array in the certificate.

```python
bits = 104
def nN() -> Nat: ...
def nM() -> Nat: ...
def nNV() -> Nat: ...
def nNB() -> Nat: ...
def nNC() -> Nat: ...
def nNA() -> Nat: ...
def nNN() -> Nat: ...
def nNT() -> Nat: ...
def nNP() -> Nat: ...
def nNW() -> Nat: ...
def dD(a: Nat) -> Nat: ...
def dP(a: Nat, b: Nat) -> Nat: ...
def dmi(a: Nat) -> Nat: ...
def dmn(a: Nat) -> Nat: ...
def du(a: Nat) -> Nat: ...
def dv(a: Nat) -> Nat: ...
def dpk(a: Nat, b: Nat) -> Nat: ...
def dmp(a: Nat) -> Nat: ...
def dmt(a: Nat) -> Nat: ...
def dl(a: Nat) -> Nat: ...
def dr(a: Nat) -> Nat: ...
def dsw(a: Nat) -> Nat: ...
def doff(a: Nat) -> Nat: ...
def dcnt(a: Nat) -> Nat: ...
def dca(a: Nat) -> Nat: ...
def dno(a: Nat) -> Nat: ...
def drn(a: Nat) -> Nat: ...
def drd(a: Nat, b: Nat) -> Nat: ...
def dcl(a: Nat) -> Nat: ...
def dbi(a: Nat, b: Nat) -> Nat: ...
def dsg(a: Nat, b: Nat) -> Nat: ...
def dhi(a: Nat) -> Nat: ...
def dlo(a: Nat) -> Nat: ...
def dK(a: Nat) -> Nat: ...
def dcls(a: Nat) -> Nat: ...
def drank(a: Nat) -> Nat: ...
def dbase(a: Nat) -> Nat: ...
def dZh(a: Nat, b: Nat, c: Nat) -> Nat: ...
def dnc(a: Nat) -> Real: ...
def drc(a: Nat, b: Nat) -> Real: ...
def drk(a: Nat) -> Real: ...
def deps(a: Nat) -> Real: ...
def dcc(a: Nat) -> Real: ...
def dtc() -> Real: ...
def dkap() -> Real: ...
def dCf(a: Nat, b: Nat) -> Real: ...
def dCu(a: Nat, b: Nat) -> Real: ...
def dT(a: Nat, b: Nat, c: Nat, d: Nat) -> Real: ...
def dPr(a: Nat, b: Nat) -> Real: ...
def dc(a: Nat, b: Nat, c: Nat) -> Real: ...
def dG(a: Nat, b: Nat) -> Real: ...
def dY(a: Nat, b: Nat) -> Real: ...
def dy(a: Nat, b: Nat) -> Real: ...
def dRa(a: Nat, b: Nat) -> Real: ...
def dfC(a: Nat, b: Nat) -> Real: ...
def dcL(a: Nat) -> Real: ...
def dA(a: Nat, b: Nat, c: Nat) -> Real: ...
def dae() -> Real: ...
def dah() -> Real: ...
def dsc(a: Nat) -> Real: ...
def dLB() -> Real: ...
def dUB() -> Real: ...
assert nN()==5+nNV() and 5<=nM() and nM()<=nN() and nN()<=nNB()
@table(nNB()+nNC()+nNA()+nNN())
def tA(t: Nat) -> Real:
    return 976562500/(dD(t)+1)
def fpos(n: Nat) -> Real:
    return (real(n)-1073741824)/1000000
@table(nNB()+nNC()+nNA()+nNN(),3)
def tP(t: Nat, k: Nat) -> Real:
    return fpos(dP(t,k))
def fsq(x: Real) -> Real:
    return x*x
def f32(x: Real) -> Real:
    return x*sqrt(x)
def fmu(a: Nat, b: Nat) -> Real:
    return tA(a)*tA(b)/(tA(a)+tA(b))
def fd(a: Nat, b: Nat) -> Real:
    return fsq(tP(a,0)-tP(b,0))+fsq(tP(a,1)-tP(b,1))+fsq(tP(a,2)-tP(b,2))
@table(nNB()+nNC()+nNA()+nNN())
def tQ(t: Nat) -> Real:
    return f32(pi/tA(t))
@table(nNB()+nNC()+nNA()+nNN())
def tJ(t: Nat) -> Real:
    return 1/tA(t)
@table(nNB()+nNC()+nNA()+nNN(),nNB())
def tI(a: Nat, b: Nat) -> Real:
    return 1/(tA(a)+tA(b))
@table(nNB()+nNC()+nNA()+nNN(),nNB(),3)
def tC(a: Nat, b: Nat, k: Nat) -> Real:
    return tI(a,b)*(tA(a)*tP(a,k)+tA(b)*tP(b,k))
@table(nNB()+nNC()+nNA()+nNN(),nNB())
def tS(a: Nat, b: Nat) -> Real:
    return exp(-fmu(a,b)*fd(a,b))*f32(pi/(tA(a)+tA(b)))
@table(nN(),nN())
def tK(a: Nat, b: Nat) -> Real:
    return fmu(a,b)*(6-4*fmu(a,b)*fd(a,b))*tS(a,b)
def fD(a: Nat, b: Nat, c: Nat, d: Nat) -> Real:
    return fsq(tC(a,b,0)-tC(c,d,0))+fsq(tC(a,b,1)-tC(c,d,1))+fsq(tC(a,b,2)-tC(c,d,2))
def fck(s: Real, d: Real) -> Real:
    x=d/s
    return 2/sqrt(pi)*sqrt(1/s)*boys(0,x) if x<0.000000001 else erf(sqrt(x))/sqrt(d)
def fC4(a: Nat, b: Nat, c: Nat, d: Nat) -> Real:
    return tS(a,b)*tS(c,d)*fck(tI(a,b)+tI(c,d),fD(a,b,c,d))
def fC3(a: Nat, b: Nat, t: Nat) -> Real:
    return tS(a,b)*tQ(t)*fck(tI(a,b)+tJ(t),fsq(tC(a,b,0)-tP(t,0))+fsq(tC(a,b,1)-tP(t,1))+fsq(tC(a,b,2)-tP(t,2)))
@table(4,32)
def tra(w: Nat, k: Nat) -> Real:
    return 976562500/(drd(w,k)+1)
def fgk(s: Real, d: Real, c: Real) -> Real:
    t=1+c*s
    return exp(c*d/t)/f32(t)
def fR4(a: Nat, b: Nat, c: Nat, d: Nat) -> Real:
    s=tI(a,b)+tI(c,d)
    e=-fD(a,b,c,d)
    return tS(a,b)*tS(c,d)*(drk(2)+sum(drc(2,k)*fgk(s,e,tra(2,k)) for k in range(drn(2))))
def fnp(a: Nat, k: Nat) -> Nat:
    return ((1073436824 if k==0 else 1073568824 if k==1 else 1073741824) if a==0 else (1075174824 if k==0 else 1073927824 if k==1 else 1075672824) if a==1 else (1071357824 if k==0 else 1074425824 if k==1 else 1073741824) if a==2 else (1073889824 if k==0 else 1070680824 if k==1 else 1073741824) if a==3 else (1074189824 if k==0 else 1075175824 if k==1 else 1071810824) if a==4 else (1075174824 if k==0 else 1073927824 if k==1 else 1071810824) if a==5 else (1074189824 if k==0 else 1075175824 if k==1 else 1075672824))
def fZ(a: Nat) -> Real:
    return 5.0 if a==0 else 1.0
def fty(a: Nat) -> Nat:
    return 0 if a==0 else 1
@table(nN(),nN())
def tH(a: Nat, b: Nat) -> Real:
    return tK(a,b)/2-sum(fZ(n)*(tS(a,b)*fck(tI(a,b),fsq(tC(a,b,0)-fpos(fnp(n,0)))+fsq(tC(a,b,1)-fpos(fnp(n,1)))+fsq(tC(a,b,2)-fpos(fnp(n,2))))) for n in range(7))
@table(nNN())
def tnc(j: Nat) -> Real:
    return fZ(dca(j))*dnc(j)
def fm(a: Nat, b: Nat) -> Nat:
    return 1 if dD(b)==dD(a) and dP(b,0)==dP(a,0) and dP(b,1)==dP(a,1) and dP(b,2)+dP(a,2)==2147483648 else 0
assert all((dmn(j)<nNN() and dmn(dmn(j))==j) and tnc(dmn(j))==tnc(j) and fm(nNB()+(nNC()+nNA()+(j)),nNB()+(nNC()+nNA()+(dmn(j))))==1 for j in range(nNN()))
assert all(all((du(dpk(a,b))==a and dv(dpk(a,b))==b) or (du(dpk(a,b))==b and dv(dpk(a,b))==a) for b in range(nN())) for a in range(nN()))
assert dno(0)==0 and dno(7)==nNN() and all(dno(a+1)==dno(a)+drn(fty(a)) for a in range(7)) and all(all(dca(dno(a)+k)==a and dnc(dno(a)+k)==drc(fty(a),k) and dD(nNB()+(nNC()+nNA()+(dno(a)+k)))==drd(fty(a),k) and dP(nNB()+(nNC()+nNA()+(dno(a)+k)),0)==fnp(a,0) and dP(nNB()+(nNC()+nNA()+(dno(a)+k)),1)==fnp(a,1) and dP(nNB()+(nNC()+nNA()+(dno(a)+k)),2)==fnp(a,2) for k in range(drn(fty(a)))) for a in range(7))
assert doff(0)==0 and doff(nNB())==nN()*nN()+nNT() and all(doff(a+1)==doff(a)+dcnt(a) for a in range(nNB())) and all(all(dr(doff(a)+x)==a for x in range(dcnt(a))) for a in range(nNB())) and all(dl(m)<nNB() for m in range(nN()*nN()+nNT()))
assert all(all(dl(a*nN()+b)==b and dr(a*nN()+b)==a for b in range(nN())) for a in range(nN()))
assert all((dsw(m)<nNT() and dsw(dsw(m))==m) and nN()<=dl(nN()*nN()+m) and nN()<=dr(nN()*nN()+m) and dl(nN()*nN()+dsw(m))==dr(nN()*nN()+m) and dr(nN()*nN()+dsw(m))==dl(nN()*nN()+m) and all(all(dc(nN()*nN()+dsw(m),i,j)==dc(nN()*nN()+m,j,i) for j in range(5)) for i in range(5)) for m in range(nNT()))
cK0 = sum(fZ(a)*drk(fty(a)) for a in range(7))
cTh = 1/2-4*sum(fZ(a)*deps(fty(a)) for a in range(7))-dtc()
cLa = dtc()/cTh
cPi = 1/(4*pi)
assert 0<cTh and 0<dae() and 0<dah() and all(0<deps(w) for w in range(2)) and all(0<dcc(c) for c in range(nNC())) and all(drc(3,k)<0 for k in range(drn(3))) and all(dcl(j)<drn(3) and dD(nNB()+(nNC()+(j)))==drd(3,dcl(j)) for j in range(nNA()))
def flo(w: Nat, x: Real, y: Real) -> Real:
    p=-(x*x)
    q=-(y*y)
    return drk(w)+sum(drc(w,k)*exp(tra(w,k)*(p if drc(w,k)<0 else q)) for k in range(drn(w)))
def ftail(w: Nat) -> Real:
    return drk(w)+sum(drc(w,k)*exp(tra(w,k)*(-16777216)) if drc(w,k)<0 else 0 for k in range(drn(w)))
def ftest(w: Nat, x: Real, y: Real) -> Nat:
    v=flo(w,x,y)
    return (1 if 0<v and 1<=v*(1/y+flo(3,x,y)) else 0) if w==2 else (1 if 0<v and (y<=deps(w) or (0<x and 1/x-deps(w)/(y*y)<=v)) else 0)
def fbis(d: Nat, w: Nat, x: Real, y: Real) -> Nat:
    return 1 if ftest(w,x,y)==1 else (0 if d==0 else (fbis(d-1,w,(x+y)/2,y) if fbis(d-1,w,x,(x+y)/2)==1 else 0))
def fseg(i: Nat) -> Real:
    return real(i)**4/268435456
assert all(1/4096<=ftail(w) for w in range(2)) and 0<ftail(2) and 1<=ftail(2)*ftail(3)
assert all(all(fbis(50,w,fseg(i),fseg(i+1))==1 for i in range(1024)) for w in range(3))
@table(nNA())
def tcj(j: Nat) -> Real:
    return sum(dcL(l)*dfC(j,l) for l in range(nNA()))
def fcf(s: Nat, t: Nat) -> Real:
    return (dcc(t) if t<nNC() else 0)*(pi**2/(16*tA(nNB()+t))) if s==1 else (-dcc(t) if t<nNC() else (-tcj(t-nNC()) if t<nNC()+nNA() else tnc(t-(nNC()+nNA()))))
def fbd(s: Nat) -> Real:
    return dtc() if s==1 else dkap()-cK0
def fex(k: Real) -> Real:
    return 4194304*exp(16-k/1024)
assert all(fex(k)<=dhi(k) and dlo(k)<=fex(k) for k in range(32001))
assert all(dK(s)<=4294967296*fbd(s) and sum(abs(fcf(s,t))*exp(-tA(nNB()+t)*1000000) for t in range(nNC()+nNA()+nNN()))<=fbd(s) and all(4194304*fcf(s,t)<=(fex(dbi(s,t)/(real(dD(nNB()+t))+1)) if dsg(s,t)==1 else -fex(dbi(s,t)/(real(dD(nNB()+t))+1))) for t in range(nNC()+nNA()+nNN())) for s in range(2))
assert all(all(1000000000<=dP(nNB()+t,k) and dP(nNB()+t,k)<=1147483648 for k in range(3)) for t in range(nNC()+nNA()+nNN()))
def fq(a: Nat, b: Nat, h: Nat) -> Nat:
    e=(a-b)+(b-a)-h
    return e*e
def fdist(t: Nat, x: Nat, y: Nat, z: Nat, h: Nat) -> Nat:
    return fq(x,dP(nNB()+t,0),h)+fq(y,dP(nNB()+t,1),h)+fq(z,dP(nNB()+t,2),h)
def fE(s: Nat, t: Nat, x: Nat, y: Nat, z: Nat, h: Nat) -> Nat:
    return dbi(s,t)+fdist(t,x,y,z,h)
def fkind(s: Nat, t: Nat, x: Nat, y: Nat, z: Nat, h: Nat) -> Nat:
    return (1 if 32000*(dD(nNB()+t)+1)<=fE(s,t,x,y,z,h) else 2) if dsg(s,t)==1 else (0 if 1024*(dD(nNB()+t)+1)<3*h*h or 25000*(dD(nNB()+t)+1)<=fE(s,t,x,y,z,0) else max(3,min(32000,fE(s,t,x,y,z,0)//(dD(nNB()+t)+1))))
def fterm(k: Nat, s: Nat, t: Nat, x: Nat, y: Nat, z: Nat, h: Nat) -> Nat:
    return 0 if k==0 else (1024*dhi(32000) if k==1 else ((dK(s+2)+1 if fE(s,t,x,y,z,0)<3*h*h else 1024*dhi(min(32000,(fE(s,t,x,y,z,0)-3*h*h)//(dD(nNB()+t)+1)))) if k==2 else dlo(k)*(fE(s,t,x,y,z,0)//(dD(nNB()+t)+1)+1)))
def fneg(k: Nat) -> Nat:
    return 0 if k<3 else dlo(k)*(1024+k)
def fcell(s: Nat, x: Nat, y: Nat, z: Nat, h: Nat) -> Nat:
    @table(nNC()+nNA()+nNN())
    def kd(t: Nat) -> Nat: return fkind(s,t,x+h,y+h,z+h,h)
    b=min(dK(s+2),dK(s)+sum(fneg(kd(t)) for t in range(nNC()+nNA()+nNN())))
    return 1 if sum(fterm(kd(t),s,t,x+0*h,y+0*h,z+0*h,h) for t in range(nNC()+nNA()+nNN()))<=b and sum(fterm(kd(t),s,t,x+0*h,y+0*h,z+2*h,h) for t in range(nNC()+nNA()+nNN()))<=b and sum(fterm(kd(t),s,t,x+0*h,y+2*h,z+0*h,h) for t in range(nNC()+nNA()+nNN()))<=b and sum(fterm(kd(t),s,t,x+0*h,y+2*h,z+2*h,h) for t in range(nNC()+nNA()+nNN()))<=b and sum(fterm(kd(t),s,t,x+2*h,y+0*h,z+0*h,h) for t in range(nNC()+nNA()+nNN()))<=b and sum(fterm(kd(t),s,t,x+2*h,y+0*h,z+2*h,h) for t in range(nNC()+nNA()+nNN()))<=b and sum(fterm(kd(t),s,t,x+2*h,y+2*h,z+0*h,h) for t in range(nNC()+nNA()+nNN()))<=b and sum(fterm(kd(t),s,t,x+2*h,y+2*h,z+2*h,h) for t in range(nNC()+nNA()+nNN()))<=b else 0
def foct(d: Nat, s: Nat, x: Nat, y: Nat, z: Nat, h: Nat) -> Nat:
    return 1 if fcell(s,x,y,z,h)==1 else (0 if d==0 else (1 if h%2==0 and foct(d-1,s,x+0*h,y+0*h,z+0*h,h//2)==1 and foct(d-1,s,x+0*h,y+0*h,z+1*h,h//2)==1 and foct(d-1,s,x+0*h,y+1*h,z+0*h,h//2)==1 and foct(d-1,s,x+0*h,y+1*h,z+1*h,h//2)==1 and foct(d-1,s,x+1*h,y+0*h,z+0*h,h//2)==1 and foct(d-1,s,x+1*h,y+0*h,z+1*h,h//2)==1 and foct(d-1,s,x+1*h,y+1*h,z+0*h,h//2)==1 and foct(d-1,s,x+1*h,y+1*h,z+1*h,h//2)==1 else 0))
assert all(foct(31,v//8,v%2*1073741824,v//2%2*1073741824,v//4%2*1073741824,536870912)==1 for v in range(16))
@table(nNA(),nNA())
def tKm(i: Nat, j: Nat) -> Real:
    return exp(-tra(3,dcl(j))*fd(nNB()+(nNC()+(i)),nNB()+(nNC()+(j))))/(-drc(3,dcl(j))) if dcl(i)==dcl(j) else 0
def fdl(a: Nat, b: Nat) -> Real:
    return real(1) if a==b else 0
assert psd(nNA(),lambda l,m: fdl(l,m)-sum(sum(dfC(i,l)*tKm(i,j)*dfC(j,m) for j in range(nNA())) for i in range(nNA())))
@table(nN(),nN())
def tSf_wf_n(i: Nat, j: Nat) -> Real:
    return (sum((dCf(i,x))*tS(x,j) for x in range(nN())))
@table(nN(),nN())
def tSf_wf_wf(i: Nat, j: Nat) -> Real:
    return (sum((dCf(i,x))*tSf_wf_n(j,x) for x in range(nN())))
@table(nN(),nN())
def tBf(p: Nat, m: Nat) -> Real:
    return (fdl(p,m)-sum(sum(tBf(q,n)*tSf_wf_wf(p,n) for n in range(nN()))*tBf(q,m) for q in range(p)))/sqrt(tSf_wf_wf(p,p)-sum(sum(tBf(q,n)*tSf_wf_wf(p,n) for n in range(nN()))**2 for q in range(p)))
assert all(0<tSf_wf_wf(p,p)-sum(sum(tBf(q,n)*tSf_wf_wf(p,n) for n in range(nN()))**2 for q in range(p)) for p in range(nN()))
@table(nN(),nN())
def tCf(p: Nat, m: Nat) -> Real:
    return sum(tBf(p,n)*dCf(n,m) for n in range(nN()))
@table(nN(),nN())
def tSf_wu_n(i: Nat, j: Nat) -> Real:
    return (sum((dCu(i,x))*tS(x,j) for x in range(nN())))
@table(nN(),nN())
def tSf_wu_wu(i: Nat, j: Nat) -> Real:
    return (sum((dCu(i,x))*tSf_wu_n(j,x) for x in range(nN())))
@table(nN(),nN())
def tBu(p: Nat, m: Nat) -> Real:
    return (fdl(p,m)-sum(sum(tBu(q,n)*tSf_wu_wu(p,n) for n in range(nN()))*tBu(q,m) for q in range(p)))/sqrt(tSf_wu_wu(p,p)-sum(sum(tBu(q,n)*tSf_wu_wu(p,n) for n in range(nN()))**2 for q in range(p)))
assert all(0<tSf_wu_wu(p,p)-sum(sum(tBu(q,n)*tSf_wu_wu(p,n) for n in range(nN()))**2 for q in range(p)) for p in range(nN()))
@table(nN(),nN())
def tCu(p: Nat, m: Nat) -> Real:
    return sum(tBu(p,n)*dCu(n,m) for n in range(nN()))
def FeC(a: Nat, b: Nat) -> Real:
    return fC4(du(a),dv(a),du(b),dv(b))
@table(nNP())
def maeC(a: Nat) -> Nat:
    return dmp(a)
@table(nNP())
def oaeC(a: Nat) -> Nat:
    return 1 if fm(du(a),du(maeC(a)))==1 and fm(dv(a),dv(maeC(a)))==1 else 0
@table(nNP())
def mbeC(a: Nat) -> Nat:
    return dmp(a)
@table(nNP())
def obeC(a: Nat) -> Nat:
    return 1 if fm(du(a),du(mbeC(a)))==1 and fm(dv(a),dv(mbeC(a)))==1 else 0
@table(nNP(),nNP())
def TeC(a: Nat, b: Nat) -> Real:
    return FeC(a,b) if (a<=maeC(a) and min(b,maeC(b))<=a) else 0
def AeC(a: Nat, b: Nat) -> Real:
    return TeC(a,b) if (a<=maeC(a) and min(b,maeC(b))<=a) else (TeC(maeC(a),mbeC(b)) if (maeC(a)<=maeC(maeC(a)) and min(mbeC(b),maeC(mbeC(b)))<=maeC(a)) and oaeC(a)==1 and obeC(b)==1 else FeC(a,b))
@table(nNP(),nNP())
def BeC(a: Nat, b: Nat) -> Real:
    return AeC(a,b) if min(b,maeC(b))<=min(a,maeC(a)) else AeC(b,a)
@table(nNP(),5,nN())
def h1u(x: Nat, r: Nat, n: Nat) -> Real:
    return sum(tCu(r,m)*BeC(x,dpk(n,m)) for m in range(nN()))
@table(nN(),5,nNP())
def h2u(p: Nat, r: Nat, x: Nat) -> Real:
    return sum(tCu(p,n)*h1u(x,r,n) for n in range(nN())) if r<=p else 0
@table(nN(),5,5,nN())
def h3a(p: Nat, r: Nat, s: Nat, n: Nat) -> Real:
    return sum(tCu(s,m)*h2u(p,r,dpk(n,m)) for m in range(nN())) if r<=p else 0
@table(nN(),5,nN(),5)
def h4a(p: Nat, r: Nat, q: Nat, s: Nat) -> Real:
    return sum(tCu(q,n)*h3a(p,r,s,n) for n in range(nN())) if r<=p else 0
def fWa(p: Nat, q: Nat, r: Nat, s: Nat) -> Real:
    return h4a(p,r,q,s) if r<=p else h4a(r,p,q,s)
@table(5,5,nN(),nN())
def h3b(p: Nat, r: Nat, s: Nat, n: Nat) -> Real:
    return sum(tCu(s,m)*h2u(p,r,dpk(n,m)) for m in range(nN())) if r<=p else 0
@table(5,5,nN(),nN())
def h4b(p: Nat, r: Nat, q: Nat, s: Nat) -> Real:
    return sum(tCu(q,n)*h3b(p,r,s,n) for n in range(nN())) if r<=p else 0
def fWb(p: Nat, q: Nat, r: Nat, s: Nat) -> Real:
    return h4b(p,r,q,s) if r<=p else h4b(r,p,q,s)
@table(5,5,nNV(),nNV())
def tt(i: Nat, j: Nat, a: Nat, b: Nat) -> Real:
    return dT(i,j,a,b)+dT(j,i,b,a)
@table(5,5,nNV(),nNV())
def tu(i: Nat, j: Nat, a: Nat, b: Nat) -> Real:
    return 2*tt(i,j,a,b)-tt(i,j,b,a)
@table(5,5,nNV(),nN())
def l1u(i: Nat, j: Nat, a: Nat, n: Nat) -> Real:
    return sum(tu(i,j,a,b)*tCu(5+b,n) for b in range(nNV()))
@table(5,5,nN(),nN())
def l2u(i: Nat, j: Nat, m: Nat, n: Nat) -> Real:
    return sum(tCu(5+a,m)*l1u(i,j,a,n) for a in range(nNV()))
@table(nN(),nN(),5,5)
def l3u(m: Nat, n: Nat, i: Nat, j: Nat) -> Real:
    return sum(sum(l2u(i,j,a,b)*BeC(dpk(m,a),dpk(n,b)) for b in range(nN())) for a in range(nN())) if n<=m else 0
def l4u(m: Nat, n: Nat, i: Nat, j: Nat) -> Real:
    return l3u(m,n,i,j) if n<=m else l3u(n,m,j,i)
@table(5,5,nN(),nNV())
def l5u(i: Nat, j: Nat, m: Nat, b: Nat) -> Real:
    return sum(tCu(5+b,n)*l4u(m,n,i,j) for n in range(nN()))
def l6u(i: Nat, j: Nat, a: Nat, b: Nat) -> Real:
    return sum(tCu(5+a,m)*l5u(i,j,m,b) for m in range(nN()))
cNr = 1+sum(sum(sum(sum(tt(i,j,a,b)*tu(i,j,a,b) for i in range(5)) for j in range(5)) for b in range(nNV())) for a in range(nNV()))
@table(nNV(),nNV())
def tgv(a: Nat, b: Nat) -> Real:
    return sum(sum(sum(2*tt(i,j,a,c)*tu(i,j,b,c) for i in range(5)) for j in range(5)) for c in range(nNV()))
@table(5,5)
def tgh(i: Nat, j: Nat) -> Real:
    return 2*fdl(i,j)*cNr-sum(sum(sum(2*tt(i,k,a,b)*tu(j,k,a,b) for k in range(5)) for b in range(nNV())) for a in range(nNV()))
@table(5,nNV(),5,nNV())
def tgJ(i: Nat, a: Nat, j: Nat, b: Nat) -> Real:
    return 2*fdl(i,j)*tgv(a,b)-2*sum(sum(tt(j,k,a,c)*tu(i,k,b,c)+tt(j,k,c,a)*tu(i,k,c,b) for k in range(5)) for c in range(nNV()))
@table(5,nNV(),nNV(),5)
def tgK(i: Nat, a: Nat, b: Nat, j: Nat) -> Real:
    return 2*sum(sum(tu(j,k,a,c)*tu(i,k,b,c) for k in range(5)) for c in range(nNV()))-fdl(i,j)*tgv(a,b)
@table(5,5,5,5)
def tgH(i: Nat, j: Nat, k: Nat, l: Nat) -> Real:
    return sum(sum(2*tt(i,j,a,b)*tu(k,l,a,b) for b in range(nNV())) for a in range(nNV()))-(4*fdl(i,k)*fdl(j,l)-2*fdl(i,l)*fdl(j,k))*cNr+2*fdl(i,k)*tgh(j,l)+2*fdl(j,l)*tgh(i,k)-fdl(i,l)*tgh(j,k)-fdl(j,k)*tgh(i,l)
cEN = 5/sqrt(6878286/1000000)+5/sqrt(5056690/1000000)+5/sqrt(8545753/1000000)+5/sqrt(6878219/1000000)+5/sqrt(6878286/1000000)+5/sqrt(6878219/1000000)+1/sqrt(18546254/1000000)+1/sqrt(15922995/1000000)+1/sqrt(17442773/1000000)+1/sqrt(14915044/1000000)+1/sqrt(2527729/1000000)+1/sqrt(20436049/1000000)+1/sqrt(12311485/1000000)+1/sqrt(18546254/1000000)+1/sqrt(12311485/1000000)+1/sqrt(24023786/1000000)+1/sqrt(15922995/1000000)+1/sqrt(24023786/1000000)+1/sqrt(2527729/1000000)+1/sqrt(14915044/1000000)+1/sqrt(17442773/1000000)
@table(nN(),nN())
def tHf_ou_n(i: Nat, j: Nat) -> Real:
    return (sum((tCu(i,x))*tH(x,j) for x in range(nN())))
@table(nN(),nN())
def tHf_ou_ou(i: Nat, j: Nat) -> Real:
    return (sum((tCu(i,x))*tHf_ou_n(j,x) for x in range(nN())))
cUp = sum(sum(tHf_ou_ou(i,j)*tgh(i,j) for j in range(5)) for i in range(5))+sum(sum(tHf_ou_ou(5+a,5+b)*tgv(a,b) for b in range(nNV())) for a in range(nNV()))+sum(sum(sum(sum(fWa(i,j,k,l)*tgH(i,j,k,l) for l in range(5)) for k in range(5)) for j in range(5)) for i in range(5))/2+sum(sum(sum(sum(tt(i,j,a,b)*l6u(i,j,a,b) for i in range(5)) for j in range(5)) for b in range(nNV())) for a in range(nNV()))+sum(sum(sum(sum(fWa(5+a,5+b,i,j)*(2*tu(i,j,a,b)) for b in range(nNV())) for a in range(nNV())) for j in range(5)) for i in range(5))+sum(sum(sum(sum(fWb(i,5+a,j,5+b)*tgJ(i,a,j,b) for b in range(nNV())) for j in range(5)) for a in range(nNV())) for i in range(5))+sum(sum(sum(sum(fWa(i,5+a,5+b,j)*tgK(i,a,b,j) for j in range(5)) for b in range(nNV())) for a in range(nNV())) for i in range(5))+cEN*cNr
assert 0<cNr and show(cUp/cNr)<-27.967272
def Fcaa(a: Nat, b: Nat) -> Real:
    return cPi*fC4(nNB()+(nNC()+(a//nN())),a%nN(),nNB()+(nNC()+(b//nN())),b%nN())
@table(nNA()*nN())
def macaa(a: Nat) -> Nat:
    return (dmi(nNB()+(nNC()+(a//nN())))-(nNB()+nNC()))*nN()+dmi(a%nN())
@table(nNA()*nN())
def oacaa(a: Nat) -> Nat:
    return 1 if fm(nNB()+(nNC()+(a//nN())),nNB()+(nNC()+(macaa(a)//nN())))==1 and fm(a%nN(),macaa(a)%nN())==1 else 0
@table(nNA()*nN())
def mbcaa(a: Nat) -> Nat:
    return (dmi(nNB()+(nNC()+(a//nN())))-(nNB()+nNC()))*nN()+dmi(a%nN())
@table(nNA()*nN())
def obcaa(a: Nat) -> Nat:
    return 1 if fm(nNB()+(nNC()+(a//nN())),nNB()+(nNC()+(mbcaa(a)//nN())))==1 and fm(a%nN(),mbcaa(a)%nN())==1 else 0
@table(nNA()*nN(),nNA()*nN())
def Tcaa(a: Nat, b: Nat) -> Real:
    return Fcaa(a,b) if (a<=macaa(a) and min(b,macaa(b))<=a) else 0
def Acaa(a: Nat, b: Nat) -> Real:
    return Tcaa(a,b) if (a<=macaa(a) and min(b,macaa(b))<=a) else (Tcaa(macaa(a),mbcaa(b)) if (macaa(a)<=macaa(macaa(a)) and min(mbcaa(b),macaa(mbcaa(b)))<=macaa(a)) and oacaa(a)==1 and obcaa(b)==1 else Fcaa(a,b))
@table(nNA()*nN(),nNA()*nN())
def Bcaa(a: Nat, b: Nat) -> Real:
    return Acaa(a,b) if min(b,macaa(b))<=min(a,macaa(a)) else Acaa(b,a)
def Fcag(a: Nat, b: Nat) -> Real:
    return cPi*fC3(nNB()+(nNC()+(a//nN())),a%nN(),b)
@table(nNA()*nN())
def macag(a: Nat) -> Nat:
    return (dmi(nNB()+(nNC()+(a//nN())))-(nNB()+nNC()))*nN()+dmi(a%nN())
@table(nNA()*nN())
def oacag(a: Nat) -> Nat:
    return 1 if fm(nNB()+(nNC()+(a//nN())),nNB()+(nNC()+(macag(a)//nN())))==1 and fm(a%nN(),macag(a)%nN())==1 else 0
@table(nNB()+nNC())
def mbcag(a: Nat) -> Nat:
    return dmi(a)
@table(nNB()+nNC())
def obcag(a: Nat) -> Nat:
    return 1 if fm(a,mbcag(a))==1 else 0
@table(nNA()*nN(),nNB()+nNC())
def Tcag(a: Nat, b: Nat) -> Real:
    return Fcag(a,b) if (a<=macag(a)) else 0
def Bcag(a: Nat, b: Nat) -> Real:
    return Tcag(a,b) if (a<=macag(a)) else (Tcag(macag(a),mbcag(b)) if (macag(a)<=macag(macag(a))) and oacag(a)==1 and obcag(b)==1 else Fcag(a,b))
def Fcng(a: Nat, b: Nat) -> Real:
    return cPi*sum(tnc(j)*fC3(nNB()+(nNC()+nNA()+(j)),a,b) for j in range(nNN()))
@table(nN())
def macng(a: Nat) -> Nat:
    return dmi(a)
@table(nN())
def oacng(a: Nat) -> Nat:
    return 1 if fm(a,macng(a))==1 else 0
@table(nNB()+nNC())
def mbcng(a: Nat) -> Nat:
    return dmi(a)
@table(nNB()+nNC())
def obcng(a: Nat) -> Nat:
    return 1 if fm(a,mbcng(a))==1 else 0
@table(nN(),nNB()+nNC())
def Tcng(a: Nat, b: Nat) -> Real:
    return Fcng(a,b) if (a<=macng(a)) else 0
def Bcng(a: Nat, b: Nat) -> Real:
    return Tcng(a,b) if (a<=macng(a)) else (Tcng(macng(a),mbcng(b)) if (macng(a)<=macng(macng(a))) and oacng(a)==1 and obcng(b)==1 else Fcng(a,b))
def Fcna(a: Nat, b: Nat) -> Real:
    return cPi*sum(tnc(j)*fC4(nNB()+(nNC()+nNA()+(j)),a,nNB()+(nNC()+(b//nN())),b%nN()) for j in range(nNN()))
@table(nN())
def macna(a: Nat) -> Nat:
    return dmi(a)
@table(nN())
def oacna(a: Nat) -> Nat:
    return 1 if fm(a,macna(a))==1 else 0
@table(nNA()*nN())
def mbcna(a: Nat) -> Nat:
    return (dmi(nNB()+(nNC()+(a//nN())))-(nNB()+nNC()))*nN()+dmi(a%nN())
@table(nNA()*nN())
def obcna(a: Nat) -> Nat:
    return 1 if fm(nNB()+(nNC()+(a//nN())),nNB()+(nNC()+(mbcna(a)//nN())))==1 and fm(a%nN(),mbcna(a)%nN())==1 else 0
@table(nN(),nNA()*nN())
def Tcna(a: Nat, b: Nat) -> Real:
    return Fcna(a,b) if (a<=macna(a)) else 0
def Bcna(a: Nat, b: Nat) -> Real:
    return Tcna(a,b) if (a<=macna(a)) else (Tcna(macna(a),mbcna(b)) if (macna(a)<=macna(macna(a))) and oacna(a)==1 and obcna(b)==1 else Fcna(a,b))
def Fcnn(a: Nat, b: Nat) -> Real:
    return cPi*sum(tnc(j)*sum(tnc(l)*fC4(nNB()+(nNC()+nNA()+(j)),a,nNB()+(nNC()+nNA()+(l)),b) for l in range(nNN())) for j in range(nNN()))
@table(nN())
def macnn(a: Nat) -> Nat:
    return dmi(a)
@table(nN())
def oacnn(a: Nat) -> Nat:
    return 1 if fm(a,macnn(a))==1 else 0
@table(nN())
def mbcnn(a: Nat) -> Nat:
    return dmi(a)
@table(nN())
def obcnn(a: Nat) -> Nat:
    return 1 if fm(a,mbcnn(a))==1 else 0
@table(nN(),nN())
def Tcnn(a: Nat, b: Nat) -> Real:
    return Fcnn(a,b) if (a<=macnn(a) and min(b,macnn(b))<=a) else 0
def Acnn(a: Nat, b: Nat) -> Real:
    return Tcnn(a,b) if (a<=macnn(a) and min(b,macnn(b))<=a) else (Tcnn(macnn(a),mbcnn(b)) if (macnn(a)<=macnn(macnn(a)) and min(mbcnn(b),macnn(mbcnn(b)))<=macnn(a)) and oacnn(a)==1 and obcnn(b)==1 else Fcnn(a,b))
@table(nN(),nN())
def Bcnn(a: Nat, b: Nat) -> Real:
    return Acnn(a,b) if min(b,macnn(b))<=min(a,macnn(a)) else Acnn(b,a)
def Bcat(a: Nat, b: Nat) -> Real:
    return Bcaa(b,a)
@table(nNB()+nNC(),nNB()+nNC())
def fC2(a: Nat, b: Nat) -> Real:
    return cPi*(tQ(a)*tQ(b)*fck(tJ(a)+tJ(b),fd(a,b)))
def fS3(a: Nat, b: Nat, c: Nat) -> Real:
    return tS(a,b)*fgk(tI(a,b),-(fsq(tC(a,b,0)-tP(c,0))+fsq(tC(a,b,1)-tP(c,1))+fsq(tC(a,b,2)-tP(c,2))),tA(c))
@table(nNA()*nN(),nN())
def tSa(a: Nat, b: Nat) -> Real:
    return fS3(nNB()+(nNC()+(a//nN())),a%nN(),b)
@table(nN(),nN())
def tSn(a: Nat, b: Nat) -> Real:
    return sum(tnc(j)*fS3(nNB()+(nNC()+nNA()+(j)),a,b) for j in range(nNN()))
@table(nM(),nM(),nNA())
def tAA(p: Nat, q: Nat, l: Nat) -> Real:
    return dA(l,p,q)-dA(l,q,p)
@table(nM(),nNA(),nM())
def tAj(s: Nat, j: Nat, r: Nat) -> Real:
    return sum(tAA(r,s,l)*dfC(j,l) for l in range(nNA()))
@table(nM(),nNA()*nN())
def tFA(s: Nat, x: Nat) -> Real:
    return sum(tAj(s,x//nN(),r)*tCf(r,x%nN()) for r in range(nM()))
@table(nNB(),nN())
def tPr(m: Nat, s: Nat) -> Real:
    return 0 if m<nN() else dPr(m,s)
@table(nN(),nNC())
def tuc(i: Nat, c: Nat) -> Real:
    return dcc(c)/tQ(nNB()+c)*tS(nNB()+c,i)
@table(nNB(),nN())
def tPn(m: Nat, s: Nat) -> Real:
    return -tPr(m,s)
@table(nN(),nN())
def tSf_of_n(i: Nat, j: Nat) -> Real:
    return (sum((tCf(i,x))*tS(x,j) for x in range(nN())))
@table(nN(),nN())
def tSf_of_of(i: Nat, j: Nat) -> Real:
    return (sum((tCf(i,x))*tSf_of_n(j,x) for x in range(nN())))
@table(nN(),nNB())
def tSf_of_b(i: Nat, j: Nat) -> Real:
    return (sum((tCf(i,x))*tS(j,x) for x in range(nN())))
@table(nNB(),nN())
def tSf_h_of(i: Nat, j: Nat) -> Real:
    return (tSf_of_of(i,j)) if i<nN() else (tSf_of_b(j,i)+sum((tPr(i,x))*tSf_of_of(x,j) for x in range(nN())))
@table(5,nN()*nN()+nNT())
def tvm(i: Nat, m: Nat) -> Real:
    return sum((2*dc(m,i,j)-dc(m,j,i))*tSf_h_of(dr(m),j) for j in range(5))
@table(nN(),nN())
def tCb_d_n(i: Nat, j: Nat) -> Real:
    return ((dkap()-cK0)*fC2(i,j)+sum((tcj(x))*Bcag(x*nN()+i,j) for x in range(nNA()))+(-real(1))*Bcng(i,j)+sum((tuc(i,x))*fC2(nNB()+x,j) for x in range(nNC())))
@table(nN(),nN())
def tCb_of_d(i: Nat, j: Nat) -> Real:
    return (sum((tCf(i,x))*tCb_d_n(j,x) for x in range(nN())))
@table(nN(),nNB())
def tCb_d_b(i: Nat, j: Nat) -> Real:
    return ((dkap()-cK0)*fC2(j,i)+sum((tcj(x))*Bcag(x*nN()+i,j) for x in range(nNA()))+(-real(1))*Bcng(i,j)+sum((tuc(i,x))*fC2(nNB()+x,j) for x in range(nNC())))
@table(nNB(),nN())
def tCb_f_d(i: Nat, j: Nat) -> Real:
    return (tCb_of_d(i,j)) if i<nN() else (tCb_d_b(j,i)+sum((tPn(i,x))*tCb_of_d(x,j) for x in range(nN())))
@table(nM(),nN())
def tCb_Fc_n(i: Nat, j: Nat) -> Real:
    return (sum((tFA(i,x))*Bcag(x,j) for x in range(nNA()*nN())))
@table(nN(),nM())
def tCb_of_Fc(i: Nat, j: Nat) -> Real:
    return (sum((tCf(i,x))*tCb_Fc_n(j,x) for x in range(nN())))
@table(nM(),nNB())
def tCb_Fc_b(i: Nat, j: Nat) -> Real:
    return (sum((tFA(i,x))*Bcag(x,j) for x in range(nNA()*nN())))
@table(nNB(),nM())
def tCb_f_Fc(i: Nat, j: Nat) -> Real:
    return (tCb_of_Fc(i,j)) if i<nN() else (tCb_Fc_b(j,i)+sum((tPn(i,x))*tCb_of_Fc(x,j) for x in range(nN())))
@table(nN(),nN())
def tCb_of_n(i: Nat, j: Nat) -> Real:
    return (sum((tCf(i,x))*fC2(x,j) for x in range(nN())))
@table(nN(),nN())
def tCb_of_of(i: Nat, j: Nat) -> Real:
    return (sum((tCf(i,x))*tCb_of_n(j,x) for x in range(nN())))
@table(nN(),nNB())
def tCb_of_b(i: Nat, j: Nat) -> Real:
    return (sum((tCf(i,x))*fC2(j,x) for x in range(nN())))
@table(nNB(),nN())
def tCb_f_of(i: Nat, j: Nat) -> Real:
    return (tCb_of_of(i,j)) if i<nN() else (tCb_of_b(j,i)+sum((tPn(i,x))*tCb_of_of(x,j) for x in range(nN())))
@table(nNB(),nNB())
def tCb_f_b(i: Nat, j: Nat) -> Real:
    return (tCb_of_b(i,j)) if i<nN() else (fC2(i,j)+sum((tPn(i,x))*tCb_of_b(x,j) for x in range(nN())))
@table(nNB(),nNB())
def tCb_f_f(i: Nat, j: Nat) -> Real:
    return (tCb_f_of(j,i)) if i<nN() else (tCb_f_b(j,i)+sum((tPn(i,x))*tCb_f_of(j,x) for x in range(nN())))
@table(nM(),nNB())
def tCb_v_f(i: Nat, j: Nat) -> Real:
    return (sum((tvm(i,x))*tCb_f_f(dl(x),j) for x in range(nN()*nN()+nNT()))) if i<5 else (real(0))
@table(nM(),nNB())
def tCb_F_f(i: Nat, j: Nat) -> Real:
    return ((-real(1)/2)*tCb_f_Fc(j,i)+tCb_v_f(i,j)+sum((-dy(x,i)/2)*tCb_f_of(j,x) for x in range(nM())))
@table(nN()+nM(),nNB())
def tCb_y_f(i: Nat, j: Nat) -> Real:
    return ((-real(1))*tCb_f_d(j,i)) if i<nN() else ((-real(1))*tCb_F_f(i-nN(),j)+(-real(1)/2)*tCb_f_of(j,i-nN()))
@table(nN(),nNB()+nNC())
def tCb_d_g(i: Nat, j: Nat) -> Real:
    return ((dkap()-cK0)*fC2(j,i)+sum((tcj(x))*Bcag(x*nN()+i,j) for x in range(nNA()))+(-real(1))*Bcng(i,j)+sum((tuc(i,x))*fC2(nNB()+x,j) for x in range(nNC())))
@table(nM(),nNB()+nNC())
def tCb_Fc_g(i: Nat, j: Nat) -> Real:
    return (sum((tFA(i,x))*Bcag(x,j) for x in range(nNA()*nN())))
@table(nN(),nNB()+nNC())
def tCb_of_g(i: Nat, j: Nat) -> Real:
    return (sum((tCf(i,x))*fC2(j,x) for x in range(nN())))
@table(nNB(),nNB()+nNC())
def tCb_f_g(i: Nat, j: Nat) -> Real:
    return (tCb_of_g(i,j)) if i<nN() else (fC2(j,i)+sum((tPn(i,x))*tCb_of_g(x,j) for x in range(nN())))
@table(nM(),nNB()+nNC())
def tCb_v_g(i: Nat, j: Nat) -> Real:
    return (sum((tvm(i,x))*tCb_f_g(dl(x),j) for x in range(nN()*nN()+nNT()))) if i<5 else (real(0))
@table(nM(),nNB()+nNC())
def tCb_F_g(i: Nat, j: Nat) -> Real:
    return ((-real(1)/2)*tCb_Fc_g(i,j)+tCb_v_g(i,j)+sum((-dy(x,i)/2)*tCb_of_g(x,j) for x in range(nM())))
@table(nN()+nM(),nNB()+nNC())
def tCb_y_g(i: Nat, j: Nat) -> Real:
    return ((-real(1))*tCb_d_g(i,j)) if i<nN() else ((-real(1))*tCb_F_g(i-nN(),j)+(-real(1)/2)*tCb_of_g(i-nN(),j))
@table(nM(),nNA()*nN())
def tCb_Fc_pa(i: Nat, j: Nat) -> Real:
    return (sum((tFA(i,x))*Bcat(x,j) for x in range(nNA()*nN())))
@table(nM(),nN())
def tCb_Fc_pn(i: Nat, j: Nat) -> Real:
    return (sum((tFA(i,x))*Bcna(j,x) for x in range(nNA()*nN())))
@table(nN(),nM())
def tCb_d_Fc(i: Nat, j: Nat) -> Real:
    return ((dkap()-cK0)*tCb_Fc_n(j,i)+sum((tcj(x))*tCb_Fc_pa(j,x*nN()+i) for x in range(nNA()))+(-real(1))*tCb_Fc_pn(j,i)+sum((tuc(i,x))*tCb_Fc_g(j,nNB()+x) for x in range(nNC())))
@table(nM(),nN())
def tCb_v_d(i: Nat, j: Nat) -> Real:
    return (sum((tvm(i,x))*tCb_f_d(dl(x),j) for x in range(nN()*nN()+nNT()))) if i<5 else (real(0))
@table(nM(),nN())
def tCb_F_d(i: Nat, j: Nat) -> Real:
    return ((-real(1)/2)*tCb_d_Fc(j,i)+tCb_v_d(i,j)+sum((-dy(x,i)/2)*tCb_of_d(x,j) for x in range(nM())))
@table(nM(),nM())
def tCb_Fc_Fc(i: Nat, j: Nat) -> Real:
    return (sum((tFA(i,x))*tCb_Fc_pa(j,x) for x in range(nNA()*nN())))
@table(nM(),nM())
def tCb_v_Fc(i: Nat, j: Nat) -> Real:
    return (sum((tvm(i,x))*tCb_f_Fc(dl(x),j) for x in range(nN()*nN()+nNT()))) if i<5 else (real(0))
@table(nM(),nM())
def tCb_F_Fc(i: Nat, j: Nat) -> Real:
    return ((-real(1)/2)*tCb_Fc_Fc(i,j)+tCb_v_Fc(i,j)+sum((-dy(x,i)/2)*tCb_of_Fc(x,j) for x in range(nM())))
@table(nM(),nM())
def tCb_v_v(i: Nat, j: Nat) -> Real:
    return (sum((tvm(i,x))*tCb_v_f(j,dl(x)) for x in range(nN()*nN()+nNT()))) if i<5 else (real(0))
@table(nM(),nN())
def tCb_v_of(i: Nat, j: Nat) -> Real:
    return (sum((tvm(i,x))*tCb_f_of(dl(x),j) for x in range(nN()*nN()+nNT()))) if i<5 else (real(0))
@table(nM(),nM())
def tCb_F_v(i: Nat, j: Nat) -> Real:
    return ((-real(1)/2)*tCb_v_Fc(j,i)+tCb_v_v(i,j)+sum((-dy(x,i)/2)*tCb_v_of(j,x) for x in range(nM())))
@table(nM(),nN())
def tCb_F_of(i: Nat, j: Nat) -> Real:
    return ((-real(1)/2)*tCb_of_Fc(j,i)+tCb_v_of(i,j)+sum((-dy(x,i)/2)*tCb_of_of(x,j) for x in range(nM())))
@table(nM(),nM())
def tCb_F_F(i: Nat, j: Nat) -> Real:
    return ((-real(1)/2)*tCb_F_Fc(j,i)+tCb_F_v(j,i)+sum((-dy(x,i)/2)*tCb_F_of(j,x) for x in range(nM())))
@table(nN()+nM(),nM())
def tCb_y_F(i: Nat, j: Nat) -> Real:
    return ((-real(1))*tCb_F_d(j,i)) if i<nN() else ((-real(1))*tCb_F_F(i-nN(),j)+(-real(1)/2)*tCb_F_of(j,i-nN()))
@table(nN()+nM(),nN())
def tCb_y_of(i: Nat, j: Nat) -> Real:
    return ((-real(1))*tCb_of_d(j,i)) if i<nN() else ((-real(1))*tCb_F_of(i-nN(),j)+(-real(1)/2)*tCb_of_of(i-nN(),j))
@table(nNB()+nNC()+nM(),nN()+nM())
def tCb_z_y(i: Nat, j: Nat) -> Real:
    return (tCb_y_f(j,i)) if i<nNB() else (tCb_y_g(j,i)) if i<nNB()+nNC() else (tCb_y_F(j,i-(nNB()+nNC()))+(-real(1)/2)*tCb_y_of(j,i-(nNB()+nNC())))
@table(nNB(),nN())
def tSf_f_n(i: Nat, j: Nat) -> Real:
    return (tSf_of_n(i,j)) if i<nN() else (tS(i,j)+sum((tPn(i,x))*tSf_of_n(x,j) for x in range(nN())))
@table(nN()+nM(),nNB())
def tSf_u_f(i: Nat, j: Nat) -> Real:
    return (tSf_f_n(j,i)) if i<nN() else (real(0))
@table(nN()+nM(),nNB()+nNC())
def tSf_u_g(i: Nat, j: Nat) -> Real:
    return (tS(j,i)) if i<nN() else (real(0))
@table(nM(),nN())
def tSf_Fc_n(i: Nat, j: Nat) -> Real:
    return (sum((tFA(i,x))*tSa(x,j) for x in range(nNA()*nN())))
@table(nM(),nN())
def tSf_v_n(i: Nat, j: Nat) -> Real:
    return (sum((tvm(i,x))*tSf_f_n(dl(x),j) for x in range(nN()*nN()+nNT()))) if i<5 else (real(0))
@table(nM(),nN())
def tSf_F_n(i: Nat, j: Nat) -> Real:
    return ((-real(1)/2)*tSf_Fc_n(i,j)+tSf_v_n(i,j)+sum((-dy(x,i)/2)*tSf_of_n(x,j) for x in range(nM())))
@table(nN()+nM(),nM())
def tSf_u_F(i: Nat, j: Nat) -> Real:
    return (tSf_F_n(j,i)) if i<nN() else (real(0))
@table(nN()+nM(),nN())
def tSf_u_of(i: Nat, j: Nat) -> Real:
    return (tSf_of_n(j,i)) if i<nN() else (real(0))
@table(nNB()+nNC()+nM(),nN()+nM())
def tSf_z_u(i: Nat, j: Nat) -> Real:
    return (tSf_u_f(j,i)) if i<nNB() else (tSf_u_g(j,i)) if i<nNB()+nNC() else (tSf_u_F(j,i-(nNB()+nNC()))+(-real(1)/2)*tSf_u_of(j,i-(nNB()+nNC())))
def tBzy(i: Nat, b: Nat) -> Real:
    return tCb_z_y(i,b)/cTh-cLa*tSf_z_u(i,b)
def fey(a: Nat) -> Real:
    return 0 if a<nN() else real(1)
@table(nN(),nNA()*nN())
def tCb_d_pa(i: Nat, j: Nat) -> Real:
    return ((dkap()-cK0)*Bcag(j,i)+sum((tcj(x))*Bcat(x*nN()+i,j) for x in range(nNA()))+(-real(1))*Bcna(i,j)+sum((tuc(i,x))*Bcag(j,nNB()+x) for x in range(nNC())))
@table(nN(),nN())
def tCb_d_pn(i: Nat, j: Nat) -> Real:
    return ((dkap()-cK0)*Bcng(j,i)+sum((tcj(x))*Bcna(j,x*nN()+i) for x in range(nNA()))+(-real(1))*Bcnn(i,j)+sum((tuc(i,x))*Bcng(j,nNB()+x) for x in range(nNC())))
@table(nN(),nN())
def tCb_d_d(i: Nat, j: Nat) -> Real:
    return ((dkap()-cK0)*tCb_d_n(j,i)+sum((tcj(x))*tCb_d_pa(j,x*nN()+i) for x in range(nNA()))+(-real(1))*tCb_d_pn(j,i)+sum((tuc(i,x))*tCb_d_g(j,nNB()+x) for x in range(nNC())))
@table(nN()+nM(),nN())
def tCb_y_d(i: Nat, j: Nat) -> Real:
    return ((-real(1))*tCb_d_d(i,j)) if i<nN() else ((-real(1))*tCb_F_d(i-nN(),j)+(-real(1)/2)*tCb_of_d(i-nN(),j))
@table(nN()+nM(),nN()+nM())
def tCb_y_y(i: Nat, j: Nat) -> Real:
    return ((-real(1))*tCb_y_d(j,i)) if i<nN() else ((-real(1))*tCb_y_F(j,i-nN())+(-real(1)/2)*tCb_y_of(j,i-nN()))
@table(nN(),nN())
def tSf_d_n(i: Nat, j: Nat) -> Real:
    return ((dkap()-cK0)*tS(i,j)+sum((tcj(x))*tSa(x*nN()+i,j) for x in range(nNA()))+(-real(1))*tSn(i,j)+sum((tuc(i,x))*tS(nNB()+x,j) for x in range(nNC())))
@table(nN()+nM(),nN())
def tSf_u_d(i: Nat, j: Nat) -> Real:
    return (tSf_d_n(j,i)) if i<nN() else (real(0))
@table(nN()+nM(),nN()+nM())
def tSf_y_u(i: Nat, j: Nat) -> Real:
    return ((-real(1))*tSf_u_d(j,i)) if i<nN() else ((-real(1))*tSf_u_F(j,i-nN())+(-real(1)/2)*tSf_u_of(j,i-nN()))
@table(nN()+nM(),nN())
def tKf_u_n(i: Nat, j: Nat) -> Real:
    return (tK(i,j)) if i<nN() else (real(0))
@table(nN()+nM(),nN()+nM())
def tKf_u_u(i: Nat, j: Nat) -> Real:
    return (tKf_u_n(j,i)) if i<nN() else (real(0))
@table(nN()+nM(),nN()+nM())
def tSf_e_u(i: Nat, j: Nat) -> Real:
    return (tSf_u_d(j,i)) if i<nN() else (real(0))
@table(nN()+nM(),nN()+nM())
def tByy(a: Nat, b: Nat) -> Real:
    return tCb_y_y(a,b)/cTh-2*cLa*tSf_y_u(a,b)+(cTh*cLa+cTh*cLa*cLa)*tKf_u_u(a,b)+tSf_e_u(a,b)+(fey(a) if a==b else 0)
@table(nNB()+nNC()+nM(),nN()+nM())
def tBY(i: Nat, b: Nat) -> Real:
    return 2*tBzy(i,b)+sum(dY(i,a)*tByy(a,b) for a in range(nN()+nM()))
@table(nNB(),nNB())
def tG(i: Nat, j: Nat) -> Real:
    return dG(i,j)+dG(j,i)
def fdg(i: Nat) -> Real:
    return 0 if i<nNB() else (tQ(i)/dcc(i-nNB()) if i<nNB()+nNC() else 1)
def fNm(i: Nat, j: Nat) -> Real:
    return ((tG(i,j) if j<nNB() else 0) if i<nNB() else 0)+(fdg(i) if i==j else 0)
assert psd(nNB(),lambda i,j: tG(i,j)-(0.000000000000000000000001 if i==j else 0))
@table(nNB()+nNC()+nM(),nNB())
def tCb_z_f(i: Nat, j: Nat) -> Real:
    return (tCb_f_f(i,j)) if i<nNB() else (tCb_f_g(j,i)) if i<nNB()+nNC() else (tCb_F_f(i-(nNB()+nNC()),j)+(-real(1)/2)*tCb_f_of(j,i-(nNB()+nNC())))
@table(nNB()+nNC()+nM(),nNB()+nNC())
def tCb_z_g(i: Nat, j: Nat) -> Real:
    return (tCb_f_g(i,j)) if i<nNB() else (fC2(i,j)) if i<nNB()+nNC() else (tCb_F_g(i-(nNB()+nNC()),j)+(-real(1)/2)*tCb_of_g(i-(nNB()+nNC()),j))
@table(nNB()+nNC()+nM(),nM())
def tCb_z_F(i: Nat, j: Nat) -> Real:
    return (tCb_F_f(j,i)) if i<nNB() else (tCb_F_g(j,i)) if i<nNB()+nNC() else (tCb_F_F(i-(nNB()+nNC()),j)+(-real(1)/2)*tCb_F_of(j,i-(nNB()+nNC())))
@table(nNB()+nNC()+nM(),nN())
def tCb_z_of(i: Nat, j: Nat) -> Real:
    return (tCb_f_of(i,j)) if i<nNB() else (tCb_of_g(j,i)) if i<nNB()+nNC() else (tCb_F_of(i-(nNB()+nNC()),j)+(-real(1)/2)*tCb_of_of(i-(nNB()+nNC()),j))
@table(nNB()+nNC()+nM(),nNB()+nNC()+nM())
def tCb_z_z(i: Nat, j: Nat) -> Real:
    return (tCb_z_f(j,i)) if i<nNB() else (tCb_z_g(j,i)) if i<nNB()+nNC() else (tCb_z_F(j,i-(nNB()+nNC()))+(-real(1)/2)*tCb_z_of(j,i-(nNB()+nNC())))
assert psd(nNB()+nNC()+nM(),lambda i,j: fNm(i,j)-tCb_z_z(i,j)/cTh-sum(tBY(i,b)*dY(j,b) for b in range(nN()+nM())))
@table(5,5,nNB(),nNB())
def tGt(k: Nat, l: Nat, m: Nat, n: Nat) -> Real:
    return sum(dc(doff(n)+x,k,l)*tG(m,dl(doff(n)+x)) for x in range(dcnt(n)))
@table(nNB(),nNB())
def tKd(m: Nat, n: Nat) -> Real:
    return sum(sum(sum(dc(doff(m)+x,i,j)*tGt(i,j,dl(doff(m)+x),n) for x in range(dcnt(m))) for j in range(5)) for i in range(5))
@table(nNB(),nNB())
def tSf_h_b(i: Nat, j: Nat) -> Real:
    return (tSf_of_b(i,j)) if i<nN() else (tS(i,j)+sum((tPr(i,x))*tSf_of_b(x,j) for x in range(nN())))
@table(nNB(),nNB())
def tSf_h_h(i: Nat, j: Nat) -> Real:
    return (tSf_h_of(j,i)) if i<nN() else (tSf_h_b(j,i)+sum((tPr(i,x))*tSf_h_of(j,x) for x in range(nN())))
@table(nNB(),nNB())
def tQe(m: Nat, n: Nat) -> Real:
    return tSf_h_h(m,n)-sum(tSf_h_of(m,b)*tSf_h_of(n,b) for b in range(5))
@table(5,5,nN()*nN()+nNT())
def tZs(k: Nat, l: Nat, m: Nat) -> Real:
    return sum(tGt(k,l,dl(m),n)*tQe(dr(m),n) for n in range(nNB()))
@table(5,5,5,5)
def tCe(i: Nat, j: Nat, k: Nat, l: Nat) -> Real:
    return sum(dc(m,i,j)*tZs(k,l,m) for m in range(nN()*nN()+nNT()))
@table(125,nNB())
def tZh(y: Nat, m: Nat) -> Real:
    return sum(tGt(y//5//5,y//5%5,m,n)*tSf_h_of(n,y%5) for n in range(nNB()))
@table(125,nN()*nN()+nNT())
def tch(x: Nat, m: Nat) -> Real:
    return dc(m,x//5//5,x//5%5)*tSf_h_of(dr(m),x%5)
@table(125,125)
def tMh(x: Nat, y: Nat) -> Real:
    return sum(tch(x,m)*tZh(y,dl(m)) for m in range(nN()*nN()+nNT()))
@table(nNB(),nN())
def tce(n: Nat, s: Nat) -> Real:
    return 2*tPr(n,s)-(tSf_h_of(n,s) if s<5 else 0)
@table(nNB(),nNB())
def thG(m: Nat, n: Nat) -> Real:
    return tG(n,m)+sum(tce(n,s)*tG(s,m) for s in range(nN()))
@table(nNB(),nNB())
def tKG(j: Nat, m: Nat) -> Real:
    return sum(tKd(m,n)*thG(j,n) for n in range(nNB()))
@table(nNB(),nM())
def tRG(j: Nat, a: Nat) -> Real:
    return sum(dRa(a,b)*tG(b,j) for b in range(nM()))
assert psd(nNB(),lambda i,j: (1-dae()-dah())*tG(i,j)+sum(tG(a,i)*tRG(j,a) for a in range(nM()))-53/dae()*sum(thG(i,m)*tKG(j,m) for m in range(nNB())))
def fin2(p: Nat, q: Nat, a: Nat, b: Nat) -> Real:
    return (real(1) if q==b else 0) if p==a else 0
def fin4(p: Nat, q: Nat, r: Nat, s: Nat, a: Nat, b: Nat, c: Nat, d: Nat) -> Real:
    return (((real(1) if s==d else 0) if r==c else 0) if q==b else 0) if p==a else 0
def fT0(i: Nat, j: Nat, b: Nat, k: Nat, l: Nat, d: Nat) -> Real:
    return real(2)*fdl(b,i)*fdl(d,k)*fdl(j,l)+real(-4)*fdl(b,j)*fdl(d,k)*fdl(i,l)+real(-4)*fdl(b,i)*fdl(d,l)*fdl(j,k)+real(8)*fdl(b,j)*fdl(d,l)*fdl(i,k)
cT0 = sum(sum(tMh(x,y)*fT0(x//5//5,x//5%5,x%5,y//5//5,y//5%5,y%5) for y in range(125)) for x in range(125))
def fT2(i: Nat, j: Nat, b: Nat, k: Nat, l: Nat, d: Nat, p: Nat, q: Nat) -> Real:
    return real(2)*fdl(d,k)*fdl(i,l)*fin2(p,q,b,j)+real(-1)*fdl(d,k)*fdl(j,l)*fin2(p,q,b,i)+real(-4)*fdl(d,l)*fdl(i,k)*fin2(p,q,b,j)+real(2)*fdl(d,l)*fdl(j,k)*fin2(p,q,b,i)+real(2)*fdl(b,i)*fdl(j,k)*fin2(p,q,d,l)+real(-1)*fdl(b,i)*fdl(j,l)*fin2(p,q,d,k)+real(-4)*fdl(b,j)*fdl(i,k)*fin2(p,q,d,l)+real(2)*fdl(i,k)*fdl(j,l)*fin2(p,q,b,d)+real(2)*fdl(b,j)*fdl(i,l)*fin2(p,q,d,k)+real(-1)*fdl(i,l)*fdl(j,k)*fin2(p,q,b,d)
@table(5,5)
def tT2(p: Nat, q: Nat) -> Real:
    return sum(sum(tMh(x,y)*fT2(x//5//5,x//5%5,x%5,y//5//5,y//5%5,y%5,p,q) for y in range(125)) for x in range(125))
def fT4(i: Nat, j: Nat, b: Nat, k: Nat, l: Nat, d: Nat, p: Nat, q: Nat, r: Nat, s: Nat) -> Real:
    return real(1)*fdl(b,d)*fin4(p,q,r,s,i,j,k,l)+real(2)*fdl(i,k)*fin4(p,q,r,s,b,l,j,d)+real(-1)*fdl(i,l)*fin4(p,q,r,s,b,k,j,d)+real(-1)*fdl(j,k)*fin4(p,q,r,s,b,l,i,d)+real(-1)*fdl(j,l)*fin4(p,q,r,s,b,k,d,i)
@table(5,5,5,5)
def tT4(p: Nat, q: Nat, r: Nat, s: Nat) -> Real:
    return sum(sum(tMh(x,y)*fT4(x//5//5,x//5%5,x%5,y//5//5,y//5%5,y%5,p,q,r,s) for y in range(125)) for x in range(125))
def FeR(a: Nat, b: Nat) -> Real:
    return fR4(du(a),dv(a),du(b),dv(b))
@table(nNP())
def maeR(a: Nat) -> Nat:
    return dmp(a)
@table(nNP())
def oaeR(a: Nat) -> Nat:
    return 1 if fm(du(a),du(maeR(a)))==1 and fm(dv(a),dv(maeR(a)))==1 else 0
@table(nNP())
def mbeR(a: Nat) -> Nat:
    return dmp(a)
@table(nNP())
def obeR(a: Nat) -> Nat:
    return 1 if fm(du(a),du(mbeR(a)))==1 and fm(dv(a),dv(mbeR(a)))==1 else 0
@table(nNP(),nNP())
def TeR(a: Nat, b: Nat) -> Real:
    return FeR(a,b) if (a<=maeR(a) and min(b,maeR(b))<=a) else 0
def AeR(a: Nat, b: Nat) -> Real:
    return TeR(a,b) if (a<=maeR(a) and min(b,maeR(b))<=a) else (TeR(maeR(a),mbeR(b)) if (maeR(a)<=maeR(maeR(a)) and min(mbeR(b),maeR(mbeR(b)))<=maeR(a)) and oaeR(a)==1 and obeR(b)==1 else FeR(a,b))
@table(nNP(),nNP())
def BeR(a: Nat, b: Nat) -> Real:
    return AeR(a,b) if min(b,maeR(b))<=min(a,maeR(a)) else AeR(b,a)
def FeX(a: Nat, b: Nat) -> Real:
    return fR4(dl(nN()*nN()+a),b//nN(),dr(nN()*nN()+a),b%nN())
@table(nNT())
def maeX(a: Nat) -> Nat:
    return dmt(a)
@table(nNT())
def oaeX(a: Nat) -> Nat:
    return 1 if fm(dl(nN()*nN()+a),dl(nN()*nN()+maeX(a)))==1 and fm(dr(nN()*nN()+a),dr(nN()*nN()+maeX(a)))==1 else 0
@table(nN()*nN())
def mbeX(a: Nat) -> Nat:
    return dmi(a//nN())*nN()+dmi(a%nN())
@table(nN()*nN())
def obeX(a: Nat) -> Nat:
    return 1 if fm(a//nN(),mbeX(a)//nN())==1 and fm(a%nN(),mbeX(a)%nN())==1 else 0
@table(nNT(),nN()*nN())
def TeX(a: Nat, b: Nat) -> Real:
    return FeX(a,b) if (a<=maeX(a)) else 0
def BeX(a: Nat, b: Nat) -> Real:
    return TeX(a,b) if (a<=maeX(a)) else (TeX(maeX(a),mbeX(b)) if (maeX(a)<=maeX(maeX(a))) and oaeX(a)==1 and obeX(b)==1 else FeX(a,b))
@table(nNP(),nM(),nN())
def h1f(x: Nat, r: Nat, n: Nat) -> Real:
    return sum(tCf(r,m)*BeR(x,dpk(n,m)) for m in range(nN()))
@table(nM(),nM(),nNP())
def h2f(p: Nat, r: Nat, x: Nat) -> Real:
    return sum(tCf(p,n)*h1f(x,r,n) for n in range(nN())) if r<=p else 0
@table(nM(),nM(),nM(),nN())
def h3r(p: Nat, r: Nat, s: Nat, n: Nat) -> Real:
    return sum(tCf(s,m)*h2f(p,r,dpk(n,m)) for m in range(nN())) if r<=p else 0
@table(nM(),nM(),nM(),nM())
def h4r(p: Nat, r: Nat, q: Nat, s: Nat) -> Real:
    return sum(tCf(q,n)*h3r(p,r,s,n) for n in range(nN())) if r<=p else 0
def fWr(p: Nat, q: Nat, r: Nat, s: Nat) -> Real:
    return h4r(p,r,q,s) if r<=p else h4r(r,p,q,s)
@table(5,5,nN(),nNT())
def tcP(i: Nat, j: Nat, a: Nat, m: Nat) -> Real:
    return dc(nN()*nN()+m,i,j)*tPr(dl(nN()*nN()+m),a)
@table(5,5,nN(),nN())
def tY(i: Nat, j: Nat, a: Nat, b: Nat) -> Real:
    return dc(b*nN()+a,i,j)-sum(tcP(i,j,a,m)*tPr(dr(nN()*nN()+m),b) for m in range(nNT()))
@table(5,5,nN(),nN())
def tX(i: Nat, j: Nat, a: Nat, b: Nat) -> Real:
    return tY(i,j,a,b)+tY(j,i,b,a)
@table(5,5,nN(),nN())
def l1f(i: Nat, j: Nat, a: Nat, n: Nat) -> Real:
    return sum(tX(i,j,a,b)*tCf(b,n) for b in range(nN()))
@table(5,5,nN(),nN())
def l2f(i: Nat, j: Nat, m: Nat, n: Nat) -> Real:
    return sum(tCf(a,m)*l1f(i,j,a,n) for a in range(nN()))
@table(nN(),nN(),5,5)
def l3f(m: Nat, n: Nat, i: Nat, j: Nat) -> Real:
    return sum(sum(l2f(i,j,a,b)*BeR(dpk(m,a),dpk(n,b)) for b in range(nN())) for a in range(nN())) if n<=m else 0
def l4f(m: Nat, n: Nat, i: Nat, j: Nat) -> Real:
    return l3f(m,n,i,j) if n<=m else l3f(n,m,j,i)
@table(nN(),nN(),5,5)
def tRp(m: Nat, n: Nat, i: Nat, j: Nat) -> Real:
    return l4f(m,n,i,j)+2*sum(dc(nN()*nN()+x,i,j)*BeX(x,m*nN()+n) for x in range(nNT()))
@table(nNT(),nNT())
def tXX(m: Nat, x: Nat) -> Real:
    return fR4(dl(nN()*nN()+m),dl(nN()*nN()+x),dr(nN()*nN()+m),dr(nN()*nN()+x))
@table(nNT(),5,5)
def tRt(m: Nat, i: Nat, j: Nat) -> Real:
    return sum(sum(l2f(i,j,a,b)*BeX(m,a*nN()+b) for b in range(nN())) for a in range(nN()))+2*sum(dc(nN()*nN()+x,i,j)*tXX(m,x) for x in range(nNT()))
@table(5,5,5,5)
def txx(i: Nat, j: Nat, k: Nat, l: Nat) -> Real:
    return sum(sum(l2f(i,j,a,b)*tRp(a,b,k,l) for b in range(nN())) for a in range(nN()))+2*sum(dc(nN()*nN()+x,i,j)*tRt(x,k,l) for x in range(nNT()))
@table(5,5,nN(),nM())
def te1(i: Nat, j: Nat, m: Nat, q: Nat) -> Real:
    return sum(tCf(q,n)*tRp(m,n,i,j) for n in range(nN()))
@table(5,5,nM()*nM())
def tea(i: Nat, j: Nat, a: Nat) -> Real:
    return sum(tCf(a//nM(),m)*te1(i,j,m,a%nM()) for m in range(nN()))
def dbig(a: Nat, b: Nat, c: Nat) -> Nat: ...
def dme(a: Nat, b: Nat) -> Real: ...
def dCo(a: Nat, b: Nat) -> Real: ...
def ftri(i: Nat, j: Nat) -> Nat:
    a=max(drank(i),drank(j))
    return dbase(dcls(i))+a*(a+1)//2+min(drank(i),drank(j))
def fraw(w: Nat, x: Nat) -> Nat:
    return dbig(w,0,x)+256*dbig(w,1,x)+65536*dbig(w,2,x)+16777216*dbig(w,3,x)
def fzig(w: Nat, i: Nat, j: Nat) -> Nat:
    return fraw(w,min(ftri(i,j),ftri(i%nM()*nM()+i//nM(),j%nM()*nM()+j//nM())) if w<3 else ftri(i,j)) if dcls(i)==dcls(j) else 0
def foff(o: Nat, v: Nat) -> Nat:
    return o+v//2 if v%2==0 else o-(v+1)//2
@table(nM()*nM(),nM()*nM())
def tZn(p: Nat, a: Nat) -> Nat:
    return foff(65536,dZh(p//nM(),p%nM(),a) if p//nM()<5 and p%nM()<5 else fzig(0,p,a))
@table(nM()*nM(),nM()*nM())
def tRn(a: Nat, b: Nat) -> Nat:
    return foff(16777216,fzig(1,a,b))
def dsv(a: Nat, b: Nat) -> Real: ...
@table(nM(),nM(),nM(),nM())
def tQd(p: Nat, q: Nat, r: Nat, s: Nat) -> Real:
    return (real(foff(2147483648,fzig(2,p*nM()+q,r*nM()+s)))-2147483648)*dsv(2,p*nM()+q)*dsv(2,r*nM()+s)
@table(nM(),nM(),nM(),nM())
def tG1(p: Nat, q: Nat, r: Nat, s: Nat) -> Real:
    return (real(foff(2147483648,fzig(3,p*nM()+q,r*nM()+s)))-2147483648)*dsv(3,p*nM()+q)*dsv(3,r*nM()+s)
@table(nM(),nM(),nM(),nM())
def tG3(p: Nat, q: Nat, r: Nat, s: Nat) -> Real:
    return (real(foff(2147483648,fzig(4,p*nM()+q,r*nM()+s)))-2147483648)*dsv(4,p*nM()+q)*dsv(4,r*nM()+s)
def fZa(a: Nat, p: Nat) -> Real:
    return (real(tZn(p,a))-65536)*dsc(0)
def fRh(a: Nat, b: Nat) -> Real:
    return (real(tRn(a,b))-16777216)*dsc(1)
assert psd(nM()*nM(),lambda a,b: fRh(a,b)-fWr(a//nM(),a%nM(),b//nM(),b%nM()))
@table(nM()*nM(),nM()*nM())
def tN1(p: Nat, a: Nat) -> Nat:
    return sum(tRn(a,b)*tZn(p,b) for b in range(nM()*nM()))
@table(nM()*nM())
def tsR(a: Nat) -> Nat:
    return sum(tRn(a,b) for b in range(nM()*nM()))
@table(nM()*nM())
def tsZ(p: Nat) -> Real:
    return sum(real(tZn(p,a))-65536 for a in range(nM()*nM()))
@table(nM()*nM())
def ts1(q: Nat) -> Real:
    return sum(real(tN1(q,a)) for a in range(nM()*nM()))
@table(nM()*nM())
def ts2(p: Nat) -> Real:
    return sum((real(tZn(p,a))-65536)*tsR(a) for a in range(nM()*nM()))
def fZRZ(p: Nat, q: Nat) -> Real:
    return dsc(0)*dsc(0)*dsc(1)*(67108864*real(sum(tZn(p,a)*(tN1(q,a)//67108864) for a in range(nM()*nM())))+real(sum(tZn(p,a)*(tN1(q,a)%67108864) for a in range(nM()*nM())))-65536*ts1(q)-65536*ts2(p)-16777216*tsZ(p)*tsZ(q))
@table(nM()*nM(),nM()*nM())
def tWb(p: Nat, q: Nat) -> Real:
    return 2*fZa(q,p)-fZRZ(p,q)-(2*sum(fZa(a,p)*tea(q//nM(),q%nM(),a) for a in range(nM()*nM()))+(txx(p//nM(),p%nM(),q//nM(),q%nM()) if p//nM()<5 and p%nM()<5 else 0) if q//nM()<5 and q%nM()<5 else 0)
@table(nM(),nM(),nM(),nM())
def tA2(p: Nat, q: Nat, r: Nat, s: Nat) -> Real:
    return sum(tAA(p,q,l)*tAA(r,s,l) for l in range(nNA()))
@table(nM(),nM(),nM(),nM())
def tW(p: Nat, q: Nat, r: Nat, s: Nat) -> Real:
    return 1/2*tWb(p*nM()+q,r*nM()+s)-1/2*tA2(r,p,q,s)-((((1/dae()*tCe(p,q,r,s)+1/dah()*tT4(p,q,r,s) if s<5 else 0) if r<5 else 0) if q<5 else 0) if p<5 else 0)-tQd(p,q,r,s)-tG1(r,p,q,s)+2*tG3(s,p,q,r)+tG3(r,p,q,s)+(dCo(p,r) if q==s else 0)
@table(nM(),nM())
def ty(a: Nat, b: Nat) -> Real:
    return dy(a,b)-dRa(a,b)-((1/dah()*tT2(a,b) if b<5 else 0) if a<5 else 0)-1/2*sum(tA2(c,a,c,b) for c in range(nM()))-sum(tQd(c,a,b,c)+tQd(a,c,c,b)-2*tQd(c,a,c,b)-2*tQd(a,c,b,c) for c in range(nM()))-sum(tG1(c,a,c,b) for c in range(nM()))+sum(sum((tG1(a,b,r,s)+tG1(r,s,a,b))*dme(r,s) for s in range(nM())) for r in range(nM()))-3*sum(tG3(c,a,c,b) for c in range(nM()))-9*dCo(a,b)
cLo = cEN+5*sum(drc(3,k) for k in range(drn(3)))-45*drk(3)-10*dkap()-sum(dcL(l)**2 for l in range(nNA()))/2-cT0/dah()-sum(sum(4*tQd(p,q,p,q)-2*tQd(p,q,q,p) for q in range(nM())) for p in range(nM()))-sum(sum(sum(sum(tG1(p,q,r,s)*dme(p,q)*dme(r,s) for s in range(nM())) for r in range(nM())) for q in range(nM())) for p in range(nM()))
assert -28.191186<=show(cLo)
assert psd(nM(),lambda a,b: ty(a,b))
assert psd(nM(),lambda a,b: dCo(a,b))
assert psd(nM()*nM(),lambda a,b: tQd(a//nM(),a%nM(),b//nM(),b%nM()))
assert psd(nM()*nM(),lambda a,b: tG1(a//nM(),a%nM(),b//nM(),b%nM()))
assert psd(nM()*nM(),lambda a,b: tG3(a//nM(),a%nM(),b//nM(),b%nM()))
assert psd(nM()*nM(),lambda a,b: tW(a//nM(),a%nM(),b//nM(),b%nM())+tW(a%nM(),a//nM(),b%nM(),b//nM()))
```

## Proof

Comments that start with `-->` or `/->` are Lean's own output: what is new in the first goal and its hypotheses before the next tactic, apart from very long entries. In them, … is a subterm that hasn't changed since that goal or hypothesis was last shown.

```lean
noncomputable section
namespace BH
open MeasureTheory Finset
abbrev V := SchwartzMap Space ℝ
instance : MeasureSpace Bool := ⟨Measure.count⟩
instance : IsFiniteMeasure (volume : Measure Bool) := inferInstanceAs (IsFiniteMeasure Measure.count)
abbrev X := Space × Bool
instance : SigmaFinite (volume : Measure X) := Measure.prod.instSigmaFinite
instance (n) : SigmaFinite (volume : Measure (Fin n → X)) := Measure.pi.sigmaFinite _
def env (x : Space) : ℝ := ((1+‖x‖)^4)⁻¹
lemma env_pos (x) : 0 < env x := by unfold env; positivity
lemma env_le (x) : env x ≤ 1 := inv_le_one_of_one_le₀ (one_le_pow₀ (by simp))
lemma env_int : Integrable env := by
  refine (integrable_one_add_norm (E := Space) (μ := volume) (r := 4) (by simp; norm_num)).congr (.of_forall fun x => ?_)
  simp only [env]; rw [Real.rpow_neg (by positivity)]; norm_cast
lemma V_env (f : V) : ∃ C, ∀ x, |f x| ≤ C * env x := by
  refine ⟨2^4 * (Finset.Iic (4,0)).sup (fun m => SchwartzMap.seminorm ℝ m.1 m.2) f, fun x => ?_⟩
  have := SchwartzMap.one_add_le_sup_seminorm_apply (𝕜 := ℝ) (m := (4,0)) (k := 4) (n := 0) le_rfl le_rfl f x
  rw [env, le_mul_inv_iff₀ (by positivity), mul_comm]
  simpa using this
def ml : V →ₗ[ℝ] V →L[ℝ] V := SchwartzMap.pairing (ContinuousLinearMap.mul ℝ ℝ)
@[simp] lemma ml_apply (f g : V) (x) : ml f g x = f x * g x := rfl
lemma V_int (f g : V) : Integrable fun x => f x * g x := (ml f g).integrable
def Sf : V →ₗ[ℝ] V →ₗ[ℝ] ℝ := LinearMap.mk₂ ℝ (fun f g => ∫ x, f x * g x)
  (by intros; simp [add_mul, integral_add (V_int _ _) (V_int _ _)])
  (by intros; simp [mul_assoc, integral_const_mul])
  (by intros; simp [mul_add, integral_add (V_int _ _) (V_int _ _)])
  (by intro c f g; simp [mul_left_comm _ c, integral_const_mul])
lemma Sf_def (f g : V) : Sf f g = ∫ x, f x * g x := rfl
lemma Sf_comm (f g : V) : Sf f g = Sf g f := by simp [Sf_def, mul_comm]
lemma Sf_nn (f : V) : 0 ≤ Sf f f := integral_nonneg fun _ => mul_self_nonneg _

def en {n} (v : Fin n → X) : ℝ := ∏ i, env (v i).1
lemma en_pos {n} (v : Fin n → X) : 0 < en v := prod_pos fun _ _ => env_pos _
lemma en_le {n} (v : Fin n → X) : en v ≤ 1 := prod_le_one (fun _ _ => (env_pos _).le) fun _ _ => env_le _
lemma en_int {n} : Integrable (en (n := n)) :=
  Integrable.fintype_prod (f := fun _ (x : X) => env x.1) fun _ => env_int.comp_fst _
abbrev cs {n} (x : X) (v : Fin n → X) : Fin (n+1) → X := Fin.cons x v
lemma en_cs {n} (x) (v : Fin n → X) : en (cs x v) = env x.1 * en v := by simp [en, Fin.prod_univ_succ]
def csE (n) : X × (Fin n → X) ≃ᵐ (Fin (n+1) → X) := (MeasurableEquiv.piFinSuccAbove (fun _ => X) 0).symm
lemma csE_eq (n) : ⇑(csE n) = fun p => cs p.1 p.2 := by
  funext p; /-> p : X × (Fin n → X)  ⊢ (csE n) p = cs p.1 p.2 -/ simp [csE, MeasurableEquiv.piFinSuccAbove, Fin.insertNthEquiv]
lemma csE_mp (n) : MeasurePreserving (csE n) (volume.prod volume) volume := (volume_preserving_piFinSuccAbove (fun _ => X) 0).symm
lemma cs_meas (n) : Measurable fun p : X × (Fin n → X) => cs p.1 p.2 := csE_eq n ▸ (csE n).measurable
lemma int_cs {n} {F : (Fin (n+1) → X) → ℝ} : Integrable F ↔ Integrable (fun p : X × (Fin n → X) => F (cs p.1 p.2)) (volume.prod volume) := by
  rw [← (csE_mp n).integrable_comp_emb (csE n).measurableEmbedding, csE_eq]; rfl
lemma peel0 {n} (F : (Fin (n+1) → X) → ℝ) : ∫ v, F v = ∫ p : X × (Fin n → X), F (cs p.1 p.2) ∂(volume.prod volume) := by
  rw [← (csE_mp n).integral_comp', csE_eq]
lemma peel {n} {F : (Fin (n+1) → X) → ℝ} (h : Integrable F) : ∫ v, F v = ∫ x, ∫ v, F (cs x v) := by
  rw [peel0, integral_prod _ (int_cs.1 h)]
lemma peel' {n} {F : (Fin (n+1) → X) → ℝ} (h : Integrable F) : ∫ v, F v = ∫ v, ∫ x, F (cs x v) := by
  rw [peel0, integral_prod_symm _ (int_cs.1 h)]
lemma intX {F : X → ℝ} (h : Integrable F) : ∫ x, F x = ∑ s, ∫ x, F (x,s) := by
  rw [Measure.volume_eq_prod, integral_prod_symm _ h]; exact integral_count _
def Nice {n} (u : (Fin n → X) → ℝ) : Prop := Measurable u ∧ ∃ C, ∀ v, |u v| ≤ C * en v
section
variable {n : ℕ} {u w : (Fin n → X) → ℝ}
lemma Nice.int (h : Nice u) : Integrable u := by
  obtain ⟨m, C, h⟩ := h
  exact (en_int.const_mul C).mono' m.aestronglyMeasurable (.of_forall h)
lemma Nice.zero : Nice (fun _ : Fin n → X => 0) := ⟨measurable_const, 0, by simp⟩
lemma Nice.add (h : Nice u) (k : Nice w) : Nice fun v => u v + w v := by
  obtain ⟨m, C, h⟩ := h; obtain ⟨m', D, k⟩ := k
  --> m : Measurable u;  C : ℝ;  h : ∀ (v : Fin n → X), |u v| ≤ C * en v;  m' : Measurable w;  D : ℝ
  --> k : ∀ (v : Fin n → X), |w v| ≤ D * en v
  exact ⟨m.add m', C+D, fun v => by linarith [abs_add_le (u v) (w v), h v, k v]⟩
lemma Nice.bmul (k : Nice w) (m : Measurable u) (C) (h : ∀ v, |u v| ≤ C) : Nice fun v => u v * w v := by
  obtain ⟨m', D, k⟩ := k
  --> m' : Measurable w;  D : ℝ;  k : ∀ (v : Fin n → X), |w v| ≤ D * en v
  refine ⟨m.mul m', C*D, fun v => ?_⟩
  --> v : Fin n → X  ⊢ |(fun v => u v * w v) v| ≤ C * D * en v
  rw [abs_mul, mul_assoc]; /-> ⊢ |u v| * |w v| ≤ C * (D * en v) -/ exact mul_le_mul (h v) (k v) (abs_nonneg _) ((abs_nonneg _).trans (h v))
lemma Nice.smul (k : Nice w) (c : ℝ) : Nice fun v => c * w v := k.bmul measurable_const _ fun _ => le_rfl
lemma Nice.mul (h : Nice u) (k : Nice w) : Nice fun v => u v * w v := by
  obtain ⟨m, C, h⟩ := h
  --> m : Measurable u;  C : ℝ;  h : ∀ (v : Fin n → X), |u v| ≤ C * en v
  exact k.bmul m |C| fun v => by nlinarith [h v, en_pos v, en_le v, le_abs_self C, abs_nonneg C]
lemma Nice.sl {u : (Fin (n+1) → X) → ℝ} (h : Nice u) (x) : Nice fun v => u (cs x v) := by
  obtain ⟨m, C, h⟩ := h
  --> m : Measurable u;  C : ℝ;  h : ∀ (v : Fin (n + 1) → X), |u v| ≤ C * en v
  exact ⟨m.comp ((cs_meas n).comp measurable_prodMk_left), C * env x.1, fun v => by simpa [en_cs, mul_assoc] using h (cs x v)⟩
lemma Nice.int1 {u : (Fin (n+1) → X) → ℝ} (h : Nice u) (f : V) (s v) : Integrable fun x => f x * u (cs (x,s) v) := by
  obtain ⟨m, C, h⟩ := h
  --> m : Measurable u;  C : ℝ;  h : ∀ (v : Fin (n + 1) → X), |u v| ≤ C * en v
  refine f.integrable.mul_bdd (c := |C|) (m.comp ((cs_meas n).comp (f := fun x : Space => ((x,s),v)) (by fun_prop))).aestronglyMeasurable (.of_forall fun x => ?_)
  --> x : Space  ⊢ ‖u (cs (x, s) v)‖ ≤ |C|
  generalize cs (x,s) v = v
  --> v : Fin (n + 1) → X  ⊢ ‖u v‖ ≤ |C|
  rw [Real.norm_eq_abs]; /-> ⊢ |u v| ≤ |C| -/ nlinarith [h v, en_pos v, en_le v, le_abs_self C, abs_nonneg C]
def sg (p : Equiv.Perm (Fin n)) : ℝ := ((Equiv.Perm.sign p : ℤ) : ℝ)
@[simp] lemma sg_mul (p q : Equiv.Perm (Fin n)) : sg (p*q) = sg p * sg q := by simp [sg]
lemma sg_sq (p : Equiv.Perm (Fin n)) : sg p * sg p = 1 := by
  rcases Int.units_eq_one_or (Equiv.Perm.sign p) with h | h <;> simp [sg, h]
lemma sg_swap {i j : Fin n} (h : i ≠ j) : sg (Equiv.swap i j) = -1 := by simp [sg, h]
def An (u : (Fin n → X) → ℝ) : Prop := ∀ (p : Equiv.Perm (Fin n)) v, u (v ∘ p) = sg p * u v
lemma An.sl {u : (Fin (n+1) → X) → ℝ} (h : An u) (x) : An fun v => u (cs x v) := by
  intro p v
  --> p : Equiv.Perm (Fin n);  v : Fin n → X
  --> ⊢ (fun v => u (cs x v)) (v ∘ ⇑p) = sg p * (fun v => u (cs x v)) v
  have := h (Equiv.Perm.decomposeFin.symm (0,p)) (cs x v)
  --> this : u (cs x v ∘ ⇑(Equiv.Perm.decomposeFin.symm (0, p))) = sg (Equiv.Perm.decomposeFin.symm (0, p)) * u (cs x v)
  have e : cs x v ∘ (Equiv.Perm.decomposeFin.symm (0,p)) = cs x (v ∘ p) := by
    funext i; /-> i : Fin n.succ  ⊢ (cs x v ∘ ⇑(Equiv.Perm.decomposeFin.symm (0, p))) i = cs x (v ∘ ⇑p) i -/ cases i using Fin.cases <;> simp
  simpa [e, sg] using this
lemma cs_sw (x y) (v : Fin n → X) : cs x (cs y v) ∘ Equiv.swap 0 1 = cs y (cs x v) := by
  funext i
  cases i using Fin.cases with
  | zero => simp
  | succ i => cases i using Fin.cases with
    | zero => simp
    | succ i => simp [Equiv.swap_apply_of_ne_of_ne (Fin.succ_ne_zero _) (Fin.succ_succ_ne_one i)]
lemma An.sw {u : (Fin (n+2) → X) → ℝ} (h : An u) (x y v) : u (cs y (cs x v)) = - u (cs x (cs y v)) := by
  rw [← cs_sw, h, sg_swap (by simp)]; /-> ⊢ -1 * u (cs x (cs y v)) = -u (cs x (cs y v)) -/ ring
lemma An.mk {u : (Fin (n+2) → X) → ℝ} (h : ∀ x, An fun v => u (cs x v))
    (k : ∀ x y v, u (cs y (cs x v)) = - u (cs x (cs y v))) : An u := by
  intro p
  --> p : Equiv.Perm (Fin (n + 2))  ⊢ ∀ (v : Fin (n + 2) → X), u (v ∘ ⇑p) = sg p * u v
  have hp : p ∈ Submonoid.closure (Set.range fun i : Fin (n+1) ↦ Equiv.swap i.castSucc i.succ) := by
    rw [Equiv.Perm.mclosure_swap_castSucc_succ]; /-> ⊢ p ∈ ⊤ -/ trivial
  induction hp using Submonoid.closure_induction with
  --> ⊢ ∀ (v : Fin (n + 2) → X), u (v ∘ ⇑1) = sg 1 * u v
  | one => simp [sg]
  --> q : Equiv.Perm (Fin (n + 2))
  --> hy✝ : q ∈ Submonoid.closure (Set.range fun i => Equiv.swap i.castSucc i.succ)
  --> a : ∀ (v : Fin (n + 2) → X), u (v ∘ ⇑p) = sg p * u v
  --> b : ∀ (v : Fin (n + 2) → X), u (v ∘ ⇑q) = sg q * u v
  --> ⊢ ∀ (v : Fin (n + 2) → X), u (v ∘ ⇑(p * q)) = sg (p * q) * u v
  | mul p q _ _ a b => intro v; rw [Equiv.Perm.coe_mul, ← Function.comp_assoc, b, a, sg_mul]; /-> v : Fin (n + 2) → X  ⊢ sg q * (sg p * u v) = sg p * sg q * u v -/ ring
  | mem p hp =>
    --> hp : p ∈ Set.range fun i => Equiv.swap i.castSucc i.succ
    obtain ⟨i, rfl⟩ := hp
    --> i : Fin (n + 1)
    --> ⊢ ∀ (v : Fin (n + 2) → X), u (v ∘ ⇑((fun i => Equiv.swap i.castSucc i.succ) i)) = sg ((fun i => Equiv.swap i.castSucc i.succ) i) * u v
    intro v
    --> v : Fin (n + 2) → X
    cases v using Fin.consCases with | _ x v =>
    --> x : X;  v : Fin (n + 1) → X  ⊢ u (Fin.cons x v ∘ …) = … * u (Fin.cons x v)
    dsimp only
    --> ⊢ u (Fin.cons x v ∘ ⇑(Equiv.swap i.castSucc i.succ)) = sg (Equiv.swap i.castSucc i.succ) * u (Fin.cons x v)
    rw [sg_swap (by simp [Fin.ext_iff])]
    --> ⊢ u (Fin.cons x v ∘ ⇑(Equiv.swap i.castSucc i.succ)) = -1 * u (Fin.cons x v)
    cases i using Fin.cases with
    | zero =>
      --> ⊢ u (Fin.cons x v ∘ ⇑(Equiv.swap (Fin.castSucc 0) (Fin.succ 0))) = -1 * u (Fin.cons x v)
      cases v using Fin.consCases with | _ y v =>
      --> y : X;  v : Fin n → X  ⊢ u (Fin.cons x (Fin.cons y v) ∘ …) = -1 * u (Fin.cons x (Fin.cons y v))
      have := k x y v; rw [← cs_sw] at this; /-> this : u (cs x (cs y v) ∘ ⇑(Equiv.swap 0 1)) = -u (cs x (cs y v)) -/ simpa using this
    | succ i =>
      --> i : Fin n  ⊢ u (Fin.cons x v ∘ ⇑(Equiv.swap i.succ.castSucc i.succ.succ)) = -1 * u (Fin.cons x v)
      have := h x (Equiv.swap i.castSucc i.succ) v
      --> this : (fun v => u (cs x v)) (v ∘ ⇑(Equiv.swap i.castSucc i.succ)) = sg (Equiv.swap i.castSucc i.succ) * (fun v => u (cs x v)) v
      rw [sg_swap (by simp [Fin.ext_iff])] at this
      --> this : (fun v => u (cs x v)) (v ∘ ⇑(Equiv.swap i.castSucc i.succ)) = -1 * (fun v => u (cs x v)) v
      refine Eq.trans (congrArg u ?_) this
      --> ⊢ Fin.cons x v ∘ ⇑(Equiv.swap i.succ.castSucc i.succ.succ) = cs x (v ∘ ⇑(Equiv.swap i.castSucc i.succ))
      funext j
      --> j : Fin (n + 2)
      --> ⊢ (Fin.cons x v ∘ ⇑(Equiv.swap i.succ.castSucc i.succ.succ)) j = cs x (v ∘ ⇑(Equiv.swap i.castSucc i.succ)) j
      rw [← Fin.succ_castSucc]
      --> ⊢ (Fin.cons x v ∘ ⇑(Equiv.swap i.castSucc.succ i.succ.succ)) j = cs x (v ∘ ⇑(Equiv.swap i.castSucc i.succ)) j
      cases j using Fin.cases with
      --> ⊢ (Fin.cons x v ∘ ⇑(Equiv.swap i.castSucc.succ i.succ.succ)) 0 = cs x (v ∘ ⇑(Equiv.swap i.castSucc i.succ)) 0
      | zero => rw [Function.comp_apply, Equiv.swap_apply_of_ne_of_ne (Fin.succ_ne_zero _).symm (Fin.succ_ne_zero _).symm]; /-> ⊢ Fin.cons x v 0 = cs x (v ∘ ⇑(Equiv.swap i.castSucc i.succ)) 0 -/ rfl
      --> j : Fin (n + 1)  ⊢ … j.succ = cs x … j.succ
      | succ j => rw [Function.comp_apply, (Fin.succ_injective _).swap_apply]; /-> ⊢ Fin.cons x v ((Equiv.swap i.castSucc i.succ) j).succ = cs x (v ∘ ⇑(Equiv.swap i.castSucc i.succ)) j.succ -/ simp
end
abbrev Raw := (n : ℕ) → (Fin n → X) → ℝ
def FkS : Submodule ℝ Raw where
  carrier := {u | (∀ n, Nice (u n)) ∧ (∀ n, An (u n)) ∧ ∃ N, ∀ n ≥ N, ∀ v, u n v = 0}
  zero_mem' := ⟨fun _ => Nice.zero, by simp [An], 0, by simp⟩
  add_mem' := by
    --> ⊢ ∀ {a b : Raw}, a ∈ {u | (∀ (n : ℕ), Nice (u n)) ∧ (∀ (n : ℕ), An (u n)) ∧ ∃ N, ∀ n ≥ N, ∀ (v : Fin n → X), u n v = 0} → b ∈ {u | (∀ (n : ℕ), Nice (u n)) ∧ (∀ (n : ℕ), An (u n)) ∧ ∃ N, ∀ n ≥ N, ∀ (v : Fin n → X), u n v = 0} → a + b ∈ {u | (∀ (n : ℕ), Nice (u n)) ∧ (∀ (n : ℕ), An (u n)) ∧ ∃ N, ∀ n ≥ N, ∀ (v : Fin n → X), u n v = 0}
    rintro u w ⟨a, b, N, c⟩ ⟨a', b', N', c'⟩
    --> u w : Raw;  a : ∀ (n : ℕ), Nice (u n);  b : ∀ (n : ℕ), An (u n);  N : ℕ
    --> c : ∀ n ≥ N, ∀ (v : Fin n → X), u n v = 0;  a' : ∀ (n : ℕ), Nice (w n);  b' : ∀ (n : ℕ), An (w n)
    --> N' : ℕ;  c' : ∀ n ≥ N', ∀ (v : Fin n → X), w n v = 0
    --> ⊢ u + w ∈ {u | (∀ (n : ℕ), Nice (u n)) ∧ (∀ (n : ℕ), An (u n)) ∧ ∃ N, ∀ n ≥ N, ∀ (v : Fin n → X), u n v = 0}
    exact ⟨fun n => (a n).add (a' n), fun n p v => by simp [b n p v, b' n p v, mul_add], N+N', fun n h v => by simp [c n (by omega), c' n (by omega)]⟩
  smul_mem' := by
    --> ⊢ ∀ (c : ℝ) {x : Raw}, x ∈ {u | (∀ (n : ℕ), Nice (u n)) ∧ (∀ (n : ℕ), An (u n)) ∧ ∃ N, ∀ n ≥ N, ∀ (v : Fin n → X), u n v = 0} → c • x ∈ {u | (∀ (n : ℕ), Nice (u n)) ∧ (∀ (n : ℕ), An (u n)) ∧ ∃ N, ∀ n ≥ N, ∀ (v : Fin n → X), u n v = 0}
    rintro r u ⟨a, b, N, c⟩
    --> r : ℝ;  u : Raw;  a : ∀ (n : ℕ), Nice (u n);  b : ∀ (n : ℕ), An (u n);  N : ℕ
    --> c : ∀ n ≥ N, ∀ (v : Fin n → X), u n v = 0
    --> ⊢ r • u ∈ {u | (∀ (n : ℕ), Nice (u n)) ∧ (∀ (n : ℕ), An (u n)) ∧ ∃ N, ∀ n ≥ N, ∀ (v : Fin n → X), u n v = 0}
    exact ⟨fun n => (a n).smul r, fun n p v => by simp [b n p v]; ring, N, fun n h v => by simp [c n h]⟩
def Fk : Type := FkS
instance : AddCommGroup Fk := inferInstanceAs (AddCommGroup FkS)
instance : Module ℝ Fk := inferInstanceAs (Module ℝ FkS)
def Fk.f (u : Fk) : Raw := Subtype.val u
lemma Fk.nice (u : Fk) (n) : Nice (u.f n) := u.2.1 n
lemma Fk.an (u : Fk) (n) : An (u.f n) := u.2.2.1 n
lemma Fk.fin (u : Fk) : ∃ N, ∀ n ≥ N, ∀ v, u.f n v = 0 := u.2.2.2
def Fk.mk (u : Raw) (a : ∀ n, Nice (u n)) (b : ∀ n, An (u n)) (c : ∃ N, ∀ n ≥ N, ∀ v, u n v = 0) : Fk := ⟨u, a, b, c⟩
@[simp] lemma Fk.f_mk (u a b c) : (Fk.mk u a b c).f = u := rfl
set_option backward.isDefEq.respectTransparency false
@[ext] lemma Fk.ext {u w : Fk} (h : ∀ n v, u.f n v = w.f n v) : u = w := Subtype.ext (funext fun n => funext (h n))
@[simp] lemma f_add (u w : Fk) (n v) : (u+w).f n v = u.f n v + w.f n v := rfl
@[simp] lemma f_sub (u w : Fk) (n v) : (u-w).f n v = u.f n v - w.f n v := rfl
@[simp] lemma f_neg (u : Fk) (n v) : (-u).f n v = - u.f n v := rfl
@[simp] lemma f_zero (n v) : (0 : Fk).f n v = 0 := rfl
@[simp] lemma f_smul (c : ℝ) (u : Fk) (n v) : (c • u).f n v = c * u.f n v := rfl
@[simp] lemma f_sum {ι} (s : Finset ι) (u : ι → Fk) (n v) : (∑ i ∈ s, u i).f n v = ∑ i ∈ s, (u i).f n v := by
  classical
  induction s using Finset.induction <;> simp [*]
def sl (x : X) : Fk →ₗ[ℝ] Fk where
  toFun u := Fk.mk (fun n v => u.f (n+1) (cs x v)) (fun n => (u.nice _).sl x) (fun n => (u.an _).sl x)
    (u.fin.imp fun N h n hn v => h _ (by omega) _)
  map_add' _ _ := rfl
  map_smul' _ _ := rfl
lemma sl_f (x u n v) : (sl x u).f n v = u.f (n+1) (cs x v) := rfl
lemma an_nice (s : Bool) (f : V) (u : Fk) (n) : Nice fun v => ∫ x, f x * u.f (n+1) (cs (x,s) v) := by
  obtain ⟨m, C, h⟩ := u.nice (n+1)
  --> m : Measurable (u.f (n + 1));  C : ℝ;  h : ∀ (v : Fin (n + 1) → X), |u.f (n + 1) v| ≤ C * en v
  refine ⟨(StronglyMeasurable.integral_prod_left (Measurable.stronglyMeasurable ?_)).measurable, (∫ x, |f x|) * |C|, fun v => ?_⟩
  --> ⊢ Measurable (Function.uncurry fun x v => f x * u.f (n + 1) (cs (x, s) v))
  · exact (f.continuous.measurable.comp measurable_fst).mul (m.comp ((cs_meas n).comp (f := fun p : Space × (Fin n → X) => ((p.1,s),p.2)) (by fun_prop)))
  --> v : Fin n → X
  --> ⊢ |(fun v => ∫ (x : Space), f x * u.f (n + 1) (cs (x, s) v)) v| ≤ (∫ (x : Space), |f x|) * |C| * en v
  rw [mul_assoc, ← integral_mul_const, ← Real.norm_eq_abs]
  --> ⊢ ‖(fun v => ∫ (x : Space), f x * u.f (n + 1) (cs (x, s) v)) v‖ ≤ ∫ (a : Space), |f a| * (|C| * en v)
  refine norm_integral_le_of_norm_le (f.integrable.abs.mul_const _) (.of_forall fun x => ?_)
  --> x : Space  ⊢ ‖f x * u.f (n + 1) (cs (x, s) v)‖ ≤ |f x| * (|C| * en v)
  rw [Real.norm_eq_abs, abs_mul]; gcongr
  --> ⊢ |u.f (n + 1) (cs (x, s) v)| ≤ |C| * en v
  refine (h _).trans ?_
  --> ⊢ C * en (cs (x, s) v) ≤ |C| * en v
  rw [en_cs, ← mul_assoc]
  --> ⊢ C * env (x, s).1 * en v ≤ |C| * en v
  exact mul_le_mul_of_nonneg_right (by nlinarith [env_pos x, env_le x, le_abs_self C, abs_nonneg C]) (en_pos v).le
def an (s : Bool) : V →ₗ[ℝ] Fk →ₗ[ℝ] Fk := LinearMap.mk₂ ℝ (fun f u =>
  Fk.mk (fun n v => ∫ x, f x * u.f (n+1) (cs (x,s) v)) (an_nice s f u)
    (fun n p v => by
      --> ⊢ (fun v => ∫ (x : Space), f x * u.f (n + 1) (cs (x, s) v)) (v ∘ ⇑p) = sg p * (fun v => ∫ (x : Space), f x * u.f (n + 1) (cs (x, s) v)) v
      dsimp only; rw [← integral_const_mul]; congr 1; funext x
      --> x : Space  ⊢ f x * u.f (n + 1) (cs (x, s) (v ∘ ⇑p)) = sg p * (f x * u.f (n + 1) (cs (x, s) v))
      linear_combination f x * (u.an _).sl (x,s) p v)
    (u.fin.imp fun N h n hn v => by simp [h (n+1) (by omega)]))
  (by intro f g u; ext n v; /-> f g : V;  u : Fk;  n : ℕ;  v : Fin n → X  ⊢ (Fk.mk (fun n v => ∫ (x : Space), (f + g) x * u.f (n + 1) (cs (x, s) v)) ⋯ ⋯ ⋯).f n v = (Fk.mk (fun n v => ∫ (x : Space), f x * u.f (n + 1) (cs (x, s) v)) ⋯ ⋯ ⋯ + Fk.mk (fun n v => ∫ (x : Space), g x * u.f (n + 1) (cs (x, s) v)) ⋯ ⋯ ⋯).f n v -/ simp [add_mul, integral_add ((u.nice _).int1 _ _ _) ((u.nice _).int1 _ _ _)])
  (by intros; ext; /-> c✝ : ℝ;  m✝ : V;  n✝¹ : Fk;  n✝ : ℕ;  v✝ : Fin n✝ → X  ⊢ (Fk.mk (fun n v => ∫ (x : Space), (c✝ • m✝) x * n✝¹.f (n + 1) (cs (x, s) v)) ⋯ ⋯ ⋯).f n✝ v✝ = (c✝ • Fk.mk (fun n v => ∫ (x : Space), m✝ x * n✝¹.f (n + 1) (cs (x, s) v)) ⋯ ⋯ ⋯).f n✝ v✝ -/ simp [mul_assoc, integral_const_mul])
  (by intro f u w; ext n v; /-> f : V;  u w : Fk;  n : ℕ;  v : Fin n → X  ⊢ (Fk.mk (fun n v => ∫ (x : Space), f x * (u + w).f (n + 1) (cs (x, s) v)) ⋯ ⋯ ⋯).f n v = (Fk.mk (fun n v => ∫ (x : Space), f x * u.f (n + 1) (cs (x, s) v)) ⋯ ⋯ ⋯ + Fk.mk (fun n v => ∫ (x : Space), f x * w.f (n + 1) (cs (x, s) v)) ⋯ ⋯ ⋯).f n v -/ simp [mul_add, integral_add ((u.nice _).int1 _ _ _) ((w.nice _).int1 _ _ _)])
  (by intro c f u; ext; /-> c : ℝ;  f : V;  u : Fk;  n✝ : ℕ;  v✝ : Fin n✝ → X  ⊢ (Fk.mk (fun n v => ∫ (x : Space), f x * (c • u).f (n + 1) (cs (x, s) v)) ⋯ ⋯ ⋯).f n✝ v✝ = (c • Fk.mk (fun n v => ∫ (x : Space), f x * u.f (n + 1) (cs (x, s) v)) ⋯ ⋯ ⋯).f n✝ v✝ -/ simp [mul_left_comm _ c, integral_const_mul])
lemma an_f (s f u n v) : (an s f u).f n v = ∫ x, f x * u.f (n+1) (cs (x,s) v) := rfl
def sp (s : Bool) (f : V) (x : X) : ℝ := (if x.2 = s then 1 else 0) * f x.1
def cr0 (f : X → ℝ) : (n : ℕ) → Fk → (Fin n → X) → ℝ
  | 0, _, _ => 0
  | n+1, u, v => f (v 0) * u.f n (Fin.tail v) - cr0 f n (sl (v 0) u) (Fin.tail v)
lemma cr0_cs (f n u x v) : cr0 f (n+1) u (cs x v) = f x * u.f n v - cr0 f n (sl x u) v := by simp [cr0]
lemma cr0_eq (f n u v) : cr0 f (n+1) u v = ∑ i : Fin (n+1), (-1)^i.val * (f (v i) * u.f n (v ∘ i.succAbove)) := by
  induction n generalizing u with
  --> v : Fin (0 + 1) → X  ⊢ cr0 f (0 + 1) u v = ∑ i, (-1) ^ ↑i * (f (v i) * u.f 0 (v ∘ i.succAbove))
  | zero => simp [cr0]; left; /-> ⊢ u.f 0 (Fin.tail v) = u.f 0 (v ∘ Fin.succ) -/ rfl
  | succ n ih =>
    --> ih : ∀ (u : Fk) (v : Fin (n + 1) → X), cr0 f (n + 1) u v = ∑ i, (-1) ^ ↑i * (f (v i) * u.f n (v ∘ i.succAbove))
    --> v : Fin (n + 1 + 1) → X
    --> ⊢ cr0 f (n + 1 + 1) u v = ∑ i, (-1) ^ ↑i * (f (v i) * u.f (n + 1) (v ∘ i.succAbove))
    rw [cr0, ih, Fin.sum_univ_succ (n := n+1), sub_eq_add_neg, ← sum_neg_distrib]
    --> ⊢ f (v 0) * u.f (n + 1) (Fin.tail v) + ∑ x, -((-1) ^ ↑x * (f (Fin.tail v x) * ((sl (v 0)) u).f n (Fin.tail v ∘ x.succAbove))) = (-1) ^ ↑0 * (f (v 0) * u.f (n + 1) (v ∘ Fin.succAbove 0)) + ∑ i, (-1) ^ ↑i.succ * (f (v i.succ) * u.f (n + 1) (v ∘ i.succ.succAbove))
    congr 1
    --> ⊢ f (v 0) * u.f (n + 1) (Fin.tail v) = (-1) ^ ↑0 * (f (v 0) * u.f (n + 1) (v ∘ Fin.succAbove 0))
    · simp; left; /-> ⊢ u.f (n + 1) (Fin.tail v) = u.f (n + 1) (v ∘ Fin.succ) -/ rfl
    --> ⊢ ∑ x, -((-1) ^ ↑x * (f (Fin.tail v x) * ((sl (v 0)) u).f n (Fin.tail v ∘ x.succAbove))) = ∑ i, (-1) ^ ↑i.succ * (f (v i.succ) * u.f (n + 1) (v ∘ i.succ.succAbove))
    refine sum_congr rfl fun i _ => ?_
    --> i : Fin (n + 1);  x✝ : i ∈ univ
    --> ⊢ -((-1) ^ ↑i * (f (Fin.tail v i) * ((sl (v 0)) u).f n (Fin.tail v ∘ i.succAbove))) = …
    have : cs (v 0) (Fin.tail v ∘ i.succAbove) = v ∘ i.succ.succAbove := by
      funext j; /-> j : Fin (n + 1)  ⊢ cs (v 0) (Fin.tail v ∘ i.succAbove) j = (v ∘ i.succ.succAbove) j -/ cases j using Fin.cases <;> simp [Fin.tail]
    rw [sl_f, this]; /-> ⊢ -((-1) ^ ↑i * (f (Fin.tail v i) * u.f (n + 1) (v ∘ i.succ.succAbove))) = … -/ simp [pow_succ, Fin.tail]
lemma Nice.sum {n ι} (s : Finset ι) {u : ι → (Fin n → X) → ℝ} (h : ∀ i, Nice (u i)) : Nice fun v => ∑ i ∈ s, u i v := by
  classical
  induction s using Finset.induction with
  --> ⊢ Nice fun v => ∑ i ∈ ∅, u i v
  | empty => exact Nice.zero
  --> i : ι;  hi : i ∉ s;  ih : Nice fun v => ∑ i ∈ s, u i v  ⊢ Nice fun v => ∑ i ∈ insert i s, u i v
  | insert i s hi ih => simpa [hi] using (h i).add ih
lemma sp_nice (s f) {n} {u : (Fin n → X) → ℝ} (h : Nice u) (i : Fin (n+1)) : Nice fun v => sp s f (v i) * u (v ∘ i.succAbove) := by
  obtain ⟨m, C, h⟩ := h; obtain ⟨D, k⟩ := V_env f
  --> m : Measurable u;  C : ℝ;  h : ∀ (v : Fin n → X), |u v| ≤ C * en v;  D : ℝ
  --> k : ∀ (x : Space), |f x| ≤ D * env x
  have m1 : Measurable (sp s f) := ((measurable_of_countable fun t : Bool => if t = s then (1:ℝ) else 0).comp measurable_snd).mul (f.continuous.measurable.comp measurable_fst)
  refine ⟨(m1.comp (measurable_pi_apply i)).mul (m.comp (measurable_pi_lambda _ fun _ => measurable_pi_apply _)), D*C, fun v => ?_⟩
  --> v : Fin (n + 1) → X  ⊢ |(fun v => sp s f (v i) * u (v ∘ i.succAbove)) v| ≤ D * C * en v
  have : |sp s f (v i)| ≤ D * env (v i).1 := le_trans (by unfold sp; split_ifs <;> simp) (k _)
  rw [abs_mul]
  --> ⊢ |sp s f (v i)| * |u (v ∘ i.succAbove)| ≤ D * C * en v
  refine (mul_le_mul this (h _) (abs_nonneg _) ((abs_nonneg _).trans this)).trans_eq ?_
  --> ⊢ D * env (v i).1 * (C * en (v ∘ i.succAbove)) = D * C * en v
  simp only [en, Fin.prod_univ_succAbove _ i, Function.comp]; /-> ⊢ D * env (v i).1 * (C * ∏ x, env (v (i.succAbove x)).1) = D * C * (env (v i).1 * ∏ x, env (v (i.succAbove x)).1) -/ ring
lemma cr0_an (f) : ∀ n u, An (cr0 f n u)
  | 0, u => by simp [An, cr0]
  | 1, u => fun p v => by rw [Subsingleton.elim p 1]; /-> ⊢ cr0 f 1 u (v ∘ ⇑1) = sg 1 * cr0 f 1 u v -/ simp [sg]
  | n+2, u => by
    --> ⊢ An (cr0 f (n + 2) u)
    refine An.mk (fun x p v => ?_) fun x y v => ?_
    --> x : X;  p : Equiv.Perm (Fin (n + 1));  v : Fin (n + 1) → X
    --> ⊢ (fun v => cr0 f (n + 2) u (cs x v)) (v ∘ ⇑p) = sg p * (fun v => cr0 f (n + 2) u (cs x v)) v
    · dsimp only; rw [cr0_cs, cr0_cs, cr0_an f (n+1), u.an]; /-> ⊢ f x * (sg p * u.f (n + 1) v) - sg p * cr0 f (n + 1) ((sl x) u) v = sg p * (f x * u.f (n + 1) v - cr0 f (n + 1) ((sl x) u) v) -/ ring
    --> x y : X;  v : Fin n → X  ⊢ cr0 f (n + 2) u (cs y (cs x v)) = -cr0 f (n + 2) u (cs x (cs y v))
    · have : sl x (sl y u) = - sl y (sl x u) := by ext m w; /-> m : ℕ;  w : Fin m → X  ⊢ ((sl x) ((sl y) u)).f m w = (-(sl y) ((sl x) u)).f m w -/ exact (u.an _).sw _ _ _
      have e (w) : cr0 f n (-w) v = - cr0 f n w v := by cases n; simp [cr0]; /-> v : Fin (n✝ + 1) → X  ⊢ cr0 f (n✝ + 1) (-w) v = -cr0 f (n✝ + 1) w v -/ simp [cr0_eq]
      simp only [cr0_cs, this, e, sl_f]; /-> ⊢ f y * u.f (n + 1) (cs x v) - (f x * u.f (n + 1) (cs y v) - -cr0 f n ((sl y) ((sl x) u)) v) = -(f x * u.f (n + 1) (cs y v) - (f y * u.f (n + 1) (cs x v) - cr0 f n ((sl y) ((sl x) u)) v)) -/ ring
def cr (s : Bool) : V →ₗ[ℝ] Fk →ₗ[ℝ] Fk := LinearMap.mk₂ ℝ (fun f u =>
  Fk.mk (fun n => cr0 (sp s f) n u) (fun n => by
      --> ⊢ Nice (cr0 (sp s f) n u)
      cases n with
      --> ⊢ Nice (cr0 (sp s f) 0 u)
      | zero => exact Nice.zero
      --> ⊢ Nice (cr0 (sp s f) (n + 1) u)
      | succ n => rw [funext (cr0_eq _ n u)]; /-> ⊢ Nice fun x => ∑ i, (-1) ^ ↑i * (sp s f (x i) * u.f n (x ∘ i.succAbove)) -/ exact Nice.sum _ fun i => (sp_nice s f (u.nice n) i).smul _)
    (fun n => cr0_an _ n u)
    (by obtain ⟨N, h⟩ := u.fin
        --> N : ℕ;  h : ∀ n ≥ N, ∀ (v : Fin n → X), u.f n v = 0
        --> ⊢ ∃ N, ∀ n ≥ N, ∀ (v : Fin n → X), cr0 (sp s f) n u v = 0
        refine ⟨N+1, fun n hn v => ?_⟩
        --> n : ℕ;  hn : n ≥ N + 1;  v : Fin n → X
        cases n with | zero => rfl | succ n => simp [cr0_eq, h n (by omega)]))
  (by intro f g u; ext n v; cases n; simp [cr0]; simp only [Fk.f_mk, f_add, cr0_eq, ← sum_add_distrib, sp, SchwartzMap.add_apply]; congr! 1; /-> f g : V;  u : Fk;  n✝ : ℕ;  v : Fin (n✝ + 1) → X;  x✝ : Fin (n✝ + 1);  a✝ : x✝ ∈ univ  ⊢ (-1) ^ ↑x✝ * ((if (v x✝).2 = s then 1 else 0) * (f (v x✝).1 + g (v x✝).1) * u.f n✝ (v ∘ x✝.succAbove)) = (-1) ^ ↑x✝ * ((if (v x✝).2 = s then 1 else 0) * f (v x✝).1 * u.f n✝ (v ∘ x✝.succAbove)) + (-1) ^ ↑x✝ * ((if (v x✝).2 = s then 1 else 0) * g (v x✝).1 * u.f n✝ (v ∘ x✝.succAbove)) -/ ring)
  (by intro f g u; ext n v; cases n; simp [cr0]; simp only [Fk.f_mk, f_smul, cr0_eq, mul_sum, sp, SchwartzMap.smul_apply, smul_eq_mul]; congr! 1; /-> f : ℝ;  g : V;  u : Fk;  n✝ : ℕ;  v : Fin (n✝ + 1) → X;  x✝ : Fin (n✝ + 1);  a✝ : x✝ ∈ univ  ⊢ (-1) ^ ↑x✝ * ((if (v x✝).2 = s then 1 else 0) * (f * g (v x✝).1) * u.f n✝ (v ∘ x✝.succAbove)) = f * ((-1) ^ ↑x✝ * ((if (v x✝).2 = s then 1 else 0) * g (v x✝).1 * u.f n✝ (v ∘ x✝.succAbove))) -/ ring)
  (by intro f g u; ext n v; cases n; simp [cr0]; simp only [Fk.f_mk, f_add, cr0_eq, ← sum_add_distrib]; congr! 1; /-> f : V;  g u : Fk;  n✝ : ℕ;  v : Fin (n✝ + 1) → X;  x✝ : Fin (n✝ + 1);  a✝ : x✝ ∈ univ  ⊢ (-1) ^ ↑x✝ * (sp s f (v x✝) * (g.f n✝ (v ∘ x✝.succAbove) + u.f n✝ (v ∘ x✝.succAbove))) = (-1) ^ ↑x✝ * (sp s f (v x✝) * g.f n✝ (v ∘ x✝.succAbove)) + (-1) ^ ↑x✝ * (sp s f (v x✝) * u.f n✝ (v ∘ x✝.succAbove)) -/ ring)
  (by intro f g u; ext n v; cases n; simp [cr0]; simp only [Fk.f_mk, f_smul, cr0_eq, mul_sum]; congr! 1; /-> f : ℝ;  g : V;  u : Fk;  n✝ : ℕ;  v : Fin (n✝ + 1) → X;  x✝ : Fin (n✝ + 1);  a✝ : x✝ ∈ univ  ⊢ (-1) ^ ↑x✝ * (sp s g (v x✝) * (f * u.f n✝ (v ∘ x✝.succAbove))) = f * ((-1) ^ ↑x✝ * (sp s g (v x✝) * u.f n✝ (v ∘ x✝.succAbove))) -/ ring)
lemma cr_f0 (s f u v) : (cr s f u).f 0 v = 0 := rfl
lemma cr_f (s f u n x v) : (cr s f u).f (n+1) (cs x v) = sp s f x * u.f n v - (cr s f (sl x u)).f n v := cr0_cs ..
lemma sl_cr (s f u x) : sl x (cr s f u) = sp s f x • u - cr s f (sl x u) := by ext n v; /-> n : ℕ;  v : Fin n → X  ⊢ ((sl x) (((cr s) f) u)).f n v = (sp s f x • u - ((cr s) f) ((sl x) u)).f n v -/ exact cr_f ..
lemma sl_an (s f u x) : sl x (an s f u) = - an s f (sl x u) := by
  ext n v; simp only [sl_f, an_f, f_neg, ← integral_neg]; congr 1; funext y; rw [(u.an _).sw]; /-> n : ℕ;  v : Fin n → X;  y : Space  ⊢ f y * -u.f (n + 2) (cs x (cs (y, s) v)) = -(f y * u.f (n + 1 + 1) (cs x (cs (y, s) v))) -/ ring
lemma sl_ind (D : Fk → Fk) (h : ∀ x u, sl x (D u) = D (sl x u)) (k : ∀ u v, (D u).f 0 v = 0) (u) : D u = 0 := by
  ext n v
  --> n : ℕ;  v : Fin n → X  ⊢ (D u).f n v = Fk.f 0 n v
  induction n generalizing u with
  --> v : Fin 0 → X  ⊢ (D u).f 0 v = Fk.f 0 0 v
  | zero => exact k u v
  --> ih : ∀ (u : Fk) (v : Fin n → X), (D u).f n v = Fk.f 0 n v;  v : Fin (n + 1) → X
  --> ⊢ (D u).f (n + 1) v = Fk.f 0 (n + 1) v
  | succ n ih => cases v using Fin.consCases with | _ x v => rw [← sl_f, h]; /-> x : X;  v : Fin n → X  ⊢ (D ((sl x) u)).f n v = Fk.f 0 (n + 1) (Fin.cons x v) -/ exact ih _ _
lemma cr_cr (s t f g u) : cr s f (cr t g u) = - cr t g (cr s f u) :=
  eq_neg_of_add_eq_zero_left <| sl_ind (fun u => cr s f (cr t g u) + cr t g (cr s f u))
    (by intro x u; simp only [map_add, sl_cr, map_sub, map_smul]; module) (by simp [cr_f0]) u
lemma an_cr (s t f g u) : an s f (cr t g u) = (if s = t then Sf f g else 0) • u - cr t g (an s f u) :=
  sub_eq_zero.1 <| sl_ind (fun u => an s f (cr t g u) - ((if s = t then Sf f g else 0) • u - cr t g (an s f u)))
    (by intro x u; simp only [map_neg, sl_an, sl_cr, map_sub, map_smul]; /-> x : X  ⊢ -(sp t g x • ((an s) f) u - ((an s) f) (((cr t) g) ((sl x) u))) - ((if s = t then (Sf f) g else 0) • (sl x) u - (sp t g x • ((an s) f) u - -((cr t) g) (((an s) f) ((sl x) u)))) = ((an s) f) (((cr t) g) ((sl x) u)) - ((if s = t then (Sf f) g else 0) • (sl x) u - ((cr t) g) (((an s) f) ((sl x) u))) -/ module)
    (by intro u v; simp only [f_sub, f_smul, an_f, cr_f, cr_f0, sp]; split_ifs <;> simp [Sf_def, ← mul_assoc, integral_mul_const]) u
def ipn (n : ℕ) (u w : Fk) : ℝ := ∫ v, u.f n v * w.f n v
lemma ip_int (n) (u w : Fk) : Integrable fun v => u.f n v * w.f n v := ((u.nice n).mul (w.nice n)).int
lemma ip_sm (u w : Fk) : Summable fun n => ipn n u w / n.factorial := …  -- left out, as it's much like another proof
def ip : Fk →ₗ[ℝ] Fk →ₗ[ℝ] ℝ := LinearMap.mk₂ ℝ (fun u w => ∑' n, ipn n u w / n.factorial)
  (by intros; rw [← (ip_sm _ _).tsum_add (ip_sm _ _)]; /-> m₁✝ m₂✝ n✝ : Fk  ⊢ ∑' (n : ℕ), ipn n (m₁✝ + m₂✝) n✝ / ↑n.factorial = ∑' (b : ℕ), (ipn b m₁✝ n✝ / ↑b.factorial + ipn b m₂✝ n✝ / ↑b.factorial) -/ simp [ipn, add_mul, integral_add (ip_int _ _ _) (ip_int _ _ _), add_div])
  (by intros; /-> c✝ : ℝ;  m✝ n✝ : Fk  ⊢ ∑' (n : ℕ), ipn n (c✝ • m✝) n✝ / ↑n.factorial = c✝ • ∑' (n : ℕ), ipn n m✝ n✝ / ↑n.factorial -/ simp [ipn, mul_assoc, integral_const_mul, mul_div_assoc, tsum_mul_left])
  (by intros; rw [← (ip_sm _ _).tsum_add (ip_sm _ _)]; /-> m✝ n₁✝ n₂✝ : Fk  ⊢ ∑' (n : ℕ), ipn n m✝ (n₁✝ + n₂✝) / ↑n.factorial = ∑' (b : ℕ), (ipn b m✝ n₁✝ / ↑b.factorial + ipn b m✝ n₂✝ / ↑b.factorial) -/ simp [ipn, mul_add, integral_add (ip_int _ _ _) (ip_int _ _ _), add_div])
  (by intro c _ _; /-> c : ℝ;  m✝ n✝ : Fk  ⊢ ∑' (n : ℕ), ipn n m✝ (c • n✝) / ↑n.factorial = c • ∑' (n : ℕ), ipn n m✝ n✝ / ↑n.factorial -/ simp [ipn, mul_left_comm _ c, integral_const_mul, mul_div_assoc, tsum_mul_left])
lemma ip_def (u w) : ip u w = ∑' n, ipn n u w / n.factorial := rfl
lemma ip_comm (u w) : ip u w = ip w u := by simp [ip_def, ipn, mul_comm]
lemma ip_nn (u) : 0 ≤ ip u u := tsum_nonneg fun n => div_nonneg (integral_nonneg fun _ => mul_self_nonneg _) (by positivity)
lemma ipn_step (s f u w n) : ipn (n+1) (cr s f u) w = ipn n u (an s f w) - ∫ x, ipn n (cr s f (sl x u)) (sl x w) := by
  have h1 := ((sp_nice s f (u.nice n) 0).mul (w.nice (n+1))).int
  --> h1 : Integrable (fun v => sp s f (v 0) * u.f n (v ∘ Fin.succAbove 0) * w.f (n + 1) v) volume
  have h2 := ip_int (n+1) (cr s f u) w
  --> h2 : Integrable (fun v => (((cr s) f) u).f (n + 1) v * w.f (n + 1) v) volume
  have e (x) (v : Fin n → X) : cs x v ∘ Fin.succAbove 0 = v := by funext i; /-> i : Fin n  ⊢ (cs x v ∘ Fin.succAbove 0) i = v i -/ simp
  have h3 := peel (h1.sub h2)
  --> h3 : ∫ (v : Fin (n + 1) → X), ((fun v => sp s f (v 0) * u.f n (v ∘ Fin.succAbove 0) * w.f (n + 1) v) - fun v => (((cr s) f) u).f (n + 1) v * w.f (n + 1) v) v = ∫ (x : X) (v : Fin n → X), ((fun v => sp s f (v 0) * u.f n (v ∘ Fin.succAbove 0) * w.f (n + 1) v) - fun v => (((cr s) f) u).f (n + 1) v * w.f (n + 1) v) (cs x v)
  simp only [Pi.sub_apply] at h3
  --> h3 : ∫ (v : Fin (n + 1) → X), … - … = ∫ (x : X) (v : Fin n → X), sp s f (cs x v 0) * u.f n (cs x v ∘ Fin.succAbove 0) * w.f (n + 1) (cs x v) - (((cr s) f) u).f (n + 1) (cs x v) * w.f (n + 1) (cs x v)
  rw [integral_sub h1 h2, peel' h1] at h3
  --> h3 : (∫ (v : Fin n → X) (x : X), …) - ∫ (a : Fin (n + 1) → X), (((cr s) f) u).f (n + 1) a * w.f (n + 1) a = ∫ (x : X) (v : Fin n → X), sp s f (cs x v 0) * u.f n (cs x v ∘ Fin.succAbove 0) * w.f (n + 1) (cs x v) - …
  simp only [e, cr_f, Fin.cons_zero, sub_mul, sub_sub_cancel] at h3
  --> h3 : (∫ (v : Fin n → X) (x : X), sp s f x * u.f n v * w.f (n + 1) (cs x v)) - … = ∫ (x : X) (v : Fin n → X), (((cr s) f) ((sl x) u)).f n v * w.f (n + 1) (cs x v)
  simp only [ipn, sl_f]; rw [← h3]
  --> ⊢ ∫ (v : Fin (n + 1) → X), (((cr s) f) u).f (n + 1) v * w.f (n + 1) v = (∫ (v : Fin n → X), u.f n v * (((an s) f) w).f n v) - ((∫ (v : Fin n → X) (x : X), sp s f x * u.f n v * w.f (n + 1) (cs x v)) - ∫ (a : Fin (n + 1) → X), (((cr s) f) u).f (n + 1) a * w.f (n + 1) a)
  suffices ∫ v, ∫ x, sp s f x * u.f n v * w.f (n+1) (cs x v) = ∫ v, u.f n v * (an s f w).f n v by linarith
  refine integral_congr_ae ((int_cs.1 h1).prod_left_ae.mono fun v hv => ?_)
  --> v : Fin n → X
  --> hv : Integrable (fun x => sp s f (cs (x, v).1 (x, v).2 0) * u.f n (cs (x, v).1 (x, v).2 ∘ Fin.succAbove 0) * w.f (n + 1) (cs (x, v).1 (x, v).2)) volume
  --> ⊢ (fun v => ∫ (x : X), …) v = (fun v => u.f n v * (((an s) f) w).f n v) v
  simp only [e, Fin.cons_zero] at hv ⊢
  --> hv : Integrable (fun x => sp s f x * u.f n v * w.f (n + 1) (cs x v)) volume
  --> ⊢ ∫ (x : X), sp s f x * u.f n v * w.f (n + 1) (cs x v) = u.f n v * (((an s) f) w).f n v
  rw [intX hv, an_f, ← integral_const_mul]
  --> ⊢ ∑ s_1, ∫ (x : Space), sp s f (x, s_1) * u.f n v * w.f (n + 1) (cs (x, s_1) v) = ∫ (a : Space), u.f n v * (f a * w.f (n + 1) (cs (a, s) v))
  cases s <;> simp [sp] <;> congr 1 <;> funext x <;> ring
lemma ipn_cr (s f n) : ∀ u w, ipn (n+1) (cr s f u) w = (n+1) * ipn n u (an s f w) := by
  induction n with
  --> ⊢ ∀ (u w : Fk), ipn (0 + 1) (((cr s) f) u) w = (↑0 + 1) * ipn 0 u (((an s) f) w)
  | zero => intro u w; rw [ipn_step]; /-> u w : Fk  ⊢ ipn 0 u (((an s) f) w) - ∫ (x : X), ipn 0 (((cr s) f) ((sl x) u)) ((sl x) w) = (↑0 + 1) * ipn 0 u (((an s) f) w) -/ simp [ipn, cr_f0]
  | succ n ih =>
    --> ih : ∀ (u w : Fk), ipn (n + 1) (((cr s) f) u) w = (↑n + 1) * ipn n u (((an s) f) w)
    --> ⊢ ∀ (u w : Fk), ipn (n + 1 + 1) (((cr s) f) u) w = (↑(n + 1) + 1) * ipn (n + 1) u (((an s) f) w)
    intro u w; rw [ipn_step]; simp only [ih, integral_const_mul]
    --> u w : Fk
    --> ⊢ ipn (n + 1) u (((an s) f) w) - (↑n + 1) * ∫ (a : X), ipn n ((sl a) u) (((an s) f) ((sl a) w)) = …
    have : ipn (n+1) u (an s f w) = - ∫ x, ipn n (sl x u) (an s f (sl x w)) := by
      rw [ipn, peel (ip_int _ _ _)]; /-> ⊢ ∫ (x : X) (v : Fin n → X), u.f (n + 1) (cs x v) * (((an s) f) w).f (n + 1) (cs x v) = … -/ simp only [← sl_f, sl_an, f_neg, mul_neg, integral_neg, ipn]
    rw [this]; push_cast; /-> ⊢ (-∫ (x : X), ipn n ((sl x) u) (((an s) f) ((sl x) w))) - (↑n + 1) * ∫ (x : X), ipn n ((sl x) u) (((an s) f) ((sl x) w)) = (↑n + 1 + 1) * -∫ (x : X), ipn n ((sl x) u) (((an s) f) ((sl x) w)) -/ ring
lemma ip_cr (s f u w) : ip (cr s f u) w = ip u (an s f w) := by
  rw [ip_def, (ip_sm _ _).tsum_eq_zero_add, ip_def, show ipn 0 (cr s f u) w = 0 by simp [ipn, cr_f0], zero_div, zero_add]
  --> ⊢ ∑' (b : ℕ), ipn (b + 1) (((cr s) f) u) w / ↑(b + 1).factorial = ∑' (n : ℕ), ipn n u (((an s) f) w) / ↑n.factorial
  congr 1; funext n; rw [ipn_cr, Nat.factorial_succ]; push_cast; /-> n : ℕ  ⊢ (↑n + 1) * ipn n u (((an s) f) w) / ((↑n + 1) * ↑n.factorial) = ipn n u (((an s) f) w) / ↑n.factorial -/ field_simp
lemma ip_cr' (s f u w) : ip w (cr s f u) = ip (an s f w) u := by rw [ip_comm, ip_cr, ip_comm]
def Sec (n : ℕ) (u : Fk) : Prop := ∀ m ≠ n, ∀ v, u.f m v = 0
lemma Sec.ip {n u} (h : Sec n u) (w) : ip u w = (∫ v, u.f n v * w.f n v) / n.factorial := by
  rw [ip_def, tsum_eq_single n]; /-> ⊢ ipn n u w / ↑n.factorial = (∫ (v : Fin n → X), u.f n v * w.f n v) / ↑n.factorial -/ rfl
  --> ⊢ ∀ (b' : ℕ), b' ≠ n → ipn b' u w / ↑b'.factorial = 0
  intro m hm; /-> m : ℕ;  hm : m ≠ n  ⊢ ipn m u w / ↑m.factorial = 0 -/ simp [ipn, h m hm]
lemma Sec.an {n u} (h : Sec (n+1) u) (s f) : Sec n (an s f u) := fun m hm v => by simp [an_f, h (m+1) (by omega)]
def single {n} (u : (Fin n → X) → ℝ) (a : Nice u) (b : An u) : Fk :=
  Fk.mk (Function.update (0 : Raw) n u)
    (fun m => by by_cases h : m = n; (subst h; simpa using a); rw [Function.update_of_ne h]; /-> h : ¬m = n  ⊢ Nice (0 m) -/ exact Nice.zero)
    (fun m => by by_cases h : m = n; (subst h; simpa using b); /-> h : ¬m = n  ⊢ An (Function.update 0 n u m) -/ simp [h, An])
    ⟨n+1, fun m h v => by simp [show m ≠ n by omega]⟩
lemma single_f {n} (u : (Fin n → X) → ℝ) (a b) : (single u a b).f n = u := by simp [single]
lemma single_sec {n} (u : (Fin n → X) → ℝ) (a b) : Sec n (single u a b) := fun m h v => by simp [single, h]
def vac : Fk := single (n := 0) (fun _ => 1) ⟨measurable_const, 1, by simp [en]⟩ (fun p v => by rw [Subsingleton.elim p 1]; /-> ⊢ (fun x => 1) (v ∘ ⇑1) = sg 1 * (fun x => 1) v -/ simp [sg])
lemma vac_sec : Sec 0 vac := single_sec _ _ _
lemma ip_vac (u v) : ip vac u = u.f 0 v := by
  rw [vac_sec.ip, vac, single_f]
  --> ⊢ (∫ (v : Fin 0 → X), 1 * u.f 0 v) / ↑(Nat.factorial 0) = u.f 0 v
  simp [fun w : Fin 0 → X => Subsingleton.elim w v, volume_pi, Measure.real]
lemma an_an (s t f g u) : an s f (an t g u) = - an t g (an s f u) :=
  eq_neg_of_add_eq_zero_left <| sl_ind (fun u => an s f (an t g u) + an t g (an s f u))
    (by simp [sl_an]) (by intro u v; rw [← ip_vac]; simp only [map_add, ← ip_cr]; rw [cr_cr]; simp) u
def rho (f : V) (u : Fk) : Fk := Fk.mk (fun n v => (∑ i, f (v i).1) * u.f n v)
  (fun n => by
    --> ⊢ Nice fun v => (∑ i, f (v i).1) * u.f n v
    simp only [sum_mul]
    --> ⊢ Nice fun v => ∑ i, f (v i).1 * u.f n v
    exact Nice.sum _ fun i => (u.nice n).bmul (f.continuous.measurable.comp (measurable_pi_apply i).fst) _ fun v => f.norm_le_seminorm ℝ _)
  (fun n p v => by dsimp only; rw [u.an]; simp only [Function.comp]; rw [Equiv.sum_comp p fun i => f (v i).1]; /-> ⊢ (∑ i, f (v i).1) * (sg p * u.f n v) = sg p * ((∑ i, f (v i).1) * u.f n v) -/ ring)
  (u.fin.imp fun N h n hn v => by simp [h n hn])
lemma ip_rho (f u w) : ip (rho f u) w = ip u (rho f w) := by
  simp only [ip_def, ipn, rho, Fk.f_mk]; congr! 5; /-> x✝¹ : ℕ;  x✝ : Fin x✝¹ → X  ⊢ (∑ i, f (x✝ i).1) * u.f x✝¹ x✝ * w.f x✝¹ x✝ = u.f x✝¹ x✝ * ((∑ i, f (x✝ i).1) * w.f x✝¹ x✝) -/ ring
lemma an_rho (s f g u) : an s g (rho f u) = rho f (an s g u) + an s (ml f g) u := by
  ext n v
  --> n : ℕ;  v : Fin n → X
  --> ⊢ (((an s) g) (rho f u)).f n v = (rho f (((an s) g) u) + ((an s) ((ml f) g)) u).f n v
  simp only [f_add, an_f, rho, Fk.f_mk, Fin.sum_univ_succ, Fin.cons_zero, Fin.cons_succ]
  --> ⊢ ∫ (x : Space), g x * ((f x + ∑ x, f (v x).1) * u.f (n + 1) (cs (x, s) v)) = ((∑ x, f (v x).1) * ∫ (x : Space), g x * u.f (n + 1) (cs (x, s) v)) + ∫ (x : Space), ((ml f) g) x * u.f (n + 1) (cs (x, s) v)
  rw [← integral_const_mul, ← integral_add (((u.nice _).int1 _ _ _).const_mul _) ((u.nice _).int1 _ _ _)]
  --> ⊢ … = ∫ (a : Space), (∑ x, f (v x).1) * (g a * u.f (n + 1) (cs (a, s) v)) + ((ml f) g) a * u.f (n + 1) (cs (a, s) v)
  congr 1; funext x; rw [ml_apply]; /-> x : Space  ⊢ … = (∑ x, f (v x).1) * (g x * u.f (n + 1) (cs (x, s) v)) + f x * g x * u.f (n + 1) (cs (x, s) v) -/ ring
end BH
end
noncomputable section
namespace BH
open MeasureTheory Finset Real
lemma gdecay (a : ℝ) (ha : 0 < a) (k n : ℕ) : ∃ C, ∀ x : Space, ‖x‖^k * ‖iteratedFDeriv ℝ n (fun x : Space => exp (-a*‖x‖^2)) x‖ ≤ C := …  -- left out, as it's much like another proof
structure Gau where
  a : ℝ
  P : Space
def Gau.e (g : Gau) (x : Space) : ℝ := exp (-g.a*‖x-g.P‖^2)
def Gau.v (g : Gau) : V := if h : 0 < g.a then SchwartzMap.compSubConstCLM ℝ g.P
  ⟨fun x => exp (-g.a*‖x‖^2), (contDiff_const.mul (contDiff_norm_sq ℝ)).exp, gdecay g.a h⟩ else 0
lemma Gau.ap {g : Gau} (h : 0 < g.a) (x) : g.v x = g.e x := by rw [Gau.v, dif_pos h]; /-> ⊢ ((SchwartzMap.compSubConstCLM ℝ g.P) { toFun := fun x => rexp (-g.a * ‖x‖ ^ 2), smooth' := ⋯, decay' := ⋯ }) x = g.e x -/ rfl
lemma Gau.pos (g : Gau) (x) : 0 < g.e x := exp_pos _
@[fun_prop] lemma Gau.cont (g : Gau) : Continuous g.e := by unfold Gau.e; /-> ⊢ Continuous fun x => rexp (-g.a * ‖x - g.P‖ ^ 2) -/ fun_prop
lemma Gau.int {g : Gau} (h : 0 < g.a) : Integrable g.e := g.v.integrable.congr (.of_forall (Gau.ap h))
lemma nsq (x : Space) : ‖x‖^2 = x 0^2 + x 1^2 + x 2^2 := by simp [EuclideanSpace.norm_sq_eq, Fin.sum_univ_three]
def p32 (x : ℝ) : ℝ := x * √x
lemma p32_mul {x : ℝ} (h : 0 ≤ x) (y) : p32 x * p32 y = p32 (x*y) := by simp only [p32, sqrt_mul h]; ring
def gm (g h : Gau) : Gau := ⟨g.a+h.a, (g.a+h.a)⁻¹ • (g.a • g.P + h.a • h.P)⟩
def mu (g h : Gau) : ℝ := g.a*h.a/(g.a+h.a)
def dd (g h : Gau) : ℝ := ‖g.P-h.P‖^2
def gk (g h : Gau) : ℝ := exp (-mu g h * dd g h)
def Gau.q (g : Gau) : ℝ := p32 (π/g.a)
def gs (g h : Gau) : ℝ := gk g h * (gm g h).q
def Fb (x : ℝ) : ℝ := ∫ t in (0:ℝ)..1, exp (-x*t^2)
def gker (m d c : ℝ) : ℝ := p32 (m/(m+c)) * exp (-c*(m/(m+c))*d)
def cker (m d : ℝ) : ℝ := 2/√π * √m * Fb (m*d)
section
variable {g h : Gau} (hg : 0 < g.a) (hh : 0 < h.a)
include hg
lemma Gau.integral : ∫ x, g.e x = g.q := by
  unfold Gau.e
  --> ⊢ ∫ (x : Space), rexp (-g.a * ‖x - g.P‖ ^ 2) = g.q
  rw [integral_sub_right_eq_self (fun x : Space => exp (-g.a*‖x‖^2)), GaussianFourier.integral_rexp_neg_mul_sq_norm hg, Gau.q, p32, sqrt_eq_rpow, ← rpow_one_add' (by positivity) (by norm_num)]
  --> ⊢ (π / g.a) ^ (↑(Module.finrank ℝ Space) / 2) = (π / g.a) ^ (1 + 1 / 2)
  norm_num
lemma gmul (hh : 0 ≤ h.a) (x) : g.e x * h.e x = gk g h * (gm g h).e x := by
  simp only [Gau.e, gk, ← exp_add, gm, mu, dd, nsq]; congr 1
  simp only [PiLp.sub_apply, PiLp.smul_apply, PiLp.add_apply, smul_eq_mul]; field_simp; ring
lemma gint2 (hh : 0 ≤ h.a) : ∫ x, g.e x * h.e x = gs g h := by
  simp only [gmul hg hh, integral_const_mul]; rw [Gau.integral (g := gm g h) (add_pos_of_pos_of_nonneg hg hh)]; /-> ⊢ gk g h * (gm g h).q = gs g h -/ rfl
lemma gpot {c : ℝ} (hc : 0 ≤ c) (R : Space) : ∫ x, g.e x * exp (-c*‖x-R‖^2) = g.q * gker g.a (‖g.P-R‖^2) c := by
  refine (gint2 (h := ⟨c,R⟩) hg hc).trans ?_
  --> ⊢ gs g { a := c, P := R } = g.q * gker g.a (‖g.P - R‖ ^ 2) c
  simp only [gs, gk, gm, mu, dd, Gau.q, gker]
  --> ⊢ rexp (-(g.a * c / (g.a + c)) * ‖g.P - R‖ ^ 2) * p32 (π / (g.a + c)) = p32 (π / g.a) * (p32 (g.a / (g.a + c)) * rexp (-c * (g.a / (g.a + c)) * ‖g.P - R‖ ^ 2))
  rw [← mul_assoc, p32_mul (by positivity), mul_comm]; /-> ⊢ p32 (π / (g.a + c)) * … = p32 (π / g.a * (g.a / (g.a + c))) * … -/ congr 2 <;> field_simp
include hh
lemma gm_pos : 0 < (gm g h).a := add_pos hg hh
lemma mu_pos : 0 < mu g h := by unfold mu; /-> ⊢ 0 < g.a * h.a / (g.a + h.a) -/ positivity
lemma ml_g : ml g.v h.v = gk g h • (gm g h).v := by
  ext x; /-> x : Space  ⊢ ((ml g.v) h.v) x = (gk g h • (gm g h).v) x -/ simp [Gau.ap hg, Gau.ap hh, Gau.ap (gm_pos hg hh), gmul hg hh.le]
lemma Sf_g : Sf g.v h.v = gs g h := by simp only [Sf_def, Gau.ap hg, Gau.ap hh, gint2 hg hh.le]
lemma gpot2 {c : ℝ} (hc : 0 ≤ c) : ∫ z : Space × Space, g.e z.1 * h.e z.2 * exp (-c*‖z.1-z.2‖^2) = g.q * h.q * gker (mu g h) (dd g h) c := by
  rw [Measure.volume_eq_prod, integral_prod]
  --> ⊢ ∫ (x : Space) (y : Space), g.e (x, y).1 * h.e (x, y).2 * rexp (-c * ‖(x, y).1 - (x, y).2‖ ^ 2) = …
  · have (x : Space) : ∫ y, g.e x * h.e y * exp (-c*‖x-y‖^2) = h.q * p32 (h.a/(h.a+c)) * (g.e x * exp (-(c*(h.a/(h.a+c)))*‖x-h.P‖^2)) := by
      simp only [mul_assoc (g.e x), integral_const_mul, norm_sub_rev x]; rw [gpot hh hc, gker, neg_mul c]; /-> ⊢ g.e x * (h.q * (p32 (h.a / (h.a + c)) * rexp (-(c * (h.a / (h.a + c))) * ‖h.P - x‖ ^ 2))) = h.q * p32 (h.a / (h.a + c)) * (g.e x * rexp (-(c * (h.a / (h.a + c))) * ‖h.P - x‖ ^ 2)) -/ ring
    simp only [this]; rw [integral_const_mul, gpot hg (by positivity)]
    --> ⊢ h.q * p32 (h.a / (h.a + c)) * (g.q * gker g.a (‖g.P - h.P‖ ^ 2) (c * (h.a / (h.a + c)))) = …
    have e : p32 (h.a/(h.a+c)) * gker g.a (‖g.P-h.P‖^2) (c*(h.a/(h.a+c))) = gker (mu g h) (dd g h) c := by
      simp only [gker, mu, dd]; rw [← mul_assoc, p32_mul (by positivity)]; /-> ⊢ p32 (h.a / (h.a + c) * (g.a / (g.a + c * (h.a / (h.a + c))))) * rexp (-(c * (h.a / (h.a + c))) * (g.a / (g.a + c * (h.a / (h.a + c)))) * ‖g.P - h.P‖ ^ 2) = p32 (g.a * h.a / (g.a + h.a) / (g.a * h.a / (g.a + h.a) + c)) * rexp (-c * (g.a * h.a / (g.a + h.a) / (g.a * h.a / (g.a + h.a) + c)) * ‖g.P - h.P‖ ^ 2) -/ congr 2 <;> field_simp <;> ring
    rw [← e]; /-> ⊢ … = g.q * h.q * (p32 (h.a / (h.a + c)) * gker g.a (‖g.P - h.P‖ ^ 2) (c * (h.a / (h.a + c)))) -/ ring
  --> ⊢ Integrable (fun z => g.e z.1 * h.e z.2 * rexp (-c * ‖z.1 - z.2‖ ^ 2)) (volume.prod volume)
  · exact ((Gau.int hg).mul_prod (Gau.int hh)).mul_bdd (c := 1) (by fun_prop) (.of_forall fun z => by simp; /-> z : Space × Space  ⊢ 0 ≤ c * ‖z.1 - z.2‖ ^ 2 -/ positivity)
end
lemma ker_int {m : ℝ} (hm : 0 < m) (d : ℝ) : ∫ t in Set.Ioi (0:ℝ), gker m d (t^2) = √m * Fb (m*d) := by
  let F := fun s => ∫ t in (0:ℝ)..s, exp (-(m*d)*t^2)
  have hF (s) : HasDerivAt F (exp (-(m*d)*s^2)) s := (Continuous.integral_hasStrictDerivAt (f := fun t => exp (-(m*d)*t^2)) (by fun_prop) 0 s).hasDerivAt
  rw [integral_Ioi_of_hasDerivAt_of_nonneg' (g := fun t => √m * F (t/√(m+t^2))) (l := √m * F 1)]
  --> ⊢ √m * F 1 - √m * F (0 / √(m + 0 ^ 2)) = √m * Fb (m * d)
  · simp [F, Fb]
  --> ⊢ ∀ x ∈ Set.Ici 0, HasDerivAt (fun t => √m * F (t / √(m + t ^ 2))) (gker m d (x ^ 2)) x
  · intro t _
    --> t : ℝ;  a✝ : t ∈ Set.Ici 0  ⊢ HasDerivAt (fun t => √m * F (t / √(m + t ^ 2))) (gker m d (t ^ 2)) t
    have p : 0 < m+t^2 := by positivity
    have q := sqrt_pos.2 p
    --> q : 0 < √(m + t ^ 2)
    have h1 := (hasDerivAt_id' t).fun_div (((hasDerivAt_pow 2 t).const_add m).sqrt p.ne') q.ne'
    --> h1 : HasDerivAt (fun y => y / √(m + y ^ 2)) ((1 * √(m + t ^ 2) - t * (↑2 * t ^ (2 - 1) / (2 * √(m + t ^ 2)))) / √(m + t ^ 2) ^ 2) t
    refine (((hF _).comp t h1).const_mul √m).congr_deriv ?_
    --> ⊢ √m * (rexp (-(m * d) * (t / √(m + t ^ 2)) ^ 2) * ((1 * √(m + t ^ 2) - t * (↑2 * t ^ (2 - 1) / (2 * √(m + t ^ 2)))) / √(m + t ^ 2) ^ 2)) = gker m d (t ^ 2)
    rw [gker, p32, sqrt_div hm.le, div_pow, sq_sqrt p.le, show -(m*d)*(t^2/(m+t^2)) = -t^2*(m/(m+t^2))*d by ring]
    --> ⊢ √m * (rexp (-t ^ 2 * (m / (m + t ^ 2)) * d) * (… / (m + t ^ 2))) = m / (m + t ^ 2) * (√m / √(m + t ^ 2)) * rexp (-t ^ 2 * (m / (m + t ^ 2)) * d)
    generalize exp _ = E
    --> E : ℝ  ⊢ √m * (E * …) = … * E
    field_simp; rw [sq_sqrt p.le]; norm_num; ring_nf; try simp
  --> ⊢ ∀ x ∈ Set.Ioi 0, 0 ≤ gker m d (x ^ 2)
  · intro t _; unfold gker p32; /-> t : ℝ;  a✝ : t ∈ Set.Ioi 0  ⊢ 0 ≤ m / (m + t ^ 2) * √(m / (m + t ^ 2)) * rexp (-t ^ 2 * (m / (m + t ^ 2)) * d) -/ positivity
  --> ⊢ Filter.Tendsto (fun t => √m * F (t / √(m + t ^ 2))) Filter.atTop (nhds (√m * F 1))
  · refine ((hF 1).continuousAt.tendsto.comp ?_).const_mul _
    --> ⊢ Filter.Tendsto (fun t => t / √(m + t ^ 2)) Filter.atTop (nhds 1)
    have : Filter.Tendsto (fun t : ℝ => √(1 - m/(m+t^2))) .atTop (nhds √(1-0)) :=
      ((tendsto_const_nhds.div_atTop (Filter.tendsto_atTop_add_const_left _ _ (Filter.tendsto_pow_atTop two_ne_zero))).const_sub 1).sqrt
    rw [sub_zero, sqrt_one] at this
    --> this : Filter.Tendsto (fun t => √(1 - m / (m + t ^ 2))) Filter.atTop (nhds 1)
    refine this.congr' ((Filter.eventually_ge_atTop 0).mono fun t ht => ?_)
    --> t : ℝ;  ht : 0 ≤ t  ⊢ √(1 - m / (m + t ^ 2)) = (fun t => t / √(m + t ^ 2)) t
    dsimp only
    --> ⊢ √(1 - m / (m + t ^ 2)) = t / √(m + t ^ 2)
    rw [show 1 - m/(m+t^2) = t^2/(m+t^2) by field_simp; ring, sqrt_div (sq_nonneg t), sqrt_sq ht]
lemma Fb_pos (x) : 0 < Fb x := intervalIntegral.intervalIntegral_pos_of_pos (Continuous.intervalIntegrable (by fun_prop) _ _) (fun _ => exp_pos _) one_pos
lemma coul_gen {α} [MeasureSpace α] [SFinite (volume : Measure α)] (w r : α → ℝ) (mw : Measurable w) (mr : Measurable r) (hw : ∀ x, 0 ≤ w x) (hr : ∀ x, 0 ≤ r x)
    {q m d : ℝ} (hq : 0 < q) (hm : 0 < m) (h : ∀ c ≥ 0, ∫ x, w x * exp (-c * r x^2) = q * gker m d c) : ∫ x, w x * (1 / r x) = q * cker m d := by
  have e : ∫ t in Set.Ioi (0:ℝ), ∫ x, w x * exp (-t^2 * r x^2) = q * (√m * Fb (m*d)) := by
    simp only [h _ (sq_nonneg _), integral_const_mul, ker_int hm]
  have := Fb_pos (m*d)
  --> this : 0 < Fb (m * d)
  have e' := e
  --> e' : ∫ (t : ℝ) in Set.Ioi 0, ∫ (x : α), w x * rexp (-t ^ 2 * r x ^ 2) = q * (√m * Fb (m * d))
  rw [integral_integral_swap] at e
  --> e : ∫ (y : α), ∫ (x : ℝ) in Set.Ioi 0, w y * rexp (-x ^ 2 * r y ^ 2) = q * (√m * Fb (m * d))
  · have k (x) : ∫ t in Set.Ioi (0:ℝ), w x * exp (-t^2 * r x^2) = √π/2 * (w x * (1 / r x)) := by
      simp only [show ∀ t : ℝ, -t^2 * r x^2 = -r x^2 * t^2 from fun t => by ring]
      --> ⊢ ∫ (t : ℝ) in Set.Ioi 0, w x * rexp (-r x ^ 2 * t ^ 2) = √π / 2 * (w x * (1 / r x))
      rw [integral_const_mul, integral_gaussian_Ioi, sqrt_div pi_pos.le, sqrt_sq (hr x)]; /-> ⊢ w x * (√π / r x / 2) = √π / 2 * (w x * (1 / r x)) -/ ring
    simp only [k] at e; rw [integral_const_mul] at e
    --> e : √π / 2 * ∫ (a : α), w a * (1 / r a) = q * (√m * Fb (m * d))
    apply mul_left_cancel₀ (a := √π/2) (by positivity); rw [e, cker]; /-> ⊢ q * (√m * Fb (m * d)) = √π / 2 * (q * (2 / √π * √m * Fb (m * d))) -/ field_simp
  --> ⊢ Integrable (Function.uncurry fun t x => w x * rexp (-t ^ 2 * r x ^ 2)) ((volume.restrict (Set.Ioi 0)).prod volume)
  · refine (integrable_prod_iff (Measurable.aestronglyMeasurable (by unfold Function.uncurry; fun_prop))).2 ⟨.of_forall fun t => .of_integral_ne_zero ?_, .of_integral_ne_zero ?_⟩
    --> t : ℝ  ⊢ ∫ (a : α), Function.uncurry (fun t x => w x * rexp (-t ^ 2 * r x ^ 2)) (t, a) ≠ 0
    · simp only [Function.uncurry, h _ (sq_nonneg _), gker, p32]; /-> ⊢ q * (m / (m + t ^ 2) * √(m / (m + t ^ 2)) * rexp (-t ^ 2 * (m / (m + t ^ 2)) * d)) ≠ 0 -/ positivity
    --> ⊢ ∫ (a : ℝ) in Set.Ioi 0, ∫ (y : α), ‖Function.uncurry (fun t x => w x * rexp (-t ^ 2 * r x ^ 2)) (a, y)‖ ≠ 0
    · simp only [Function.uncurry, Real.norm_of_nonneg (mul_nonneg (hw _) (exp_pos _).le), e']; /-> ⊢ q * (√m * Fb (m * d)) ≠ 0 -/ positivity
lemma Gau.qpos {g : Gau} (hg : 0 < g.a) : 0 < g.q := by unfold Gau.q p32; /-> ⊢ 0 < π / g.a * √(π / g.a) -/ positivity
lemma coul1 {g : Gau} (hg : 0 < g.a) (R : Space) : ∫ x, g.e x * (1/‖x-R‖) = g.q * cker g.a (‖g.P-R‖^2) :=
  coul_gen _ _ g.cont.measurable (by fun_prop) (fun _ => (g.pos _).le) (fun _ => norm_nonneg _) (Gau.qpos hg) hg fun c hc => gpot hg hc R
lemma coul2 {g h : Gau} (hg : 0 < g.a) (hh : 0 < h.a) : ∫ z : Space × Space, g.e z.1 * h.e z.2 * (1/‖z.1-z.2‖) = g.q * h.q * cker (mu g h) (dd g h) :=
  coul_gen _ _ (Continuous.measurable (by fun_prop)) (by fun_prop) (fun _ => (mul_pos (g.pos _) (h.pos _)).le) (fun _ => norm_nonneg _) (mul_pos (Gau.qpos hg) (Gau.qpos hh)) (mu_pos hg hh) fun c hc => gpot2 hg hh hc

def ek (k : Fin 3) : Space := EuclideanSpace.single k 1
def dk (k : Fin 3) : V →ₗ[ℝ] V := (LineDeriv.lineDerivOpCLM ℝ V (ek k)).toLinearMap
lemma dk_ap (k) (f : V) (x) : dk k f x = fderiv ℝ f x (ek k) := rfl
def Kf : V →ₗ[ℝ] V →ₗ[ℝ] ℝ := ∑ k, Sf.compl₁₂ (dk k) (dk k)
lemma Kf_def (f g) : Kf f g = ∑ k, Sf (dk k f) (dk k g) := by simp [Kf]
lemma Kf_comm (f g) : Kf f g = Kf g f := by simp only [Kf_def, Sf_comm]
lemma Kf_nn (f) : 0 ≤ Kf f f := by rw [Kf_def]; exact sum_nonneg fun _ _ => Sf_nn _
def In : V →ₗ[ℝ] ℝ := (SchwartzMap.integralCLM ℝ (volume : Measure Space) : V →L[ℝ] ℝ).toLinearMap
lemma In_def (f : V) : In f = ∫ x, f x := by simp [In]
lemma Sf_In (f g) : Sf f g = In (ml f g) := by rw [In_def]; /-> ⊢ (Sf f) g = ∫ (x : Space), ((ml f) g) x -/ rfl
lemma hasF_sq (R x : Space) : HasFDerivAt (fun x : Space => ‖x-R‖^2) (2 • innerSL ℝ (x-R)) x := by
  simpa using ((hasFDerivAt_id x).sub_const R).norm_sq
lemma dk_g {g : Gau} (hg : 0 < g.a) (k x) : dk k g.v x = -2*g.a*(x k - g.P k) * g.e x := by
  rw [dk_ap, show ⇑g.v = fun x => exp (-g.a*‖x-g.P‖^2) from funext (Gau.ap hg), ((hasF_sq g.P x).const_mul _).exp.fderiv]
  --> ⊢ (rexp (-g.a * ‖x - g.P‖ ^ 2) • -g.a • 2 • (innerSL ℝ) (x - g.P)) (ek k) = …
  simp [ek, Gau.e, EuclideanSpace.inner_single_right]; /-> ⊢ rexp (-(g.a * ‖x - g.P‖ ^ 2)) * (g.a * (2 * (x.ofLp k - g.P.ofLp k))) = 2 * g.a * (x.ofLp k - g.P.ofLp k) * rexp (-(g.a * ‖x - g.P‖ ^ 2)) -/ ring
lemma hasF_k (k : Fin 3) (x : Space) : HasFDerivAt (fun x : Space => x k) (EuclideanSpace.proj k : Space →L[ℝ] ℝ) x := (EuclideanSpace.proj k : Space →L[ℝ] ℝ).hasFDerivAt
lemma dk2_g {g : Gau} (hg : 0 < g.a) (k x) : dk k (dk k g.v) x = (4*g.a^2*(x k - g.P k)^2 - 2*g.a) * g.e x := by
  rw [dk_ap, show ⇑(dk k g.v) = fun x => -2*g.a*(x k - g.P k) * g.v x from funext fun x => by rw [dk_g hg, Gau.ap hg],
    ((((hasF_k k x).sub_const _).const_mul _).fun_mul g.v.differentiableAt.hasFDerivAt).fderiv]
  --> ⊢ ((-2 * g.a * (x.ofLp k - g.P.ofLp k)) • fderiv ℝ (⇑g.v) x + g.v x • (-2 * g.a) • EuclideanSpace.proj k) (ek k) = …
  simp [← dk_ap, dk_g hg, Gau.ap hg]; simp [ek]; /-> ⊢ 2 * g.a * (x.ofLp k - g.P.ofLp k) * (2 * g.a * (x.ofLp k - g.P.ofLp k) * g.e x) + -(g.e x * (2 * g.a)) = … -/ ring
lemma In_dk (k f) : In (dk k f) = 0 := by
  have := integral_mul_fderiv_eq_neg_fderiv_mul_of_integrable (μ := volume) (f := fun _ : Space => (1:ℝ)) (g := f) (v := ek k)
    (by simp) (by simp only [one_mul]; exact (dk k f).integrable) (by simp only [one_mul]; exact f.integrable) (by intros; fun_prop) (by intros; exact f.differentiableAt)
  simpa [In_def, dk_ap] using this
lemma Kf_g {g h : Gau} (hg : 0 < g.a) (hh : 0 < h.a) : Kf g.v h.v = mu g h * (6 - 4 * mu g h * dd g h) * gs g h := by
  have p := gm_pos hg hh
  --> p : 0 < (gm g h).a
  have (k : Fin 3) : ml (dk k g.v) (dk k h.v) = gk g h • ((mu g h/(g.a+h.a)) • dk k (dk k (gm g h).v) + (2*mu g h*(h.a-g.a)/(g.a+h.a)*(g.P k - h.P k)) • dk k (gm g h).v + (2*mu g h - 4*mu g h^2*(g.P k - h.P k)^2) • (gm g h).v) := by
    ext x
    --> x : Space  ⊢ ((ml ((dk k) g.v)) ((dk k) h.v)) x = (gk g h • …) x
    simp only [ml_apply, SchwartzMap.smul_apply, SchwartzMap.add_apply, dk_g hg, dk_g hh, dk_g p, dk2_g p, Gau.ap p, smul_eq_mul]
    --> ⊢ -2 * g.a * (x.ofLp k - g.P.ofLp k) * g.e x * (-2 * h.a * (x.ofLp k - h.P.ofLp k) * h.e x) = gk g h * (mu g h / (g.a + h.a) * ((4 * (gm g h).a ^ 2 * (x.ofLp k - (gm g h).P.ofLp k) ^ 2 - 2 * (gm g h).a) * (gm g h).e x) + … * (g.P.ofLp k - h.P.ofLp k) * (-2 * (gm g h).a * (x.ofLp k - (gm g h).P.ofLp k) * (gm g h).e x) + … * (gm g h).e x)
    rw [mul_mul_mul_comm, gmul hg hh.le]
    --> ⊢ -2 * g.a * (x.ofLp k - g.P.ofLp k) * (-2 * h.a * (x.ofLp k - h.P.ofLp k)) * (gk g h * (gm g h).e x) = …
    generalize (gm g h).e x = E
    --> E : ℝ  ⊢ … * (gk g h * E) = gk g h * (mu g h / (g.a + h.a) * (… * E) + … * (… * E) + … * E)
    simp only [gm, mu, PiLp.smul_apply, PiLp.add_apply, smul_eq_mul]; field_simp; /-> ⊢ 2 ^ 2 * (x.ofLp k - g.P.ofLp k) * (x.ofLp k - h.P.ofLp k) * gk g h * E * (g.a + h.a) ^ 2 = gk g h * E * (4 * (x.ofLp k * (g.a + h.a) - (g.a * g.P.ofLp k + h.a * h.P.ofLp k)) ^ 2 - 2 * (g.a + h.a) + -(2 ^ 2 * (x.ofLp k * (g.a + h.a) - (g.a * g.P.ofLp k + h.a * h.P.ofLp k)) * (h.a - g.a) * (g.P.ofLp k - h.P.ofLp k)) + (2 * (g.a + h.a) - g.a * h.a * 4 * (g.P.ofLp k - h.P.ofLp k) ^ 2)) -/ ring
  simp only [Kf_def, Sf_In, this, map_add, map_smul, In_dk]
  --> ⊢ ∑ x, gk g h • ((mu g h / (g.a + h.a)) • 0 + (2 * mu g h * (h.a - g.a) / (g.a + h.a) * (g.P.ofLp x - h.P.ofLp x)) • 0 + (2 * mu g h - 4 * mu g h ^ 2 * (g.P.ofLp x - h.P.ofLp x) ^ 2) • In (gm g h).v) = …
  simp only [In_def, Gau.ap p, Gau.integral p, Fin.sum_univ_three, dd, nsq, gs, smul_eq_mul, PiLp.sub_apply]; ring
end BH
end
noncomputable section
namespace BH
open MeasureTheory Finset Real
open scoped FourierTransform
lemma sing_int {f : Space → ℝ} (hf : Integrable f) (C) (hC : ∀ x, |f x| ≤ C) (k : ℕ) (hk : k < 3) : Integrable fun x => f x / ‖x‖^k := by
  have m : AEStronglyMeasurable (fun x => f x / ‖x‖^k) volume := (hf.aemeasurable.div (by fun_prop)).aestronglyMeasurable
  rw [← integrableOn_univ, ← Set.union_compl_self (Metric.ball 0 1)]
  --> ⊢ IntegrableOn (fun x => f x / ‖x‖ ^ k) (Metric.ball 0 1 ∪ (Metric.ball 0 1)ᶜ) volume
  refine IntegrableOn.union (integrableOn_ball_of_norm_le_rpow (C := C) (α := k) (by simp) (by simpa using hk) (.of_forall fun x => ?_) m) (hf.abs.integrableOn.mono' m.restrict ?_)
  --> x : Space  ⊢ ‖f x / ‖x‖ ^ k‖ ≤ C * ‖x‖ ^ (-↑k)
  · rw [rpow_neg (norm_nonneg _), ← div_eq_mul_inv]; simp; gcongr; /-> ⊢ |f x| ≤ C -/ exact hC x
  --> ⊢ ∀ᵐ (a : Space) ∂volume.restrict (Metric.ball 0 1)ᶜ, ‖f a / ‖a‖ ^ k‖ ≤ |f a|
  · filter_upwards [ae_restrict_mem Metric.isOpen_ball.measurableSet.compl] with x hx
    --> x : Space;  hx : x ∈ (Metric.ball 0 1)ᶜ  ⊢ ‖f x / ‖x‖ ^ k‖ ≤ |f x|
    simp at hx ⊢; /-> hx : 1 ≤ ‖x‖  ⊢ |f x| / ‖x‖ ^ k ≤ |f x| -/ exact div_le_self (abs_nonneg _) (one_le_pow₀ hx)
lemma V_sing (f : V) (R : Space) (k : ℕ) (hk : k < 3) : Integrable fun x => f x / ‖x-R‖^k := by
  simpa using (sing_int (f.integrable.comp_add_right R) _ (fun x => f.norm_le_seminorm ℝ _) k hk).comp_sub_right R
def cx : V →L[ℝ] SchwartzMap Space ℂ := SchwartzMap.postcompCLM Complex.ofRealCLM
def FT : V →L[ℝ] SchwartzMap Space ℂ := (SchwartzMap.fourierTransformCLM ℝ).comp cx
lemma FT_def (f) : FT f = 𝓕 (cx f) := rfl
def Bw (f g : V) : V := SchwartzMap.pairing (innerSL ℝ) (FT f) (FT g)
lemma Bw_ap (f g p) : Bw f g p = inner ℝ (FT f p) (FT g p) := rfl
lemma Bw_int (f g) : ∫ p, Bw f g p = Sf f g := by
  have h (f) : In (Bw f f) = Sf f f := by
    simp only [In_def, Bw_ap, real_inner_self_eq_norm_sq, FT_def, SchwartzMap.integral_norm_sq_fourier, Sf_def]; /-> ⊢ ∫ (x : Space), ‖(cx f) x‖ ^ 2 = ∫ (x : Space), f x * f x -/ simp [cx, sq]
  have e : Bw (f+g) (f+g) = Bw f f + Bw f g + Bw f g + Bw g g := by
    ext p; simp only [SchwartzMap.add_apply, Bw_ap, map_add, real_inner_add_add_self]; /-> p : Space  ⊢ inner ℝ ((FT f) p) ((FT f) p) + 2 * inner ℝ ((FT f) p) ((FT g) p) + inner ℝ ((FT g) p) ((FT g) p) = inner ℝ ((FT f) p) ((FT f) p) + inner ℝ ((FT f) p) ((FT g) p) + inner ℝ ((FT f) p) ((FT g) p) + inner ℝ ((FT g) p) ((FT g) p) -/ ring
  have := h (f+g); simp only [e, map_add, h, LinearMap.add_apply, Sf_comm g f] at this
  --> this : (Sf f) f + In (Bw f g) + In (Bw f g) + (Sf g) g = (Sf f) f + (Sf f) g + ((Sf f) g + (Sf g) g)
  rw [← In_def]; /-> ⊢ In (Bw f g) = (Sf f) g -/ linarith
lemma Bw_dk (f p) : ∑ k, Bw (dk k f) (dk k f) p = 4*π^2*‖p‖^2 * Bw f f p := by
  have (k : Fin 3) : FT (dk k f) p = 2*π*Complex.I * (p k * FT f p) := by
    have : cx (dk k f) = LineDeriv.lineDerivOp (ek k) (cx f) := by
      ext x; /-> x : Space  ⊢ (cx ((dk k) f)) x = (LineDeriv.lineDerivOp (ek k) (cx f)) x -/ exact (congrArg (· (ek k)) (Complex.ofRealCLM.hasFDerivAt.comp x f.differentiableAt.hasFDerivAt).fderiv).symm
    rw [FT_def, this, SchwartzMap.fourier_lineDerivOp_eq, SchwartzMap.smul_apply, SchwartzMap.smulLeftCLM_apply_apply (by fun_prop)]
    --> ⊢ (2 * ↑π * Complex.I) • inner ℝ p (ek k) • (𝓕 (cx f)) p = 2 * ↑π * Complex.I * (↑(p.ofLp k) * (FT f) p)
    simp [ek, EuclideanSpace.inner_single_right, FT_def]
  simp only [Bw_ap, real_inner_self_eq_norm_sq, this, nsq, Fin.sum_univ_three]; simp [mul_pow]; /-> ⊢ 2 ^ 2 * π ^ 2 * (p.ofLp 0 ^ 2 * ‖(FT f) p‖ ^ 2) + 2 ^ 2 * π ^ 2 * (p.ofLp 1 ^ 2 * ‖(FT f) p‖ ^ 2) + 2 ^ 2 * π ^ 2 * (p.ofLp 2 ^ 2 * ‖(FT f) p‖ ^ 2) = 4 * π ^ 2 * (p.ofLp 0 ^ 2 + p.ofLp 1 ^ 2 + p.ofLp 2 ^ 2) * ‖(FT f) p‖ ^ 2 -/ ring
lemma Bw_sing (f g) : Integrable fun p => inner ℝ (FT f p) (FT g p) / ‖p‖^2 := by
  simpa only [sub_zero, Bw_ap] using V_sing (Bw f g) 0 2 (by simp)
def Cb : V →ₗ[ℝ] V →ₗ[ℝ] ℝ := (4*π^2)⁻¹ • LinearMap.mk₂ ℝ (fun f g => ∫ p, inner ℝ (FT f p) (FT g p) / ‖p‖^2)
  (by intros; /-> m₁✝ m₂✝ n✝ : V  ⊢ ∫ (p : Space), inner ℝ ((FT (m₁✝ + m₂✝)) p) ((FT n✝) p) / ‖p‖ ^ 2 = (∫ (p : Space), inner ℝ ((FT m₁✝) p) ((FT n✝) p) / ‖p‖ ^ 2) + ∫ (p : Space), inner ℝ ((FT m₂✝) p) ((FT n✝) p) / ‖p‖ ^ 2 -/ simp only [map_add, SchwartzMap.add_apply, inner_add_left, add_div, integral_add (Bw_sing _ _) (Bw_sing _ _)])
  (by intros; /-> c✝ : ℝ;  m✝ n✝ : V  ⊢ ∫ (p : Space), inner ℝ ((FT (c✝ • m✝)) p) ((FT n✝) p) / ‖p‖ ^ 2 = c✝ • ∫ (p : Space), inner ℝ ((FT m✝) p) ((FT n✝) p) / ‖p‖ ^ 2 -/ simp only [map_smul, SchwartzMap.smul_apply, real_inner_smul_left, mul_div_assoc, integral_const_mul, smul_eq_mul])
  (by intros; /-> m✝ n₁✝ n₂✝ : V  ⊢ ∫ (p : Space), inner ℝ ((FT m✝) p) ((FT (n₁✝ + n₂✝)) p) / ‖p‖ ^ 2 = (∫ (p : Space), inner ℝ ((FT m✝) p) ((FT n₁✝) p) / ‖p‖ ^ 2) + ∫ (p : Space), inner ℝ ((FT m✝) p) ((FT n₂✝) p) / ‖p‖ ^ 2 -/ simp only [map_add, SchwartzMap.add_apply, inner_add_right, add_div, integral_add (Bw_sing _ _) (Bw_sing _ _)])
  (by intros; /-> c✝ : ℝ;  m✝ n✝ : V  ⊢ ∫ (p : Space), inner ℝ ((FT m✝) p) ((FT (c✝ • n✝)) p) / ‖p‖ ^ 2 = c✝ • ∫ (p : Space), inner ℝ ((FT m✝) p) ((FT n✝) p) / ‖p‖ ^ 2 -/ simp only [map_smul, SchwartzMap.smul_apply, real_inner_smul_right, mul_div_assoc, integral_const_mul, smul_eq_mul])
lemma Cb_def (f g) : Cb f g = (4*π^2)⁻¹ * ∫ p, Bw f g p / ‖p‖^2 := rfl
lemma Cb_comm (f g) : Cb f g = Cb g f := by simp only [Cb_def, Bw_ap, real_inner_comm]
lemma ae_nz : ∀ᵐ p : Space, 0 < ‖p‖ := by simp [ae_iff]
lemma Cb_le (f u : V) {t : ℝ} (ht : 0 < t) : 2 * Sf f u ≤ t * Kf u u + Cb f f / t := by
  have i1 : Integrable fun p => ∑ k, Bw (dk k u) (dk k u) p := integrable_finset_sum _ fun _ _ => (Bw _ _).integrable
  have i2 : Integrable fun p => Bw f f p / ‖p‖^2 := Bw_sing f f
  simp only [Kf_def, ← Bw_int, Cb_def]
  --> ⊢ 2 * ∫ (p : Space), (Bw f u) p ≤ (t * ∑ x, ∫ (p : Space), (Bw ((dk x) u) ((dk x) u)) p) + ((4 * π ^ 2)⁻¹ * ∫ (p : Space), (Bw f f) p / ‖p‖ ^ 2) / t
  rw [← integral_finset_sum _ fun _ _ => (Bw _ _).integrable, ← integral_const_mul, ← integral_const_mul, ← integral_const_mul, ← integral_div, ← integral_add (i1.const_mul _) ((i2.const_mul _).div_const _)]
  --> ⊢ ∫ (a : Space), 2 * (Bw f u) a ≤ ∫ (a : Space), t * ∑ k, (Bw ((dk k) u) ((dk k) u)) a + (4 * π ^ 2)⁻¹ * ((Bw f f) a / ‖a‖ ^ 2) / t
  refine integral_mono_ae ((Bw _ _).integrable.const_mul _) ((i1.const_mul _).add ((i2.const_mul _).div_const _)) (ae_nz.mono fun p hp => ?_)
  --> p : Space;  hp : 0 < ‖p‖  ⊢ (fun a => 2 * (Bw f u) a) p ≤ (fun a => …) p
  dsimp only; rw [Bw_dk]; simp only [Bw_ap, real_inner_self_eq_norm_sq]
  --> ⊢ 2 * inner ℝ ((FT f) p) ((FT u) p) ≤ t * (4 * π ^ 2 * ‖p‖ ^ 2 * ‖(FT u) p‖ ^ 2) + (4 * π ^ 2)⁻¹ * (‖(FT f) p‖ ^ 2 / ‖p‖ ^ 2) / t
  refine (mul_le_mul_of_nonneg_left (real_inner_le_norm _ _) (by norm_num)).trans ?_
  --> ⊢ 2 * (‖(FT f) p‖ * ‖(FT u) p‖) ≤ …
  generalize ‖FT f p‖ = a; generalize ‖FT u p‖ = b
  --> a b : ℝ  ⊢ 2 * (a * b) ≤ t * (4 * π ^ 2 * ‖p‖ ^ 2 * b ^ 2) + (4 * π ^ 2)⁻¹ * (a ^ 2 / ‖p‖ ^ 2) / t
  field_simp; /-> ⊢ 2 * a * b * t * 4 * π ^ 2 * ‖p‖ ^ 2 ≤ b ^ 2 * t ^ 2 * 4 ^ 2 * π ^ 4 * ‖p‖ ^ 4 + a ^ 2 -/ nlinarith [sq_nonneg (a - t*4*π^2*‖p‖^2*b)]
lemma FT_g {g : Gau} (hg : 0 < g.a) (p) : FT g.v p = (g.q * exp (-π^2*‖p‖^2/g.a)) • Complex.exp ((-2*π*inner ℝ g.P p : ℝ) * Complex.I) := by
  have h := fourier_gaussian_innerProductSpace (V := Space) (b := g.a) (by simpa) p
  --> h : 𝓕 (fun v => Complex.exp (-↑g.a * ↑‖v‖ ^ 2)) p = (↑π / ↑g.a) ^ (↑(Module.finrank ℝ Space) / 2) * Complex.exp (-↑π ^ 2 * ↑‖p‖ ^ 2 / ↑g.a)
  have q : ((π : ℂ)/g.a) ^ (Module.finrank ℝ Space / 2 : ℂ) = g.q := by
    rw [Gau.q, p32, sqrt_eq_rpow, ← rpow_one_add' (by positivity) (by norm_num), Complex.ofReal_cpow (by positivity)]; /-> ⊢ (↑π / ↑g.a) ^ (↑(Module.finrank ℝ Space) / 2) = ↑(π / g.a) ^ ↑(1 + 1 / 2) -/ norm_num
  rw [q, fourier_eq'] at h
  --> h : ∫ (v : Space), Complex.exp (↑(-2 * π * inner ℝ v p) * Complex.I) • Complex.exp (-↑g.a * ↑‖v‖ ^ 2) = ↑g.q * …
  rw [Complex.real_smul, FT_def, SchwartzMap.fourier_coe, fourier_eq', ← integral_add_right_eq_self _ g.P]
  --> ⊢ ∫ (x : Space), Complex.exp (↑(-2 * π * inner ℝ (x + g.P) p) * Complex.I) • (cx g.v) (x + g.P) ∂volume = ↑… * …
  push_cast at h ⊢; rw [← h, ← integral_mul_const]; congr 1; funext x
  --> h : ∫ (v : Space), Complex.exp (-2 * ↑π * ↑(inner ℝ v p) * Complex.I) • Complex.exp (-↑g.a * ↑‖v‖ ^ 2) = …
  --> x : Space
  --> ⊢ Complex.exp (-2 * ↑π * ↑(inner ℝ (x + g.P) p) * Complex.I) • (cx g.v) (x + g.P) = Complex.exp (-2 * ↑π * ↑(inner ℝ x p) * Complex.I) • Complex.exp (-↑g.a * ↑‖x‖ ^ 2) * Complex.exp (-2 * ↑π * ↑(inner ℝ g.P p) * Complex.I)
  simp [cx, Gau.ap hg, Gau.e, inner_add_left, ← Complex.exp_add]; /-> ⊢ Complex.exp (-(2 * ↑π * (↑(inner ℝ x p) + ↑(inner ℝ g.P p)) * Complex.I) + -(↑g.a * ↑‖x‖ ^ 2)) = Complex.exp (-(2 * ↑π * ↑(inner ℝ x p) * Complex.I) + -(↑g.a * ↑‖x‖ ^ 2) + -(2 * ↑π * ↑(inner ℝ g.P p) * Complex.I)) -/ ring_nf
lemma Cb_g {g h : Gau} (hg : 0 < g.a) (hh : 0 < h.a) : Cb g.v h.v = g.q * h.q * cker (mu g h) (dd g h) / (4*π) := by
  have e1 (p : Space) (hp : 0 < ‖p‖) : ∫ s in Set.Ioi (0:ℝ), exp (-(π^2*‖p‖^2)*s) = 1/(π^2*‖p‖^2) := by
    rw [integral_exp_mul_Ioi (by simp only [neg_lt_zero]; positivity)]; /-> ⊢ -rexp (-(π ^ 2 * ‖p‖ ^ 2) * 0) / -(π ^ 2 * ‖p‖ ^ 2) = 1 / (π ^ 2 * ‖p‖ ^ 2) -/ simp [neg_div_neg_eq]
  have e2 : Cb g.v h.v = 1/4 * ∫ s in Set.Ioi (0:ℝ), ∫ p, Bw g.v h.v p * exp (-(π^2*‖p‖^2)*s) := by
    rw [← integral_integral_swap, Cb_def, ← integral_const_mul, ← integral_const_mul]
    --> ⊢ ∫ (a : Space), (4 * π ^ 2)⁻¹ * ((Bw g.v h.v) a / ‖a‖ ^ 2) = ∫ (a : Space), 1 / 4 * ∫ (y : ℝ) in Set.Ioi 0, (Bw g.v h.v) a * rexp (-(π ^ 2 * ‖a‖ ^ 2) * y)
    · refine integral_congr_ae (ae_nz.mono fun p hp => ?_)
      --> p : Space;  hp : 0 < ‖p‖  ⊢ (fun a => …) p = (fun a => …) p
      simp only [integral_const_mul, e1 p hp]; /-> ⊢ (4 * π ^ 2)⁻¹ * ((Bw g.v h.v) p / ‖p‖ ^ 2) = 1 / 4 * ((Bw g.v h.v) p * (1 / (π ^ 2 * ‖p‖ ^ 2))) -/ ring
    --> ⊢ Integrable (Function.uncurry fun p s => …) (volume.prod (volume.restrict (Set.Ioi 0)))
    refine (integrable_prod_iff (Continuous.aestronglyMeasurable (by unfold Function.uncurry; fun_prop))).2 ⟨ae_nz.mono fun p hp => ?_, ((Bw_sing g.v h.v).norm.div_const (π^2)).congr (ae_nz.mono fun p hp => ?_)⟩
    --> p : Space;  hp : 0 < ‖p‖
    --> ⊢ Integrable (fun y => Function.uncurry (fun p s => …) (p, y)) (volume.restrict (Set.Ioi 0))
    · simp only [Function.uncurry]; /-> ⊢ Integrable (fun y => (Bw g.v h.v) p * rexp (-(π ^ 2 * ‖p‖ ^ 2) * y)) (volume.restrict (Set.Ioi 0)) -/ exact (Integrable.of_integral_ne_zero (by rw [e1 p hp]; positivity)).const_mul _
    --> p : Space;  hp : 0 < ‖p‖
    --> ⊢ (fun x => ‖inner ℝ ((FT g.v) x) ((FT h.v) x) / ‖x‖ ^ 2‖ / π ^ 2) p = (fun x => ∫ (y : ℝ) in Set.Ioi 0, ‖Function.uncurry (fun p s => …) (x, y)‖) p
    · simp only [Function.uncurry, norm_mul, norm_of_nonneg (exp_pos _).le, integral_const_mul, e1 p hp, Bw_ap, norm_div, norm_pow, norm_norm]; /-> ⊢ ‖inner ℝ ((FT g.v) p) ((FT h.v) p)‖ / ‖p‖ ^ 2 / π ^ 2 = ‖inner ℝ ((FT g.v) p) ((FT h.v) p)‖ * (1 / (π ^ 2 * ‖p‖ ^ 2)) -/ ring
  rw [e2, ← integral_comp_rpow_Ioi _ (p := -2) (by norm_num), setIntegral_congr_fun (g := fun t => 2*g.q*h.q/p32 π * gker (mu g h) (dd g h) (t^2)) measurableSet_Ioi, integral_const_mul, ker_int (mu_pos hg hh), cker, p32]
  --> ⊢ 1 / 4 * (2 * g.q * h.q / (π * √π) * (√(mu g h) * Fb (mu g h * dd g h))) = g.q * h.q * (2 / √π * √(mu g h) * Fb (mu g h * dd g h)) / (4 * π)
  · ring
  --> ⊢ Set.EqOn (fun x => (|(-2)| * x ^ (-2 - 1)) • ∫ (p : Space), (Bw g.v h.v) p * rexp (-(π ^ 2 * ‖p‖ ^ 2) * x ^ (-2))) (fun t => 2 * g.q * h.q / p32 π * gker (mu g h) (dd g h) (t ^ 2)) (Set.Ioi 0)
  intro t (ht : 0 < t)
  --> t : ℝ;  ht : 0 < t
  --> ⊢ (fun x => (|(-2)| * x ^ (-2 - 1)) • ∫ (p : Space), (Bw g.v h.v) p * rexp (-(π ^ 2 * ‖p‖ ^ 2) * x ^ (-2))) t = (fun t => 2 * g.q * h.q / p32 π * gker (mu g h) (dd g h) (t ^ 2)) t
  let k : Gau := ⟨g.a*t^2/(g.a+t^2), g.P⟩
  have hk : 0 < k.a := by dsimp [k]; /-> ⊢ 0 < g.a * t ^ 2 / (g.a + t ^ 2) -/ positivity
  have qk := Gau.qpos hk
  --> qk : 0 < k.q
  have t2 : t^(-2:ℝ) = (t^2)⁻¹ := by rw [rpow_neg ht.le]; /-> ⊢ (t ^ 2)⁻¹ = (t ^ 2)⁻¹ -/ norm_cast
  have t3 : t^(-2-1:ℝ) = (t^3)⁻¹ := by rw [show (-2-1:ℝ) = -3 by norm_num, rpow_neg ht.le]; /-> ⊢ (t ^ 3)⁻¹ = (t ^ 3)⁻¹ -/ norm_cast
  have (p : Space) : Bw g.v h.v p * exp (-(π^2*‖p‖^2)*(t^2)⁻¹) = g.q/k.q * Bw k.v h.v p := by
    simp only [Bw_ap, FT_g hg, FT_g hk, real_inner_smul_left]
    --> ⊢ g.q * rexp (-π ^ 2 * ‖p‖ ^ 2 / g.a) * inner ℝ (Complex.exp (↑(-2 * π * inner ℝ g.P p) * Complex.I)) ((FT h.v) p) * … = g.q / k.q * (k.q * rexp (-π ^ 2 * ‖p‖ ^ 2 / k.a) * inner ℝ (Complex.exp (↑(-2 * π * inner ℝ k.P p) * Complex.I)) ((FT h.v) p))
    rw [show -π^2*‖p‖^2/k.a = -π^2*‖p‖^2/g.a + -(π^2*‖p‖^2)*(t^2)⁻¹ by dsimp [k]; field_simp; ring, exp_add, show k.P = g.P from rfl]
    --> ⊢ … = g.q / k.q * (k.q * (rexp (-π ^ 2 * ‖p‖ ^ 2 / g.a) * rexp (-(π ^ 2 * ‖p‖ ^ 2) * (t ^ 2)⁻¹)) * inner ℝ (Complex.exp (↑(-2 * π * inner ℝ g.P p) * Complex.I)) ((FT h.v) p))
    generalize inner ℝ (Complex.exp _) _ = z
    --> z : ℝ  ⊢ g.q * rexp (-π ^ 2 * ‖p‖ ^ 2 / g.a) * z * … = g.q / k.q * (… * z)
    field_simp
  simp only [t2, t3, this, integral_const_mul, Bw_int, Sf_g hk hh, smul_eq_mul, gs, gker, gk]
  --> ⊢ |(-2)| * (t ^ 3)⁻¹ * (g.q / k.q * (rexp (-mu k h * dd k h) * (gm k h).q)) = 2 * g.q * h.q / p32 π * (p32 (mu g h / (mu g h + t ^ 2)) * rexp (-t ^ 2 * (mu g h / (mu g h + t ^ 2)) * dd g h))
  have m := mu_pos hg hh
  --> m : 0 < mu g h
  rw [show -mu k h * dd k h = -t^2*(mu g h/(mu g h+t^2))*dd g h by simp only [mu, dd, k]; field_simp; /-> ⊢ -(‖g.P - h.P‖ ^ 2 * (g.a * h.a + t ^ 2 * (g.a + h.a))) = -((g.a * t ^ 2 + (g.a + t ^ 2) * h.a) * ‖g.P - h.P‖ ^ 2) -/ ring]
  --> ⊢ |(-2)| * (t ^ 3)⁻¹ * (g.q / k.q * (… * (gm k h).q)) = 2 * g.q * h.q / p32 π * (p32 (mu g h / (mu g h + t ^ 2)) * rexp (-t ^ 2 * (mu g h / (mu g h + t ^ 2)) * dd g h))
  have z : (gm k h).q * p32 π = k.q * h.q * p32 (mu g h/(mu g h+t^2)) * p32 (t^2) := by
    simp only [Gau.q, gm]; repeat rw [p32_mul (by positivity)]
    --> ⊢ p32 (π / (k.a + h.a) * π) = p32 (π / k.a * (π / h.a) * (mu g h / (mu g h + t ^ 2)) * t ^ 2)
    congr 1; simp only [mu, k]; field_simp; /-> ⊢ g.a * h.a + t ^ 2 * (g.a + h.a) = g.a * t ^ 2 + (g.a + t ^ 2) * h.a -/ ring
  rw [show p32 (t^2) = t^3 by rw [p32, sqrt_sq ht.le]; ring] at z
  --> z : (gm k h).q * p32 π = k.q * h.q * p32 (mu g h / (mu g h + t ^ 2)) * t ^ 3
  have pp : 0 < p32 π := by unfold p32; /-> ⊢ 0 < π * √π -/ positivity
  rw [eq_div_of_mul_eq pp.ne' z, show |(-2:ℝ)| = 2 by norm_num]; /-> ⊢ 2 * (t ^ 3)⁻¹ * (g.q / k.q * (… * (k.q * h.q * p32 (mu g h / (mu g h + t ^ 2)) * t ^ 3 / p32 π))) = … -/ field_simp

lemma hardy (u : V) (hu : HasCompactSupport u) (R : Space) : ∫ x, ml u u x / ‖x-R‖^2 ≤ 4 * Kf u u := by
  have key (d : ℝ) (hd : 0 < d) : ∫ x, ml u u x / (‖x-R‖^2+d) ≤ 4 * Kf u u := by
    have p (x : Space) : 0 < ‖x-R‖^2+d := by positivity
    let r := fun x : Space => (‖x-R‖^2+d)⁻¹
    have rc : Continuous r := Continuous.inv₀ (by fun_prop) fun x => (p x).ne'
    have I {f : Space → ℝ} (c : Continuous f) (z : ∀ x, u x = 0 → f x = 0) : Integrable f :=
      c.integrable_of_hasCompactSupport (hu.mono fun x hx h => hx (z x h))
    have one (k : Fin 3) : ∫ x, (2*r x - 5*(x k - R k)^2*r x^2) * ml u u x ≤ 4 * Sf (dk k u) (dk k u) := by
      have D (x : Space) := ((hasF_k k x).sub_const (R k)).fun_mul ((hasDerivAt_inv (p x).ne').comp_hasFDerivAt x ((hasF_sq R x).add_const d))
      --> D : ∀ (x : Space), HasFDerivAt (fun i => (i.ofLp k - R.ofLp k) * ((fun y => y⁻¹) ∘ fun x => ‖x - R‖ ^ 2 + d) i) ((x.ofLp k - R.ofLp k) • -((‖x - R‖ ^ 2 + d) ^ 2)⁻¹ • 2 • (innerSL ℝ) (x - R) + ((fun y => y⁻¹) ∘ fun x => ‖x - R‖ ^ 2 + d) x • EuclideanSpace.proj k) x
      have D1 (x : Space) : fderiv ℝ (fun x : Space => (x k - R k) * r x) x (ek k) = r x - 2*(x k - R k)^2*r x^2 := by
        refine (congrArg (· (ek k)) (D x).fderiv).trans ?_
        --> ⊢ ((x.ofLp k - R.ofLp k) • -((‖x - R‖ ^ 2 + d) ^ 2)⁻¹ • 2 • (innerSL ℝ) (x - R) + ((fun y => y⁻¹) ∘ fun x => ‖x - R‖ ^ 2 + d) x • EuclideanSpace.proj k) (ek k) = …
        simp [ek, EuclideanSpace.inner_single_right, r]; /-> ⊢ -((x.ofLp k - R.ofLp k) * (((‖x - R‖ ^ 2 + d) ^ 2)⁻¹ * (2 * (x.ofLp k - R.ofLp k)))) + (‖x - R‖ ^ 2 + d)⁻¹ = (‖x - R‖ ^ 2 + d)⁻¹ - 2 * (x.ofLp k - R.ofLp k) ^ 2 * ((‖x - R‖ ^ 2 + d) ^ 2)⁻¹ -/ ring
      have D2 (x : Space) : fderiv ℝ (fun x => u x * u x) x (ek k) = 2 * u x * dk k u x := by
        rw [fderiv_fun_mul u.differentiableAt u.differentiableAt]; simp [dk_ap]; /-> ⊢ u x * (fderiv ℝ (⇑u) x) (ek k) + u x * (fderiv ℝ (⇑u) x) (ek k) = 2 * u x * (fderiv ℝ (⇑u) x) (ek k) -/ ring
      have := integral_mul_fderiv_eq_neg_fderiv_mul_of_integrable (μ := volume) (f := fun x : Space => (x k - R k) * r x) (g := fun x => u x * u x) (v := ek k)
      simp only [D1, D2] at this
      specialize this (I (by fun_prop) (by simp +contextual)) (I (by fun_prop) (by simp +contextual)) (I (by fun_prop) (by simp +contextual))
        (fun x _ => (D x).differentiableAt) (fun x _ => u.differentiableAt.mul u.differentiableAt)
      --> this : ∫ (x : Space), (x.ofLp k - R.ofLp k) * r x * (2 * u x * ((dk k) u) x) = -∫ (x : Space), (r x - 2 * (x.ofLp k - R.ofLp k) ^ 2 * r x ^ 2) * (u x * u x)
      rw [eq_neg_iff_add_eq_zero, ← integral_add (I (by fun_prop) (by simp +contextual)) (I (by fun_prop) (by simp +contextual))] at this
      --> this : ∫ (a : Space), (a.ofLp k - R.ofLp k) * r a * (2 * u a * ((dk k) u) a) + (r a - 2 * (a.ofLp k - R.ofLp k) ^ 2 * r a ^ 2) * (u a * u a) = 0
      refine le_trans (b := _ - 2 * 0) (by rw [mul_zero, sub_zero]) ?_
      --> ⊢ (∫ (x : Space), …) - 2 * 0 ≤ 4 * (Sf ((dk k) u)) ((dk k) u)
      rw [← this, ← integral_const_mul, ← integral_sub (I (by fun_prop) (by simp +contextual)) (I (by fun_prop) (by simp +contextual)), Sf_def, ← integral_const_mul]
      --> ⊢ ∫ (a : Space), (2 * r a - 5 * (a.ofLp k - R.ofLp k) ^ 2 * r a ^ 2) * ((ml u) u) a - 2 * ((a.ofLp k - R.ofLp k) * r a * (2 * u a * ((dk k) u) a) + (r a - 2 * (a.ofLp k - R.ofLp k) ^ 2 * r a ^ 2) * (u a * u a)) ≤ ∫ (a : Space), 4 * (((dk k) u) a * ((dk k) u) a)
      refine integral_mono (I (by fun_prop) (by simp +contextual)) ((V_int _ _).const_mul _) fun x => ?_
      --> x : Space
      --> ⊢ (2 * r x - 5 * (x.ofLp k - R.ofLp k) ^ 2 * r x ^ 2) * ((ml u) u) x - 2 * ((x.ofLp k - R.ofLp k) * r x * (2 * u x * ((dk k) u) x) + (r x - 2 * (x.ofLp k - R.ofLp k) ^ 2 * r x ^ 2) * (u x * u x)) ≤ 4 * (((dk k) u) x * ((dk k) u) x)
      simp only [ml_apply]; /-> ⊢ … * (u x * u x) - … ≤ 4 * (((dk k) u) x * ((dk k) u) x) -/ nlinarith [sq_nonneg (2*dk k u x + (x k - R k)*r x*u x)]
    rw [Kf_def, mul_sum]; refine le_trans ?_ (sum_le_sum fun k _ => one k)
    --> ⊢ … ≤ ∑ i, ∫ (x : Space), (2 * r x - 5 * (x.ofLp i - R.ofLp i) ^ 2 * r x ^ 2) * ((ml u) u) x
    rw [← integral_finset_sum _ fun k _ => I (by fun_prop) (by simp +contextual)]
    --> ⊢ … ≤ ∫ (a : Space), ∑ i, (2 * r a - 5 * (a.ofLp i - R.ofLp i) ^ 2 * r a ^ 2) * ((ml u) u) a
    refine integral_mono (f := fun x => ml u u x * r x) (I (by fun_prop) (by simp +contextual)) (I (by fun_prop) (by simp +contextual)) fun x => ?_
    --> x : Space
    --> ⊢ (fun x => ((ml u) u) x * r x) x ≤ ∑ i, (2 * r x - 5 * (x.ofLp i - R.ofLp i) ^ 2 * r x ^ 2) * ((ml u) u) x
    have : (‖x-R‖^2+d) * r x = 1 := mul_inv_cancel₀ (p x).ne'
    simp only [nsq, Fin.sum_univ_three, ml_apply, PiLp.sub_apply] at this ⊢
    --> this : ((x.ofLp 0 - R.ofLp 0) ^ 2 + (x.ofLp 1 - R.ofLp 1) ^ 2 + (x.ofLp 2 - R.ofLp 2) ^ 2 + d) * r x = 1
    --> ⊢ u x * u x * r x ≤ (2 * r x - 5 * (x.ofLp 0 - R.ofLp 0) ^ 2 * r x ^ 2) * (u x * u x) + (2 * r x - 5 * (x.ofLp 1 - R.ofLp 1) ^ 2 * r x ^ 2) * (u x * u x) + (2 * r x - 5 * (x.ofLp 2 - R.ofLp 2) ^ 2 * r x ^ 2) * (u x * u x)
    have z : 0 ≤ d * (r x * u x)^2 := by positivity
    linear_combination 5*z + 5*r x*u x^2*this
  refine le_of_tendsto (x := nhdsWithin (0:ℝ) (Set.Ioi 0)) ?_ (eventually_nhdsWithin_of_forall key)
  --> ⊢ Filter.Tendsto (fun x => ∫ (x_1 : Space), ((ml u) u) x_1 / (‖x_1 - R‖ ^ 2 + x)) (nhdsWithin 0 (Set.Ioi 0)) (nhds (∫ (x : Space), ((ml u) u) x / ‖x - R‖ ^ 2))
  refine tendsto_integral_filter_of_dominated_convergence _ (.of_forall fun d => ((ml u u).continuous.measurable.div (by fun_prop)).aestronglyMeasurable) (eventually_nhdsWithin_of_forall fun d (hd : 0 < d) => ?_) (V_sing (ml u u) R 2 (by simp)) ?_
  --> d : ℝ;  hd : 0 < d  ⊢ ∀ᵐ (a : Space), ‖((ml u) u) a / (‖a - R‖ ^ 2 + d)‖ ≤ ((ml u) u) a / ‖a - R‖ ^ 2
  all_goals filter_upwards [show ∀ᵐ x : Space, 0 < ‖x-R‖ by simp [ae_iff, sub_eq_zero]] with x hx
  --> x : Space;  hx : 0 < ‖x - R‖  ⊢ ‖((ml u) u) x / (‖x - R‖ ^ 2 + d)‖ ≤ ((ml u) u) x / ‖x - R‖ ^ 2
  · have : 0 ≤ ml u u x := mul_self_nonneg _
    rw [norm_of_nonneg (by positivity)]; gcongr; /-> ⊢ ‖x - R‖ ^ 2 ≤ ‖x - R‖ ^ 2 + d -/ linarith
  --> x : Space;  hx : 0 < ‖x - R‖
  --> ⊢ Filter.Tendsto (fun n => ((ml u) u) x / (‖x - R‖ ^ 2 + n)) (nhdsWithin 0 (Set.Ioi 0)) (nhds (((ml u) u) x / ‖x - R‖ ^ 2))
  · refine tendsto_const_nhds.div (tendsto_nhdsWithin_of_tendsto_nhds (Continuous.tendsto' (by fun_prop) _ _ (by simp))) (by positivity)

def rot (t : ℝ) (z : Space × Space) : Space × Space := (cos t • z.1 + sin t • z.2, (-sin t) • z.1 + cos t • z.2)
lemma rot_mp {t} (h : 0 ≤ cos t) : MeasurePreserving (rot t) := …  -- left out, as it's proved elsewhere
lemma mom2 {a : ℝ} (ha : 0 < a) (v : Fin 3 → ℝ) : ∃ f : V, (∀ y : Space, f y = Gau.e ⟨a,0⟩ y * (∑ k, y k * v k)^2) ∧ In f = Gau.q ⟨a,0⟩/(2*a) * ∑ k, v k^2 := by
  let g : Gau := ⟨a,0⟩
  have hg : 0 < g.a := ha
  have d2 (k l : Fin 3) (x : Space) : dk l (dk k g.v) x = (4*a^2*x k*x l - if k = l then 2*a else 0) * g.e x := by
    rw [dk_ap, show ⇑(dk k g.v) = fun x => -2*g.a*(x k - g.P k) * g.v x from funext fun x => by rw [dk_g hg, Gau.ap hg],
      ((((hasF_k k x).sub_const _).const_mul _).fun_mul g.v.differentiableAt.hasFDerivAt).fderiv]
    --> ⊢ ((-2 * g.a * (x.ofLp k - g.P.ofLp k)) • fderiv ℝ (⇑g.v) x + g.v x • (-2 * g.a) • EuclideanSpace.proj k) (ek l) = …
    simp [← dk_ap, dk_g hg, Gau.ap hg]; simp [ek, g]; /-> ⊢ (2 * a * x.ofLp k * (2 * a * x.ofLp l * { a := a, P := 0 }.e x) + -if k = l then { a := a, P := 0 }.e x * (2 * a) else 0) = … * { a := a, P := 0 }.e x -/ split_ifs <;> ring
  refine ⟨∑ k, ∑ l, (v k*v l/(4*a^2)) • dk l (dk k g.v) + ((∑ k, v k^2)/(2*a)) • g.v, fun y => ?_, ?_⟩
  --> y : Space
  --> ⊢ (∑ k, ∑ l, (v k * v l / (4 * a ^ 2)) • (dk l) ((dk k) g.v) + ((∑ k, v k ^ 2) / (2 * a)) • g.v) y = …
  · change _ = g.e y * _
    --> ⊢ … = g.e y * (∑ k, y.ofLp k * v k) ^ 2
    simp [Fin.sum_univ_three, d2, Gau.ap hg]; field_simp; ring
  --> ⊢ In (∑ k, ∑ l, (v k * v l / (4 * a ^ 2)) • (dk l) ((dk k) g.v) + ((∑ k, v k ^ 2) / (2 * a)) • g.v) = …
  · simp [In_dk]; simp only [In_def, Gau.ap hg, Gau.integral hg]; /-> ⊢ (∑ k, v k ^ 2) / (2 * a) * g.q = { a := a, P := 0 }.q / (2 * a) * ∑ k, v k ^ 2 -/ ring
lemma poinc0 {a : ℝ} (ha : 0 < a) (w : V) : ∫ x, Gau.e ⟨a,0⟩ x * w x^2 ≤ (∫ x, Gau.e ⟨a,0⟩ x * w x)^2 / Gau.q ⟨a,0⟩ + π^2/(16*a) * ∫ x, Gau.e ⟨a,0⟩ x * ∑ k, dk k w x^2 := by
  have M := mom2 ha
  --> M : ∀ (v : Fin 3 → ℝ), ∃ f, (∀ (y : Space), f y = { a := a, P := 0 }.e y * (∑ k, y.ofLp k * v k) ^ 2) ∧ In f = { a := a, P := 0 }.q / (2 * a) * ∑ k, v k ^ 2
  set g : Gau := ⟨a,0⟩
  --> ⊢ ∫ (x : Space), g.e x * w x ^ 2 ≤ (∫ (x : Space), g.e x * w x) ^ 2 / g.q + π ^ 2 / (16 * a) * ∫ (x : Space), g.e x * ∑ k, ((dk k) w) x ^ 2
  have hg : 0 < g.a := ha
  have I (f : V) : Integrable fun x => g.e x * f x := by simpa only [Gau.ap hg] using V_int g.v f
  let D := fun z : Space × Space => ∑ k, z.2 k * dk k w z.1
  have Dc : Continuous D := by fun_prop
  let H := fun z : Space × Space => g.e z.1 * (g.e z.2 * D z^2)
  have Hc : Continuous H := by fun_prop
  have Hn (z) : ‖H z‖ = H z := norm_of_nonneg (by simp only [H, Gau.e]; /-> z : Space × Space  ⊢ 0 ≤ rexp (-g.a * ‖z.1 - g.P‖ ^ 2) * (rexp (-g.a * ‖z.2 - g.P‖ ^ 2) * D z ^ 2) -/ positivity)
  have H1 (x : Space) : (Integrable fun y => H (x,y)) ∧ ∫ y, H (x,y) = g.q/(2*a) * (g.e x * ∑ k, dk k w x^2) := by
    obtain ⟨f, h, e⟩ := M fun k => dk k w x
    --> f : V;  h : ∀ (y : Space), f y = g.e y * (∑ k, y.ofLp k * ((dk k) w) x) ^ 2
    --> e : In f = g.q / (2 * a) * ∑ k, ((dk k) w) x ^ 2
    simp only [H, D, ← h]; refine ⟨f.integrable.const_mul _, ?_⟩
    --> ⊢ ∫ (y : Space), g.e x * f y = g.q / (2 * a) * (g.e x * ∑ k, ((dk k) w) x ^ 2)
    rw [integral_const_mul, ← In_def, e]; /-> ⊢ g.e x * (g.q / (2 * a) * ∑ k, ((dk k) w) x ^ 2) = g.q / (2 * a) * (g.e x * ∑ k, ((dk k) w) x ^ 2) -/ ring
  have Hi : Integrable H := (integrable_prod_iff Hc.aestronglyMeasurable).2 ⟨.of_forall fun x => (H1 x).1, by
    --> ⊢ Integrable (fun x => ∫ (y : Space), ‖H (x, y)‖ ∂volume) volume
    simp only [Hn, (H1 _).2]; refine Integrable.const_mul ?_ _
    --> ⊢ Integrable (fun x => g.e x * ∑ k, ((dk k) w) x ^ 2) volume
    simpa [sq] using I (∑ k, ml (dk k w) (dk k w))⟩
  have H2 : ∫ z, H z = g.q/(2*a) * ∫ x, g.e x * ∑ k, dk k w x^2 := by
    rw [Measure.volume_eq_prod, integral_prod _ Hi]; /-> ⊢ ∫ (x : Space) (y : Space), H (x, y) = g.q / (2 * a) * ∫ (x : Space), g.e x * ∑ k, ((dk k) w) x ^ 2 -/ simp only [(H1 _).2, integral_const_mul]
  have mp (t) (ht : t ∈ Set.Ioc 0 (π/2)) := rot_mp (t := t) (cos_nonneg_of_mem_Icc ⟨by linarith [ht.1, pi_pos], ht.2⟩)
  --> mp : ∀ t ∈ Set.Ioc 0 (π / 2), MeasurePreserving (rot t) volume volume
  have H3 (t) (ht : t ∈ Set.Ioc 0 (π/2)) : ∫ z, H (rot t z) = ∫ z, H z := by
    rw [← integral_map (mp t ht).aemeasurable Hc.aestronglyMeasurable, (mp t ht).map_eq]
  have J : Integrable (Function.uncurry fun t z => H (rot t z)) ((volume.restrict (Set.Ioc 0 (π/2))).prod volume) := by
    refine (integrable_prod_iff (Hc.comp (f := Function.uncurry rot) (by unfold Function.uncurry rot; fun_prop)).aestronglyMeasurable).2 ⟨ae_restrict_of_forall_mem measurableSet_Ioc fun t ht => (mp t ht).integrable_comp_of_integrable Hi, ?_⟩
    --> ⊢ Integrable (fun x => ∫ (y : Space × Space), ‖(H ∘ Function.uncurry rot) (x, y)‖ ∂volume) …
    exact (integrable_const (∫ z, H z)).congr (ae_restrict_of_forall_mem measurableSet_Ioc fun t ht => by simp only [Function.comp, Function.uncurry, Hn, H3 t ht])
  have pt (z : Space × Space) : (g.e z.1 * w z.1^2) * g.e z.2 + g.e z.1 * (g.e z.2 * w z.2^2) - 2*((g.e z.1 * w z.1) * (g.e z.2 * w z.2)) ≤ π/2 * ∫ t in Set.Ioc 0 (π/2), H (rot t z) := by
    have c : Continuous fun t => D (rot t z) := Dc.comp (by unfold rot; /-> ⊢ Continuous fun t => (cos t • z.1 + sin t • z.2, -sin t • z.1 + cos t • z.2) -/ fun_prop)
    have e (t : ℝ) : H (rot t z) = g.e z.1 * g.e z.2 * D (rot t z)^2 := by
      simp only [H, ← mul_assoc]; congr 1; simp only [Gau.e, ← exp_add, nsq, g, sub_zero, rot, PiLp.add_apply, PiLp.smul_apply, smul_eq_mul]; congr 1
      --> ⊢ -a * ((cos t * z.1.ofLp 0 + sin t * z.2.ofLp 0) ^ 2 + (cos t * z.1.ofLp 1 + sin t * z.2.ofLp 1) ^ 2 + (cos t * z.1.ofLp 2 + sin t * z.2.ofLp 2) ^ 2) + -a * ((-sin t * z.1.ofLp 0 + cos t * z.2.ofLp 0) ^ 2 + (-sin t * z.1.ofLp 1 + cos t * z.2.ofLp 1) ^ 2 + (-sin t * z.1.ofLp 2 + cos t * z.2.ofLp 2) ^ 2) = -a * (z.1.ofLp 0 ^ 2 + z.1.ofLp 1 ^ 2 + z.1.ofLp 2 ^ 2) + -a * (z.2.ofLp 0 ^ 2 + z.2.ofLp 1 ^ 2 + z.2.ofLp 2 ^ 2)
      have := sin_sq_add_cos_sq t; /-> this : sin t ^ 2 + cos t ^ 2 = 1 -/ grind
    have f : ∫ t in (0:ℝ)..π/2, D (rot t z) = w z.2 - w z.1 := by
      rw [intervalIntegral.integral_eq_sub_of_hasDerivAt (f := fun t => w (rot t z).1) _ (c.intervalIntegrable _ _)]; /-> ⊢ w (rot (π / 2) z).1 - w (rot 0 z).1 = w z.2 - w z.1 -/ simp [rot]
      --> ⊢ ∀ x ∈ Set.uIcc 0 (π / 2), HasDerivAt (fun t => w (rot t z).1) (D (rot x z)) x
      intro t _
      --> t : ℝ;  a✝ : t ∈ Set.uIcc 0 (π / 2)  ⊢ HasDerivAt (fun t => w (rot t z).1) (D (rot t z)) t
      refine (w.differentiableAt.hasFDerivAt.comp_hasDerivAt t (((hasDerivAt_cos t).smul_const z.1).fun_add ((hasDerivAt_sin t).smul_const z.2))).congr_deriv ?_
      --> ⊢ (fderiv ℝ (⇑w) (cos t • z.1 + sin t • z.2)) (-sin t • z.1 + cos t • z.2) = D (rot t z)
      simp only [D, dk_ap, ← smul_eq_mul, ← map_smul, ← map_sum]; congr 1
      --> ⊢ -sin t • z.1 + cos t • z.2 = ∑ x, (rot t z).2.ofLp x • ek x
      ext k; /-> k : Fin 3  ⊢ (-sin t • z.1 + cos t • z.2).ofLp k = (∑ x, (rot t z).2.ofLp x • ek x).ofLp k -/ fin_cases k <;> simp [ek, Fin.sum_univ_three, rot]
    have := intervalIntegral.integral_mono (μ := volume) (a := 0) (b := π/2) (f := fun t => 2*(w z.2 - w z.1)/(π/2) * D (rot t z) - ((w z.2 - w z.1)/(π/2))^2) (g := fun t => D (rot t z)^2) (by positivity)
      (((continuous_const.mul c).sub continuous_const).intervalIntegrable _ _) ((c.pow 2).intervalIntegrable _ _) (fun t => by linear_combination sq_nonneg (D (rot t z) - (w z.2 - w z.1)/(π/2)))
    --> this : ∫ (u : ℝ) in 0..π / 2, 2 * (w z.2 - w z.1) / (π / 2) * D (rot u z) - ((w z.2 - w z.1) / (π / 2)) ^ 2 ≤ ∫ (u : ℝ) in 0..π / 2, D (rot u z) ^ 2
    rw [intervalIntegral.integral_sub ((c.intervalIntegrable _ _).const_mul _) (by simp), intervalIntegral.integral_const_mul, f, intervalIntegral.integral_const, intervalIntegral.integral_of_le (by positivity)] at this
    --> this : 2 * (w z.2 - w z.1) / (π / 2) * (w z.2 - w z.1) - (π / 2 - 0) • ((w z.2 - w z.1) / (π / 2)) ^ 2 ≤ ∫ (x : ℝ) in Set.Ioc 0 (π / 2), D (rot x z) ^ 2 ∂volume
    simp only [e, integral_const_mul]
    --> ⊢ … ≤ π / 2 * (g.e z.1 * g.e z.2 * ∫ (a : ℝ) in Set.Ioc 0 (π / 2), D (rot a z) ^ 2)
    have p1 := g.pos z.1; have p2 := g.pos z.2
    --> p1 : 0 < g.e z.1;  p2 : 0 < g.e z.2
    grw [← this]; apply le_of_eq; simp only [smul_eq_mul]; field_simp; /-> ⊢ (w z.1 ^ 2 + w z.2 ^ 2 - w z.1 * w z.2 * 2) * π = (w z.2 - w z.1) ^ 2 * (2 * π - (π - 2 * 0)) -/ ring
  have I0 := Gau.int hg
  --> I0 : Integrable g.e volume
  have I2 : Integrable fun x => g.e x * w x^2 := by simpa [sq] using I (ml w w)
  have := integral_mono (((I2.mul_prod I0).add (I0.mul_prod I2)).sub (((I w).mul_prod (I w)).const_mul 2)) (J.integral_prod_right.const_mul (π/2)) pt
  --> this : ∫ (x : Space × Space), (((fun z => g.e z.1 * w z.1 ^ 2 * g.e z.2) + fun z => g.e z.1 * (g.e z.2 * w z.2 ^ 2)) - fun x => 2 * (g.e x.1 * w x.1 * (g.e x.2 * w x.2))) x ∂volume.prod volume ≤ ∫ (x : Space × Space), π / 2 * ∫ (x_1 : ℝ) in Set.Ioc 0 (π / 2), Function.uncurry (fun t z => H (rot t z)) (x_1, x) ∂volume.prod volume
  rw [integral_sub' ((I2.mul_prod I0).add (I0.mul_prod I2)) (((I w).mul_prod (I w)).const_mul 2), integral_add' (I2.mul_prod I0) (I0.mul_prod I2), integral_const_mul, integral_const_mul,
    integral_prod_mul (fun x => g.e x * w x^2) g.e, integral_prod_mul g.e (fun x => g.e x * w x^2), integral_prod_mul (fun x => g.e x * w x) (fun x => g.e x * w x), Gau.integral hg] at this
  --> this : (∫ (x : Space), g.e x * w x ^ 2 ∂volume) * g.q + g.q * ∫ (y : Space), g.e y * w y ^ 2 ∂volume - 2 * ((∫ (x : Space), g.e x * w x ∂volume) * ∫ (y : Space), g.e y * w y ∂volume) ≤ π / 2 * ∫ (a : Space × Space), ∫ (x : ℝ) in Set.Ioc 0 (π / 2), Function.uncurry (fun t z => H (rot t z)) (x, a) ∂volume.prod volume
  simp only [Function.uncurry] at this
  --> this : … + g.q * ∫ (x : Space), g.e x * w x ^ 2 ∂volume - 2 * (… * ∫ (x : Space), g.e x * w x ∂volume) ≤ π / 2 * ∫ (a : Space × Space), ∫ (x : ℝ) in Set.Ioc 0 (π / 2), H (rot x a) ∂volume.prod volume
  rw [← Measure.volume_eq_prod, ← integral_integral_swap J, setIntegral_congr_fun measurableSet_Ioc H3, H2, setIntegral_const, volume_real_Ioc_of_le (by positivity), smul_eq_mul] at this
  --> this : … ≤ π / 2 * ((π / 2 - 0) * (g.q / (2 * a) * ∫ (x : Space), g.e x * ∑ k, ((dk k) w) x ^ 2))
  have q := Gau.qpos hg
  --> q : 0 < g.q
  rw [← sub_nonneg] at this ⊢
  --> this : 0 ≤ … - ((∫ (x : Space), g.e x * w x ^ 2 ∂volume) * g.q + g.q * ∫ (x : Space), g.e x * w x ^ 2 ∂volume - 2 * ((∫ (x : Space), g.e x * w x ∂volume) * ∫ (x : Space), g.e x * w x ∂volume))
  --> ⊢ 0 ≤ (… + …) - ∫ (x : Space), g.e x * w x ^ 2
  refine (div_nonneg this (by positivity : 0 ≤ 2*g.q)).trans_eq ?_
  --> ⊢ (π / 2 * ((π / 2 - 0) * (g.q / (2 * a) * …)) - ((∫ (x : Space), g.e x * w x ^ 2 ∂volume) * g.q + g.q * ∫ (x : Space), g.e x * w x ^ 2 ∂volume - 2 * ((∫ (x : Space), g.e x * w x ∂volume) * ∫ (x : Space), g.e x * w x ∂volume))) / (2 * g.q) = ((∫ (x : Space), g.e x * w x) ^ 2 / g.q + π ^ 2 / (16 * a) * ∫ (x : Space), g.e x * ∑ k, ((dk k) w) x ^ 2) - ∫ (x : Space), g.e x * w x ^ 2
  field_simp; /-> ⊢ ((π * (π - 2 * 0) * g.q * ∫ (x : Space), g.e x * ∑ x_1, ((dk x_1) w) x ^ 2) - 2 ^ 3 * a * ((g.q * …) * (1 + 1) - 2 * … ^ 2)) * 16 = 2 ^ 4 * ((a * (∫ (x : Space), g.e x * w x ∂volume) ^ 2 * 16 + π ^ 2 * g.q * ∫ (x : Space), g.e x * ∑ x_1, ((dk x_1) w) x ^ 2) - (g.q * a * ∫ (x : Space), g.e x * w x ^ 2 ∂volume) * 16) -/ ring
lemma poinc {g : Gau} (hg : 0 < g.a) (w : V) : Sf g.v (ml w w) ≤ Sf g.v w^2 / g.q + π^2/(16*g.a) * ∑ k, Sf g.v (ml (dk k w) (dk k w)) := by
  have := poinc0 hg (SchwartzMap.compSubConstCLM ℝ (-g.P) w)
  --> this : ∫ (x : Space), { a := g.a, P := 0 }.e x * ((SchwartzMap.compSubConstCLM ℝ (-g.P)) w) x ^ 2 ≤ (∫ (x : Space), { a := g.a, P := 0 }.e x * ((SchwartzMap.compSubConstCLM ℝ (-g.P)) w) x) ^ 2 / { a := g.a, P := 0 }.q + π ^ 2 / (16 * g.a) * ∫ (x : Space), { a := g.a, P := 0 }.e x * ∑ k, ((dk k) ((SchwartzMap.compSubConstCLM ℝ (-g.P)) w)) x ^ 2
  have e (f : V) : Sf g.v f = ∫ x, Gau.e ⟨g.a,0⟩ x * f (x+g.P) := by
    rw [Sf_def, ← integral_add_right_eq_self _ g.P]; /-> ⊢ ∫ (x : Space), g.v (x + g.P) * f (x + g.P) ∂volume = ∫ (x : Space), { a := g.a, P := 0 }.e x * f (x + g.P) -/ simp [Gau.ap hg, Gau.e]
  have d (k : Fin 3) (x : Space) : dk k (SchwartzMap.compSubConstCLM ℝ (-g.P) w) x = dk k w (x+g.P) := by
    rw [dk_ap, dk_ap, ← fderiv_comp_add_right]; congr 2; funext y; /-> y : Space  ⊢ ((SchwartzMap.compSubConstCLM ℝ (-g.P)) w) y = w (y + g.P) -/ simp
  rw [← map_sum]; simp only [e]
  --> ⊢ ∫ (x : Space), { a := g.a, P := 0 }.e x * ((ml w) w) (x + g.P) ≤ (∫ (x : Space), { a := g.a, P := 0 }.e x * w (x + g.P)) ^ 2 / g.q + π ^ 2 / (16 * g.a) * ∫ (x : Space), { a := g.a, P := 0 }.e x * (∑ x, (ml ((dk x) w)) ((dk x) w)) (x + g.P)
  simpa [d, sq, Gau.q] using this
lemma Sf_le {f : V} {c : ℝ} (h : ∀ x, f x ≤ c) (w : V) : Sf f (ml w w) ≤ c * Sf w w := by
  rw [Sf_def, Sf_def, ← integral_const_mul]
  --> ⊢ ∫ (x : Space), f x * ((ml w) w) x ≤ ∫ (a : Space), c * (w a * w a)
  exact integral_mono (V_int _ _) ((V_int _ _).const_mul _) fun x => mul_le_mul_of_nonneg_right (h x) (mul_self_nonneg _)
lemma apriori (n : ℕ) (g : ℕ → Gau) (c : ℕ → ℝ) (U : V) (k t : ℝ) (hg : ∀ i, 0 < (g i).a) (hc : ∀ i < n, 0 ≤ c i)
    (h1 : ∀ x, (U - ∑ i ∈ range n, c i • (g i).v) x ≤ k) (h2 : ∀ x, (∑ i ∈ range n, (c i * (π^2/(16*(g i).a))) • (g i).v) x ≤ t) (w : V) :
    Sf U (ml w w) ≤ k * Sf w w + t * Kf w w + ∑ i ∈ range n, c i/(g i).q * Sf (g i).v w^2 := by
  have a := Sf_le h1 w
  --> a : (Sf (U - ∑ i ∈ range n, c i • (g i).v)) ((ml w) w) ≤ k * (Sf w) w
  have b := sum_le_sum fun k (_ : k ∈ univ) => Sf_le h2 (dk k w)
  --> b : ∑ i, (Sf (∑ i ∈ range n, (c i * (π ^ 2 / (16 * (g i).a))) • (g i).v)) ((ml ((dk i) w)) ((dk i) w)) ≤ ∑ i, t * (Sf ((dk i) w)) ((dk i) w)
  rw [← mul_sum, ← Kf_def] at b
  --> b : … ≤ t * (Kf w) w
  simp only [map_sub, map_sum, map_smul, LinearMap.sub_apply, LinearMap.sum_apply, LinearMap.smul_apply, smul_eq_mul] at a b
  --> a : (Sf U) ((ml w) w) - ∑ x ∈ range n, c x * (Sf (g x).v) ((ml w) w) ≤ k * (Sf w) w
  --> b : ∑ x, ∑ x_1 ∈ range n, c x_1 * (π ^ 2 / (16 * (g x_1).a)) * (Sf (g x_1).v) ((ml ((dk x) w)) ((dk x) w)) ≤ t * (Kf w) w
  rw [sum_comm] at b; simp only [← mul_sum] at b
  --> b : ∑ x ∈ range n, c x * (π ^ 2 / (16 * (g x).a)) * ∑ i, (Sf (g x).v) ((ml ((dk i) w)) ((dk i) w)) ≤ t * (Kf w) w
  have : ∑ i ∈ range n, c i * Sf (g i).v (ml w w) ≤ ∑ i ∈ range n, (c i/(g i).q * Sf (g i).v w^2 + c i * (π^2/(16*(g i).a)) * ∑ k, Sf (g i).v (ml (dk k w) (dk k w))) :=
    sum_le_sum fun i hi => (mul_le_mul_of_nonneg_left (poinc (hg i) w) (hc i (mem_range.1 hi))).trans_eq (by ring)
  rw [sum_add_distrib] at this; /-> this : … ≤ ∑ x ∈ range n, c x / (g x).q * (Sf (g x).v) w ^ 2 + ∑ x ∈ range n, c x * (π ^ 2 / (16 * (g x).a)) * ∑ k, (Sf (g x).v) ((ml ((dk k) w)) ((dk k) w)) -/ linarith
end BH
end
noncomputable section
namespace BH
open MeasureTheory Finset
open scoped TensorProduct
abbrev Cf (n : ℕ) := Fin n → X
def Av {J : Type} [Fintype J] {n} (f : J → Cf n → ℝ) (r : ℝ) : Prop := (∀ j, Integrable (f j)) ∧ (∑ j, ∫ l, f j l) / n.factorial = r
section
variable {J : Type} [Fintype J] {n : ℕ} {f g : J → Cf n → ℝ} {a b : ℝ}
lemma Av.add (h : Av f a) (k : Av g b) : Av (fun j l => f j l + g j l) (a+b) :=
  ⟨fun j => (h.1 j).add (k.1 j), by simp only [integral_add (h.1 _) (k.1 _), sum_add_distrib, add_div, h.2, k.2]⟩
lemma Av.mul (h : Av f a) (c : ℝ) : Av (fun j l => c * f j l) (c*a) :=
  ⟨fun j => (h.1 j).const_mul c, by simp only [integral_const_mul, ← mul_sum, mul_div_assoc, h.2]⟩
lemma Av.sub (h : Av f a) (k : Av g b) : Av (fun j l => f j l - g j l) (a-b) := by simpa [sub_eq_add_neg] using h.add (k.mul (-1))
lemma Av.sum {ι} (s : Finset ι) {f : ι → J → Cf n → ℝ} {a : ι → ℝ} (h : ∀ i, Av (f i) (a i)) : Av (fun j l => ∑ i ∈ s, f i j l) (∑ i ∈ s, a i) := by
  classical
  induction s using Finset.induction with
  --> ⊢ Av (fun j l => ∑ i ∈ ∅, f i j l) (∑ i ∈ ∅, a i)
  | empty => simp [Av]
  --> i : ι;  hi : i ∉ s;  ih : Av (fun j l => ∑ i ∈ s, f i j l) (∑ i ∈ s, a i)
  --> ⊢ Av (fun j l => ∑ i ∈ insert i s, f i j l) (∑ i ∈ insert i s, a i)
  | insert i s hi ih => simpa [hi] using (h i).add ih
lemma Av.le (h : Av f a) (k : Av g b) (e : ∀ j l, f j l ≤ g j l) : a ≤ b := by
  rw [← h.2, ← k.2]; /-> ⊢ (∑ j, ∫ (l : Cf n), f j l) / ↑n.factorial ≤ (∑ j, ∫ (l : Cf n), g j l) / ↑n.factorial -/ exact div_le_div_of_nonneg_right (sum_le_sum fun j _ => integral_mono (h.1 j) (k.1 j) (e j)) (by positivity)
lemma Av.eq (h : Av f a) (k : Av g b) (e : ∀ j l, f j l = g j l) : a = b := le_antisymm (h.le k fun j l => (e j l).le) (k.le h fun j l => (e j l).ge)
lemma Av.fub [MeasureSpace J] [IsFiniteMeasure (volume : Measure J)] [MeasurableSingletonClass J] (hJ : ∀ j : J, volume ({j} : Set J) = 1) {Y : Type} [MeasureSpace Y] [SFinite (volume : Measure Y)] {m}
    {e : J × Y × Cf n → Cf m} (he : MeasurePreserving e) {G : Cf m → ℝ} (hG : Integrable G) : Av (fun j l => ∫ y, G (e (j,y,l))) ((∫ v, G v) / n.factorial) := by
  have i : Integrable (fun z => G (e z)) (volume.prod volume) := he.integrable_comp_of_integrable hG
  have k (j : J) : Integrable (fun z => G (e (j,z))) (volume.prod volume) := ae_iff_of_countable.1 i.prod_right_ae j (by simp [hJ])
  refine ⟨fun j => (k j).integral_prod_right, ?_⟩
  --> ⊢ (∑ j, ∫ (l : Cf n), … j l) / ↑n.factorial = (∫ (v : Cf m), G v) / ↑n.factorial
  congr 1
  --> ⊢ ∑ j, ∫ (l : Cf n), (fun j l => ∫ (y : Y), G (e (j, y, l))) j l = ∫ (v : Cf m), G v
  rw [← he.map_eq, integral_map he.aemeasurable (by rw [he.map_eq]; exact hG.1), Measure.volume_eq_prod, integral_prod _ i, integral_fintype .of_finite]
  --> ⊢ … = ∑ x, volume.real {x} • ∫ (y : Y × Cf n), G (e (x, y))
  simp only [Measure.real, hJ, ENNReal.toReal_one, one_smul]
  --> ⊢ ∑ x, ∫ (l : Cf n) (y : Y), G (e (x, y, l)) = ∑ x, ∫ (y : Y × Cf n), G (e (x, y))
  exact sum_congr rfl fun j _ => (integral_prod_symm _ (k j)).symm
end
section
variable {A B C : Type} [MeasureSpace A] [MeasureSpace B] [MeasureSpace C] [SigmaFinite (volume : Measure A)] [SigmaFinite (volume : Measure B)] [SigmaFinite (volume : Measure C)]
instance (priority := high) sfp : SigmaFinite (volume : Measure (A × B)) := Measure.prod.instSigmaFinite
lemma mp_as : MeasurePreserving fun z : (A × B) × C => (z.1.1, z.1.2, z.2) := volume_preserving_prodAssoc
lemma mp_as' : MeasurePreserving fun z : A × B × C => ((z.2.1, z.1), z.2.2) :=
  (Measure.measurePreserving_swap.prod (MeasurePreserving.id volume)).comp (volume_preserving_prodAssoc (α₁ := A) (β₁ := B) (γ₁ := C)).symm
lemma mp_r {f : B → C} (h : MeasurePreserving f) : MeasurePreserving fun z : A × B => (z.1, f z.2) := (MeasurePreserving.id volume).prod h
end
lemma mp1 (n) : MeasurePreserving fun z : Bool × Space × Cf n => cs (z.2.1, z.1) z.2.2 := by
  have := (csE_mp n).comp (mp_as' (A := Bool) (B := Space) (C := Cf n)); /-> this : MeasurePreserving (⇑(csE n) ∘ fun z => ((z.2.1, z.1), z.2.2)) volume volume -/ rwa [csE_eq] at this
lemma mp2 (n) : MeasurePreserving fun z : (Bool × Bool) × (Space × Space) × Cf n => cs (z.2.1.1, z.1.1) (cs (z.2.1.2, z.1.2) z.2.2) :=
  (mp1 (n+1)).comp ((mp_r (A := Bool) ((mp_r (A := Space) (mp1 n)).comp ((mp_as.comp mp_as').comp (mp_r (A := Bool) (mp_as (A := Space) (B := Space) (C := Cf n)))))).comp mp_as)
lemma volB (b : Bool) : volume ({b} : Set Bool) = 1 := Measure.count_singleton b
abbrev T2 := V ⊗[ℝ] V
def gam (u : Fk) : V →ₗ[ℝ] V →ₗ[ℝ] ℝ := ∑ s, ip.compl₁₂ ((an s).flip u) ((an s).flip u)
lemma gam_def (u f g) : gam u f g = ∑ s, ip (an s f u) (an s g u) := by simp [gam]
def a2 (u : Fk) (s : Bool × Bool) : T2 →ₗ[ℝ] Fk := TensorProduct.lift ((an s.2).flip ∘ₗ (an s.1).flip u)
@[simp] lemma a2_t (u s f g) : a2 u s (f ⊗ₜ g) = an s.2 g (an s.1 f u) := rfl
def G2 (u : Fk) : T2 →ₗ[ℝ] T2 →ₗ[ℝ] ℝ := ∑ s, ip.compl₁₂ (a2 u s) (a2 u s)
lemma G2_def (u f g) : G2 u f g = ∑ s, ip (a2 u s f) (a2 u s g) := by simp [G2]
def N2 : Submodule ℝ (Space × Space → ℝ) where
  carrier := {p | Measurable p ∧ ∃ C, ∀ z, |p z| ≤ C * (env z.1 * env z.2)}
  zero_mem' := ⟨measurable_const, 0, by simp⟩
  add_mem' := by
    --> ⊢ ∀ {a b : Space × Space → ℝ}, a ∈ {p | Measurable p ∧ ∃ C, ∀ (z : Space × Space), |p z| ≤ C * (env z.1 * env z.2)} → b ∈ {p | Measurable p ∧ ∃ C, ∀ (z : Space × Space), |p z| ≤ C * (env z.1 * env z.2)} → a + b ∈ {p | Measurable p ∧ ∃ C, ∀ (z : Space × Space), |p z| ≤ C * (env z.1 * env z.2)}
    rintro u w ⟨m, C, h⟩ ⟨m', D, k⟩
    --> u w : Space × Space → ℝ;  m : Measurable u;  C : ℝ
    --> h : ∀ (z : Space × Space), |u z| ≤ C * (env z.1 * env z.2);  m' : Measurable w;  D : ℝ
    --> k : ∀ (z : Space × Space), |w z| ≤ D * (env z.1 * env z.2)
    --> ⊢ u + w ∈ {p | Measurable p ∧ ∃ C, ∀ (z : Space × Space), |p z| ≤ C * (env z.1 * env z.2)}
    exact ⟨m.add m', C+D, fun v => by rw [Pi.add_apply]; /-> v : Space × Space  ⊢ |u v + w v| ≤ (C + D) * (env v.1 * env v.2) -/ linarith [abs_add_le (u v) (w v), h v, k v]⟩
  smul_mem' := by
    --> ⊢ ∀ (c : ℝ) {x : Space × Space → ℝ}, x ∈ {p | Measurable p ∧ ∃ C, ∀ (z : Space × Space), |p z| ≤ C * (env z.1 * env z.2)} → c • x ∈ {p | Measurable p ∧ ∃ C, ∀ (z : Space × Space), |p z| ≤ C * (env z.1 * env z.2)}
    rintro r u ⟨m, C, h⟩
    --> r : ℝ;  u : Space × Space → ℝ;  m : Measurable u;  C : ℝ
    --> h : ∀ (z : Space × Space), |u z| ≤ C * (env z.1 * env z.2)
    --> ⊢ r • u ∈ {p | Measurable p ∧ ∃ C, ∀ (z : Space × Space), |p z| ≤ C * (env z.1 * env z.2)}
    exact ⟨m.const_smul r, |r| * C, fun v => by simp only [Pi.smul_apply, smul_eq_mul, abs_mul, mul_assoc]; gcongr; /-> v : Space × Space  ⊢ |u v| ≤ C * (env v.1 * env v.2) -/ exact h v⟩
def ev : T2 →ₗ[ℝ] (Space × Space → ℝ) := TensorProduct.lift (LinearMap.mk₂ ℝ (fun (f g : V) z => f z.1 * g z.2)
  (by intros; ext; simp; ring) (by intros; ext; simp; ring) (by intros; ext; simp; ring) (by intros; ext; simp; ring))
@[simp] lemma ev_t (f g : V) (z) : ev (f ⊗ₜ g) z = f z.1 * g z.2 := rfl
lemma ev_mem (t : T2) : ev t ∈ N2 := by
  induction t using TensorProduct.induction_on with
  --> ⊢ ev 0 ∈ N2
  | zero => simp
  --> a b : V ⊗[ℝ] V;  h : ev a ∈ N2;  k : ev b ∈ N2  ⊢ ev (a + b) ∈ N2
  | add a b h k => rw [map_add]; /-> ⊢ ev a + ev b ∈ N2 -/ exact add_mem h k
  | tmul f g =>
    --> f g : V  ⊢ ev (f ⊗ₜ[ℝ] g) ∈ N2
    obtain ⟨C, h⟩ := V_env f; obtain ⟨D, k⟩ := V_env g
    --> C : ℝ;  h : ∀ (x : Space), |f x| ≤ C * env x;  D : ℝ;  k : ∀ (x : Space), |g x| ≤ D * env x
    refine ⟨Continuous.measurable (f := fun z : Space × Space => f z.1 * g z.2) (by fun_prop), C*D, fun z => ?_⟩
    --> z : Space × Space  ⊢ |ev (f ⊗ₜ[ℝ] g) z| ≤ C * D * (env z.1 * env z.2)
    rw [ev_t, abs_mul, mul_mul_mul_comm]; /-> ⊢ |f z.1| * |g z.2| ≤ C * env z.1 * (D * env z.2) -/ exact mul_le_mul (h _) (k _) (abs_nonneg _) ((abs_nonneg _).trans (h _))
def s2 (u : Fk) (s : Bool × Bool) (l : Cf 8) (z : Space × Space) : ℝ := u.f 10 (cs (z.1,s.1) (cs (z.2,s.2) l))
lemma s2_mem (u s l) : s2 u s l ∈ N2 := by
  obtain ⟨m, C, h⟩ := u.nice 10
  --> m : Measurable (u.f 10);  C : ℝ;  h : ∀ (v : Fin 10 → X), |u.f 10 v| ≤ C * en v
  exact ⟨m.comp ((mp2 8).measurable.comp (f := fun z => (s,z,l)) (by fun_prop)), C * en l, fun z => (h _).trans_eq (by rw [en_cs, en_cs]; /-> z : Space × Space  ⊢ C * (env (z.1, s.1).1 * (env (z.2, s.2).1 * en l)) = C * en l * (env z.1 * env z.2) -/ ring)⟩
def Adm (W : Space × Space → ℝ) : Prop := Measurable W ∧ Integrable fun z => W z * (env z.1 * env z.2)
lemma Adm.bdd {W} (m : Measurable W) (C) (h : ∀ z, |W z| ≤ C) : Adm W := ⟨m, (env_int.mul_prod env_int).bdd_mul m.aestronglyMeasurable (.of_forall h)⟩
lemma Adm.const (c : ℝ) : Adm fun _ => c := .bdd measurable_const _ fun _ => le_rfl
lemma dom2 {w p q C D e e' : ℝ} (h : |p| ≤ C*e) (k : |q| ≤ D*e') (h0 : 0 ≤ e') (h1 : e' ≤ 1) : ‖w*(p*q)‖ ≤ ‖C*D*(w*e)‖ := by
  have a : |q| ≤ |D| := by nlinarith [le_abs_self D, abs_nonneg D]
  have b := h.trans (le_abs_self _)
  --> b : |p| ≤ |C * e|
  simp only [Real.norm_eq_abs, abs_mul] at *; grw [a, b]; apply le_of_eq; /-> b : |p| ≤ |C| * |e|  ⊢ |w| * (|C| * |e| * |D|) = |C| * |D| * (|w| * |e|) -/ ring
lemma Adm.int {W p q} (h : Adm W) (hp : p ∈ N2) (hq : q ∈ N2) : Integrable fun z => W z * (p z * q z) := by
  obtain ⟨m, C, a⟩ := hp; obtain ⟨m', D, b⟩ := hq
  --> m : Measurable p;  C : ℝ;  a : ∀ (z : Space × Space), |p z| ≤ C * (env z.1 * env z.2)
  --> m' : Measurable q;  D : ℝ;  b : ∀ (z : Space × Space), |q z| ≤ D * (env z.1 * env z.2)
  exact (h.2.const_mul (C*D)).mono (h.1.mul (m.mul m')).aestronglyMeasurable (.of_forall fun z => dom2 (a z) (b z) (mul_pos (env_pos _) (env_pos _)).le (mul_le_one₀ (env_le _) (env_pos _).le (env_le _)))
lemma Adm.int10 {W} (h : Adm W) (u : Fk) : Integrable fun v : Cf 10 => W ((v 0).1, (v 1).1) * (u.f 10 v * u.f 10 v) := by
  obtain ⟨m, C, a⟩ := u.nice 10
  --> m : Measurable (u.f 10);  C : ℝ;  a : ∀ (v : Fin 10 → X), |u.f 10 v| ≤ C * en v
  have M := (h.1.comp (f := fun v : Cf 10 => ((v 0).1, (v 1).1)) (by fun_prop)).mul (m.mul m)
  --> M : Measurable ((W ∘ fun v => ((v 0).1, (v 1).1)) * (u.f 10 * u.f 10))
  refine ((mp2 8).integrable_comp M.aestronglyMeasurable).1 ((((h.2.mul_prod (en_int (n := 8))).comp_snd volume).const_mul (C*C)).mono (M.comp (mp2 8).measurable).aestronglyMeasurable (.of_forall fun z => ?_))
  --> z : (Bool × Bool) × (Space × Space) × (Fin 8 → X)
  --> ⊢ ‖(((W ∘ fun v => ((v 0).1, (v 1).1)) * (u.f 10 * u.f 10)) ∘ fun z => cs (z.2.1.1, z.1.1) (cs (z.2.1.2, z.1.2) z.2.2)) z‖ ≤ ‖C * C * (W z.2.1 * (env z.2.1.1 * env z.2.1.2) * en z.2.2)‖
  refine (dom2 (a _) (a _) (en_pos _).le (en_le _)).trans_eq ?_
  --> ⊢ ‖C * C * ((W ∘ fun v => ((v 0).1, (v 1).1)) ((fun z => …) z) * en ((fun z => cs (z.2.1.1, z.1.1) (cs (z.2.1.2, z.1.2) z.2.2)) z))‖ = …
  simp only [en_cs, mul_assoc]; /-> ⊢ ‖C * (C * ((W ∘ fun v => ((v 0).1, (v 1).1)) (cs (z.2.1.1, z.1.1) (cs (z.2.1.2, z.1.2) z.2.2)) * (env z.2.1.1 * (env z.2.1.2 * en z.2.2))))‖ = ‖C * (C * (W z.2.1 * (env z.2.1.1 * (env z.2.1.2 * en z.2.2))))‖ -/ rfl
def Adm1 (U : Space → ℝ) : Prop := Measurable U ∧ Integrable fun x => U x * env x
lemma Adm1.int10 {U} (h : Adm1 U) (u : Fk) : Integrable fun v : Cf 10 => U (v 0).1 * (u.f 10 v * u.f 10 v) :=
  Adm.int10 (W := fun z => U z.1) ⟨h.1.comp measurable_fst, by simp only [← mul_assoc]; exact h.2.mul_prod env_int⟩ u
lemma Adm1.int {U} (h : Adm1 U) (f g : V) : Integrable fun x => U x * (f x * g x) := by
  obtain ⟨C, a⟩ := V_env f; obtain ⟨D, b⟩ := V_env g
  exact (h.2.const_mul (C*D)).mono (h.1.mul (ml f g).continuous.measurable).aestronglyMeasurable (.of_forall fun z => dom2 (a z) (b z) (env_pos _).le (env_le _))
lemma env_sing : Integrable fun x : Space => env x / ‖x‖ := by
  simpa using sing_int env_int 1 (fun x => by rw [abs_of_pos (env_pos x)]; exact env_le x) 1 (by simp)
lemma inv_le_env (x : Space) : 1/‖x‖ ≤ 1 + 16 * (env x / ‖x‖) := by
  have := env_pos x
  --> this : 0 < env x
  rcases le_total 1 ‖x‖ with h | h
  --> h : 1 ≤ ‖x‖
  · exact (div_le_self zero_le_one h).trans (by simp only [le_add_iff_nonneg_right]; /-> ⊢ 0 ≤ 16 * (env x / ‖x‖) -/ positivity)
  --> h : ‖x‖ ≤ 1
  · refine le_add_of_nonneg_of_le zero_le_one ?_
    --> ⊢ 1 / ‖x‖ ≤ 16 * (env x / ‖x‖)
    rw [← mul_div_assoc]; gcongr; rw [env, le_mul_inv_iff₀ (by positivity)]; grw [h]; /-> ⊢ 1 * (1 + 1) ^ 4 ≤ 16 -/ norm_num
def Wc (z : Space × Space) : ℝ := 1/‖z.1-z.2‖
@[fun_prop] lemma env_m : Measurable env := by unfold env; fun_prop
lemma coul_dom (x y : Space) : 1/‖x-y‖ * env x ≤ env x + 16 * (env (x-y)/‖x-y‖) := by
  have := div_nonneg (env_pos (x-y)).le (norm_nonneg (x-y))
  --> this : 0 ≤ env (x - y) / ‖x - y‖
  nlinarith [inv_le_env (x-y), env_pos x, env_le x]
lemma Wc_adm : Adm Wc := by
  refine ⟨by unfold Wc; fun_prop, ((env_int.mul_prod env_int).add ((env_int.convolution_integrand (ContinuousLinearMap.mul ℝ ℝ) env_sing).const_mul 16)).mono' (Measurable.aestronglyMeasurable (by unfold Wc; fun_prop)) (.of_forall fun z => ?_)⟩
  --> z : Space × Space
  --> ⊢ ‖Wc z * (env z.1 * env z.2)‖ ≤ ((fun z => env z.1 * env z.2) + fun x => 16 * ((ContinuousLinearMap.mul ℝ ℝ) (env x.2)) (env (x.1 - x.2) / ‖x.1 - x.2‖)) z
  have a := env_pos z.1; have b := env_pos z.2
  --> a : 0 < env z.1;  b : 0 < env z.2
  rw [Wc, Real.norm_of_nonneg (by positivity)]
  --> ⊢ 1 / ‖z.1 - z.2‖ * (env z.1 * env z.2) ≤ …
  simp only [Pi.add_apply, ContinuousLinearMap.mul_apply']; /-> ⊢ 1 / ‖z.1 - z.2‖ * (env z.1 * env z.2) ≤ env z.1 * env z.2 + 16 * (env z.2 * (env (z.1 - z.2) / ‖z.1 - z.2‖)) -/ nlinarith [coul_dom z.1 z.2]
def vn (L : List (ℝ × Space)) (x : Space) : ℝ := (L.map fun n => n.1/‖x-n.2‖).sum
lemma adm_pt (R : Space) : Adm1 fun x => 1/‖x-R‖ :=
  ⟨by fun_prop, (env_int.add ((env_sing.comp_sub_right R).const_mul 16)).mono' (Measurable.aestronglyMeasurable (by fun_prop)) (.of_forall fun x => by
    have := env_pos x; rw [Real.norm_of_nonneg (by positivity)]; exact coul_dom x R)⟩
lemma vn_cons (a L) : vn (a :: L) = fun x => a.1 * (1/‖x-a.2‖) + vn L x := by funext x; /-> x : Space  ⊢ vn (a :: L) x = a.1 * (1 / ‖x - a.2‖) + vn L x -/ simp [vn, div_eq_mul_inv]
lemma vn_adm (L) : Adm1 (vn L) := by
  induction L with
  --> ⊢ Adm1 (vn [])
  | nil => exact ⟨measurable_const, by simp [vn]⟩
  --> a : ℝ × Space;  h : Adm1 (vn L)  ⊢ Adm1 (vn (a :: L))
  | cons a L h => rw [vn_cons]; /-> ⊢ Adm1 fun x => a.1 * (1 / ‖x - a.2‖) + vn L x -/ exact ⟨((adm_pt _).1.const_mul _).add h.1, by simp only [add_mul, mul_assoc]; /-> ⊢ Integrable (fun x => a.1 * (1 / ‖x - a.2‖ * env x) + vn L x * env x) volume -/ exact ((adm_pt _).2.const_mul _).add h.2⟩
def Wf {W} (h : Adm W) : T2 →ₗ[ℝ] T2 →ₗ[ℝ] ℝ := LinearMap.mk₂ ℝ (fun a b => ∫ z, W z * (ev a z * ev b z))
  (by intros; /-> m₁✝ m₂✝ n✝ : T2  ⊢ ∫ (z : Space × Space), W z * (ev (m₁✝ + m₂✝) z * ev n✝ z) = (∫ (z : Space × Space), W z * (ev m₁✝ z * ev n✝ z)) + ∫ (z : Space × Space), W z * (ev m₂✝ z * ev n✝ z) -/ simp only [map_add, Pi.add_apply, add_mul, mul_add, integral_add (h.int (ev_mem _) (ev_mem _)) (h.int (ev_mem _) (ev_mem _))])
  (by intros; simp only [map_smul, Pi.smul_apply, smul_eq_mul, ← integral_const_mul]; congr! 2; /-> c✝ : ℝ;  m✝ n✝ : T2;  x✝ : Space × Space  ⊢ W x✝ * (c✝ * ev m✝ x✝ * ev n✝ x✝) = c✝ * (W x✝ * (ev m✝ x✝ * ev n✝ x✝)) -/ ring)
  (by intros; /-> m✝ n₁✝ n₂✝ : T2  ⊢ ∫ (z : Space × Space), W z * (ev m✝ z * ev (n₁✝ + n₂✝) z) = (∫ (z : Space × Space), W z * (ev m✝ z * ev n₁✝ z)) + ∫ (z : Space × Space), W z * (ev m✝ z * ev n₂✝ z) -/ simp only [map_add, Pi.add_apply, add_mul, mul_add, integral_add (h.int (ev_mem _) (ev_mem _)) (h.int (ev_mem _) (ev_mem _))])
  (by intros; simp only [map_smul, Pi.smul_apply, smul_eq_mul, ← integral_const_mul]; congr! 2; /-> c✝ : ℝ;  m✝ n✝ : T2;  x✝ : Space × Space  ⊢ W x✝ * (ev m✝ x✝ * (c✝ * ev n✝ x✝)) = c✝ * (W x✝ * (ev m✝ x✝ * ev n✝ x✝)) -/ ring)
lemma Wf_def {W} (h : Adm W) (a b) : Wf h a b = ∫ z, W z * (ev a z * ev b z) := rfl
def Di (i : Fin 10) (k : Fin 3) (F : Cf 10 → ℝ) (v : Cf 10) : ℝ := deriv (fun t : ℝ => F fun j => ((v j).1 + t • (if j = i then ek k else 0), (v j).2)) 0
def K1 (u : Fk) : ℝ := (∫ v, ∑ k, Di 0 k (u.f 10) v^2) / (9:ℕ).factorial
def P1 (u : Fk) (U : Space → ℝ) : ℝ := (∫ v : Cf 10, U (v 0).1 * (u.f 10 v * u.f 10 v)) / (9:ℕ).factorial
def P2 (u : Fk) (W : Space × Space → ℝ) : ℝ := (∫ v : Cf 10, W ((v 0).1, (v 1).1) * (u.f 10 v * u.f 10 v)) / (8:ℕ).factorial
def En (u : Fk) : ℝ := 1/2 * K1 u - P1 u (vn nuclei) + 1/2 * P2 u Wc + nuclearRepulsion nuclei * ip u u
def KI (u : Fk) : Prop := Integrable fun v => ∑ k, Di 0 k (u.f 10) v^2
lemma av_P2 {W} (h : Adm W) (u) : Av (fun s l => ∫ z, W z * (s2 u s l z * s2 u s l z)) (P2 u W) :=
  Av.fub (fun j => by rw [show j = (j.1,j.2) from rfl, ← Set.singleton_prod_singleton, Measure.volume_eq_prod, Measure.prod_prod, volB, volB, mul_one]) (mp2 8) (h.int10 u)
lemma a2_f (u s t l) : (a2 u s t).f 8 l = ∫ z, 1 * (ev t z * s2 u s l z) := by
  have I (t) := (Adm.const 1).int (ev_mem t) (s2_mem u s l)
  --> I : ∀ (t : T2), Integrable (fun z => 1 * (ev t z * s2 u s l z)) volume
  induction t using TensorProduct.induction_on with
  --> ⊢ ((a2 u s) 0).f 8 l = ∫ (z : Space × Space), 1 * (ev 0 z * s2 u s l z)
  | zero => simp
  --> a b : V ⊗[ℝ] V;  h : ((a2 u s) a).f 8 l = ∫ (z : Space × Space), 1 * (ev a z * s2 u s l z)
  --> k : ((a2 u s) b).f 8 l = ∫ (z : Space × Space), 1 * (ev b z * s2 u s l z)
  --> ⊢ ((a2 u s) (a + b)).f 8 l = ∫ (z : Space × Space), 1 * (ev (a + b) z * s2 u s l z)
  | add a b h k => simp only [map_add, f_add, h, k, Pi.add_apply, add_mul, mul_add, integral_add (I _) (I _)]
  | tmul f g =>
    --> f g : V  ⊢ ((a2 u s) (f ⊗ₜ[ℝ] g)).f 8 l = ∫ (z : Space × Space), 1 * (ev (f ⊗ₜ[ℝ] g) z * s2 u s l z)
    rw [Measure.volume_eq_prod, integral_prod_symm _ (I _)]
    --> ⊢ ((a2 u s) (f ⊗ₜ[ℝ] g)).f 8 l = ∫ (y : Space) (x : Space), 1 * (ev (f ⊗ₜ[ℝ] g) (x, y) * s2 u s l (x, y))
    simp only [a2_t, an_f, ← integral_const_mul, ev_t, s2]; congr! 4; /-> x✝¹ x✝ : Space  ⊢ g x✝¹ * (f x✝ * u.f (8 + 1 + 1) (cs (x✝, s.1) (cs (x✝¹, s.2) l))) = 1 * (f x✝ * g x✝¹ * u.f 10 (cs (x✝, s.1) (cs (x✝¹, s.2) l))) -/ ring
lemma av_G2 {u} (h : Sec 10 u) (a b) : Av (fun s l => (a2 u s a).f 8 l * (a2 u s b).f 8 l) (G2 u a b) := by
  have (s : Bool × Bool) : Sec 8 (a2 u s a) := by
    induction a using TensorProduct.induction_on with
    --> ⊢ Sec 8 ((a2 u s) 0)
    | zero => simp [Sec]
    --> a b : V ⊗[ℝ] V;  h : Sec 8 ((a2 u s) a);  k : Sec 8 ((a2 u s) b)  ⊢ Sec 8 ((a2 u s) (a + b))
    | add a b h k => intro m hm v; /-> m : ℕ;  hm : m ≠ 8;  v : Fin m → X  ⊢ ((a2 u s) (a + b)).f m v = 0 -/ simp [h m hm, k m hm]
    --> f g : V  ⊢ Sec 8 ((a2 u s) (f ⊗ₜ[ℝ] g))
    | tmul f g => exact (h.an _ _).an _ _
  exact ⟨fun _ => ip_int _ _ _, by simp only [G2_def, (this _).ip, sum_div]⟩
lemma bazley {u} (hu : Sec 10 u) {W R} (hW : Adm W) (hR : Adm R) (h : ∀ z : Space × Space, z.1 ≠ z.2 → 0 < R z ∧ 1 ≤ R z * W z) {ι} (s : Finset ι) (x c : ι → T2) :
    2 * ∑ p ∈ s, G2 u (c p) (x p) - ∑ p ∈ s, ∑ q ∈ s, Wf hR (x q) (x p) * G2 u (c p) (c q) ≤ P2 u W := by
  refine (((Av.sum s fun p => av_G2 hu _ _).mul 2).sub (Av.sum s fun p => Av.sum s fun q => (av_G2 hu _ _).mul _)).le (av_P2 hW u) fun j l => ?_
  --> j : Bool × Bool;  l : Cf 8
  --> ⊢ 2 * ∑ i ∈ s, ((a2 u j) (c i)).f 8 l * ((a2 u j) (x i)).f 8 l - ∑ i ∈ s, ∑ i_1 ∈ s, ((Wf hR) (x i_1)) (x i) * (((a2 u j) (c i)).f 8 l * ((a2 u j) (c i_1)).f 8 l) ≤ ∫ (z : Space × Space), W z * (s2 u j l z * s2 u j l z)
  let y := ∑ p ∈ s, (a2 u j (c p)).f 8 l • x p
  have I := (Adm.const 1).int (ev_mem y) (s2_mem u j l)
  --> I : Integrable (fun z => 1 * (ev y z * s2 u j l z)) volume
  have I2 := hR.int (ev_mem y) (ev_mem y)
  --> I2 : Integrable (fun z => R z * (ev y z * ev y z)) volume
  trans 2 * (a2 u j y).f 8 l - Wf hR y y
  --> ⊢ … ≤ 2 * ((a2 u j) y).f 8 l - ((Wf hR) y) y
  · simp only [y, map_sum, map_smul, f_sum, f_smul, LinearMap.sum_apply, LinearMap.smul_apply, smul_eq_mul, mul_sum]
    --> ⊢ ∑ i ∈ s, 2 * (((a2 u j) (c i)).f 8 l * ((a2 u j) (x i)).f 8 l) - … ≤ ∑ i ∈ s, 2 * (((a2 u j) (c i)).f 8 l * ((a2 u j) (x i)).f 8 l) - ∑ x_1 ∈ s, ∑ i ∈ s, ((a2 u j) (c x_1)).f 8 l * (((a2 u j) (c i)).f 8 l * ((Wf hR) (x i)) (x x_1))
    apply le_of_eq; congr! 3; /-> x✝¹ : ι;  a✝¹ : x✝¹ ∈ s;  x✝ : ι;  a✝ : x✝ ∈ s  ⊢ ((Wf hR) (x x✝)) (x x✝¹) * (((a2 u j) (c x✝¹)).f 8 l * ((a2 u j) (c x✝)).f 8 l) = ((a2 u j) (c x✝¹)).f 8 l * (((a2 u j) (c x✝)).f 8 l * ((Wf hR) (x x✝)) (x x✝¹)) -/ ring
  --> ⊢ 2 * ((a2 u j) y).f 8 l - ((Wf hR) y) y ≤ ∫ (z : Space × Space), W z * (s2 u j l z * s2 u j l z)
  rw [a2_f, Wf_def, ← integral_const_mul, ← integral_sub (I.const_mul _) I2]
  --> ⊢ ∫ (a : Space × Space), 2 * (1 * (ev y a * s2 u j l a)) - R a * (ev y a * ev y a) ≤ …
  refine integral_mono_ae ((I.const_mul _).sub I2) (hW.int (s2_mem ..) (s2_mem ..)) ?_
  --> ⊢ (fun a => …) ≤ᵐ[volume] fun z => W z * (s2 u j l z * s2 u j l z)
  have : ∀ᵐ z : Space × Space, z.1 ≠ z.2 := (Measure.ae_prod_iff_ae_ae (measurableSet_eq_fun measurable_fst measurable_snd).compl).2 (.of_forall fun x => by simp [ae_iff])
  filter_upwards [this] with z hz
  --> z : Space × Space;  hz : z.1 ≠ z.2
  --> ⊢ 2 * (1 * (ev y z * s2 u j l z)) - R z * (ev y z * ev y z) ≤ W z * (s2 u j l z * s2 u j l z)
  obtain ⟨a, b⟩ := h z hz
  --> a : 0 < R z;  b : 1 ≤ R z * W z
  apply le_of_mul_le_mul_left _ a
  --> ⊢ R z * (2 * (1 * (ev y z * s2 u j l z)) - R z * (ev y z * ev y z)) ≤ R z * (W z * (s2 u j l z * s2 u j l z))
  nlinarith [sq_nonneg (R z * ev y z - s2 u j l z), mul_le_mul_of_nonneg_right b (sq_nonneg (s2 u j l z))]
def Vf : V →ₗ[ℝ] V →ₗ[ℝ] ℝ := LinearMap.mk₂ ℝ (fun f g => ∫ x, vn nuclei x * (f x * g x))
  (by intros; /-> m₁✝ m₂✝ n✝ : V  ⊢ ∫ (x : Space), vn nuclei x * ((m₁✝ + m₂✝) x * n✝ x) = (∫ (x : Space), vn nuclei x * (m₁✝ x * n✝ x)) + ∫ (x : Space), vn nuclei x * (m₂✝ x * n✝ x) -/ simp only [SchwartzMap.add_apply, add_mul, mul_add, integral_add ((vn_adm _).int _ _) ((vn_adm _).int _ _)])
  (by intros; simp only [SchwartzMap.smul_apply, smul_eq_mul, ← integral_const_mul]; congr! 2; /-> c✝ : ℝ;  m✝ n✝ : V;  x✝ : Space  ⊢ vn nuclei x✝ * (c✝ * m✝ x✝ * n✝ x✝) = c✝ * (vn nuclei x✝ * (m✝ x✝ * n✝ x✝)) -/ ring)
  (by intros; /-> m✝ n₁✝ n₂✝ : V  ⊢ ∫ (x : Space), vn nuclei x * (m✝ x * (n₁✝ + n₂✝) x) = (∫ (x : Space), vn nuclei x * (m✝ x * n₁✝ x)) + ∫ (x : Space), vn nuclei x * (m✝ x * n₂✝ x) -/ simp only [SchwartzMap.add_apply, add_mul, mul_add, integral_add ((vn_adm _).int _ _) ((vn_adm _).int _ _)])
  (by intros; simp only [SchwartzMap.smul_apply, smul_eq_mul, ← integral_const_mul]; congr! 2; /-> c✝ : ℝ;  m✝ n✝ : V;  x✝ : Space  ⊢ vn nuclei x✝ * (m✝ x✝ * (c✝ * n✝ x✝)) = c✝ * (vn nuclei x✝ * (m✝ x✝ * n✝ x✝)) -/ ring)
lemma Vf_def (f g) : Vf f g = ∫ x, vn nuclei x * (f x * g x) := rfl
def Hf : V →ₗ[ℝ] V →ₗ[ℝ] ℝ := (1/2 : ℝ) • Kf - Vf
lemma Hf_def (f g) : Hf f g = 1/2 * Kf f g - Vf f g := rfl
def E1 (u : Fk) : ℝ := 1/2 * K1 u - P1 u (vn nuclei)
section
variable {u : Fk} {w : Bool → Cf 9 → V} (hw : ∀ s l x, u.f 10 (cs (x,s) l) = w s l x)
include hw
lemma av_gam (h : Sec 10 u) (f g) : Av (fun s l => Sf f (w s l) * Sf g (w s l)) (gam u f g) := by
  have (s : Bool) (l : Cf 9) (f : V) : Sf f (w s l) = (an s f u).f 9 l := by simp only [an_f, hw, Sf_def]
  simp only [this]
  --> ⊢ Av (fun s l => (((an s) f) u).f 9 l * (((an s) g) u).f 9 l) (((gam u) f) g)
  exact ⟨fun _ => ip_int _ _ _, by simp only [gam_def, (h.an _ _).ip, sum_div]⟩
lemma Di_cs (k s l x) : Di 0 k (u.f 10) (cs (x,s) l) = dk k (w s l) x := by
  rw [dk_ap, ← (w s l).differentiableAt.lineDeriv_eq_fderiv, lineDeriv, Di]; congr 1; funext t
  --> t : ℝ
  --> ⊢ (u.f 10 fun j => ((cs (x, s) l j).1 + t • if j = 0 then ek k else 0, (cs (x, s) l j).2)) = (w s l) (x + t • ek k)
  rw [← hw]; congr 1; funext j; /-> j : Fin 10  ⊢ ((cs (x, s) l j).1 + t • if j = 0 then ek k else 0, (cs (x, s) l j).2) = cs (x + t • ek k, s) l j -/ cases j using Fin.cases <;> simp
lemma av_E1 (h : KI u) : Av (fun s l => Hf (w s l) (w s l)) (E1 u) := by
  have a := Av.fub volB (mp1 9) h
  --> a : Av (fun j l => ∫ (y : Space), ∑ k, Di 0 k (u.f 10) (cs ((j, y, l).2.1, (j, y, l).1) (j, y, l).2.2) ^ 2) ((∫ (v : Cf (9 + 1)), ∑ k, Di 0 k (u.f 10) v ^ 2) / ↑(Nat.factorial 9))
  have b := Av.fub volB (mp1 9) ((vn_adm nuclei).int10 u)
  --> b : Av (fun j l => ∫ (y : Space), vn nuclei (cs ((j, y, l).2.1, (j, y, l).1) (j, y, l).2.2 0).1 * (u.f 10 (cs ((j, y, l).2.1, (j, y, l).1) (j, y, l).2.2) * u.f 10 (cs ((j, y, l).2.1, (j, y, l).1) (j, y, l).2.2))) ((∫ (v : Cf (9 + 1)), vn nuclei (v 0).1 * (u.f 10 v * u.f 10 v)) / ↑(Nat.factorial 9))
  have := (a.mul (1/2)).sub b
  convert this using 3
  --> x✝¹ : Bool;  x✝ : Cf 9
  --> ⊢ (Hf (w x✝¹ x✝)) (w x✝¹ x✝) = (1 / 2 * ∫ (y : Space), ∑ k, Di 0 k (u.f 10) (cs ((x✝¹, y, x✝).2.1, (x✝¹, y, x✝).1) (x✝¹, y, x✝).2.2) ^ 2) - ∫ (y : Space), vn nuclei (cs ((x✝¹, y, x✝).2.1, (x✝¹, y, x✝).1) (x✝¹, y, x✝).2.2 0).1 * (u.f 10 (cs ((x✝¹, y, x✝).2.1, (x✝¹, y, x✝).1) (x✝¹, y, x✝).2.2) * u.f 10 (cs ((x✝¹, y, x✝).2.1, (x✝¹, y, x✝).1) (x✝¹, y, x✝).2.2))
  · simp only [Hf_def, Di_cs hw, hw, Fin.cons_zero, Vf_def, Kf_def, sq, Sf_def]
    --> ⊢ (1 / 2 * ∑ k, ∫ (x : Space), ((dk k) (w x✝¹ x✝)) x * ((dk k) (w x✝¹ x✝)) x) - ∫ (x : Space), vn nuclei x * ((w x✝¹ x✝) x * (w x✝¹ x✝) x) = (1 / 2 * ∫ (y : Space), ∑ x, ((dk x) (w x✝¹ x✝)) y * ((dk x) (w x✝¹ x✝)) y) - ∫ (x : Space), vn nuclei x * ((w x✝¹ x✝) x * (w x✝¹ x✝) x)
    rw [integral_finset_sum _ fun _ _ => V_int _ _]
  --> ⊢ E1 u = 1 / 2 * ((∫ (v : Cf (9 + 1)), ∑ k, Di 0 k (u.f 10) v ^ 2) / ↑(Nat.factorial 9)) - (∫ (v : Cf (9 + 1)), vn nuclei (v 0).1 * (u.f 10 v * u.f 10 v)) / ↑(Nat.factorial 9)
  · rfl
end
def HI {α} [MeasureSpace α] (f : α → ℝ) (r : ℝ) : Prop := Integrable f ∧ ∫ x, f x = r
section
variable {α : Type} [MeasureSpace α] {f g : α → ℝ} {a b : ℝ}
lemma HI.add (h : HI f a) (k : HI g b) : HI (fun x => f x + g x) (a+b) := ⟨h.1.add k.1, by rw [integral_add h.1 k.1, h.2, k.2]⟩
lemma HI.mul (h : HI f a) (c : ℝ) : HI (fun x => c * f x) (c*a) := ⟨h.1.const_mul c, by rw [integral_const_mul, h.2]⟩
lemma HI.sum {ι} (s : Finset ι) {f : ι → α → ℝ} {a : ι → ℝ} (h : ∀ i ∈ s, HI (f i) (a i)) : HI (fun x => ∑ i ∈ s, f i x) (∑ i ∈ s, a i) := …  -- left out, as it's much like another proof
lemma HI.cg (h : HI f a) (e : ∀ x, f x = g x) (k : a = b) : HI g b := by rwa [← funext e, ← k]
lemma HI.le (h : HI f a) (k : HI g b) (e : ∀ x, f x ≤ g x) : a ≤ b := by rw [← h.2, ← k.2]; exact integral_mono h.1 k.1 e
lemma perm_mp [SigmaFinite (volume : Measure α)] (p : Equiv.Perm (Fin 10)) : ∃ e : (Fin 10 → α) ≃ᵐ (Fin 10 → α), MeasurePreserving e ∧ ∀ v, v ∘ p = e v :=
  ⟨(MeasurableEquiv.piCongrLeft (fun _ => α) p).symm, (volume_measurePreserving_piCongrLeft _ p).symm, fun _ => rfl⟩
end
lemma HI.perm {f : Cf 10 → ℝ} {a} (h : HI f a) (p : Equiv.Perm (Fin 10)) : HI (fun v : Cf 10 => f (v ∘ p)) a := by
  obtain ⟨e, m, k⟩ := perm_mp (α := X) p
  --> e : (Fin 10 → X) ≃ᵐ (Fin 10 → X);  m : MeasurePreserving (⇑e) volume volume
  --> k : ∀ (v : Fin 10 → X), v ∘ ⇑p = e v
  simp only [k]; /-> ⊢ HI (fun v => f (e v)) a -/ exact ⟨m.integrable_comp_of_integrable h.1, (m.integral_comp' f).trans h.2⟩
lemma sq_perm (u : Fk) (p : Equiv.Perm (Fin 10)) (v : Cf 10) : u.f 10 (v ∘ p) * u.f 10 (v ∘ p) = u.f 10 v * u.f 10 v := by
  rw [u.an, mul_mul_mul_comm, sg_sq, one_mul]
lemma hi_ip {u} (h : Sec 10 u) (w : Fk) : HI (fun v => u.f 10 v * w.f 10 v) (3628800 * ip u w) := ⟨ip_int .., by rw [h.ip]; norm_num [Nat.factorial]; /-> ⊢ ∫ (x : Fin 10 → X), u.f 10 x * w.f 10 x = 3628800 * ((∫ (x : Fin 10 → X), u.f 10 x * w.f 10 x) / 3628800) -/ ring⟩
lemma hi_P2 {W} (h : Adm W) (u : Fk) {i j : Fin 10} (e : i ≠ j) : HI (fun v : Cf 10 => W ((v i).1, (v j).1) * (u.f 10 v * u.f 10 v)) (40320 * P2 u W) := by
  have : ∀ i j : Fin 10, i ≠ j → (Equiv.swap (Equiv.swap 0 i 1) j * Equiv.swap 0 i : Equiv.Perm (Fin 10)) 0 = i := by decide
  refine (HI.perm ⟨h.int10 u, rfl⟩ (Equiv.swap (Equiv.swap 0 i 1) j * Equiv.swap 0 i)).cg (fun v => ?_) (by norm_num [P2, Nat.factorial]; /-> ⊢ ∫ (x : Cf 10), W ((x 0).1, (x 1).1) * (u.f 10 x * u.f 10 x) = 40320 * ((∫ (v : Cf 10), W ((v 0).1, (v 1).1) * (u.f 10 v * u.f 10 v)) / 40320) -/ ring)
  --> v : Cf 10
  --> ⊢ W (((v ∘ ⇑(Equiv.swap ((Equiv.swap 0 i) 1) j * Equiv.swap 0 i)) 0).1, ((v ∘ ⇑(Equiv.swap ((Equiv.swap 0 i) 1) j * Equiv.swap 0 i)) 1).1) * (u.f 10 (v ∘ ⇑(Equiv.swap ((Equiv.swap 0 i) 1) j * Equiv.swap 0 i)) * u.f 10 (v ∘ ⇑(Equiv.swap ((Equiv.swap 0 i) 1) j * Equiv.swap 0 i))) = …
  rw [sq_perm, Function.comp_apply, this i j e]; /-> ⊢ W ((v i).1, …) * (u.f 10 v * u.f 10 v) = … -/ simp
def zp (s : Fin 10 → Bool) (x : Fin 10 → Space) : Cf 10 := fun i => (x i, s i)
def zE : (Fin 10 → Space) × (Fin 10 → Bool) ≃ᵐ Cf 10 := (MeasurableEquiv.arrowProdEquivProdArrow Space Bool (Fin 10)).symm
lemma zE_mp : MeasurePreserving zE (volume.prod volume) volume := (volume_measurePreserving_arrowProdEquivProdArrow Space Bool (Fin 10)).symm
lemma HI.spin {f : Cf 10 → ℝ} {a} (h : HI f a) : (∀ s, Integrable fun x => f (zp s x)) ∧ ∑ s, ∫ x, f (zp s x) = a := by
  have i : Integrable (fun z => f (zE z)) (volume.prod volume) := zE_mp.integrable_comp_of_integrable h.1
  have v (s : Fin 10 → Bool) : volume ({s} : Set _) = 1 := by simp [volume_pi, volB]
  --> v : ∀ (s : Fin 10 → Bool), volume {s} = 1
  refine ⟨fun s => ae_iff_of_countable.1 i.prod_left_ae s (by simp [v]), ?_⟩
  --> ⊢ ∑ s, ∫ (x : Fin 10 → Space), f (zp s x) = a
  rw [← h.2, ← zE_mp.integral_comp', integral_prod_symm _ i, integral_fintype .of_finite]
  --> ⊢ ∑ s, ∫ (x : Fin 10 → Space), f (zp s x) = ∑ x, volume.real {x} • ∫ (x_1 : Fin 10 → Space), f (zE (x_1, x))
  simp only [Measure.real, v, ENNReal.toReal_one, one_smul]; /-> ⊢ ∑ s, ∫ (x : Fin 10 → Space), f (zp s x) = ∑ x, ∫ (x_1 : Fin 10 → Space), f (zE (x_1, x)) -/ rfl
abbrev Mol := molecule 10 5 nuclei
def cp (u : Fk) (s : Fin 10 → Bool) (x : Fin 10 → Space) : ℝ := u.f 10 (zp s x)
lemma Di_zp {u s} (h : Differentiable ℝ (cp u s)) (i k x) : Di i k (u.f 10) (zp s x) = fderiv ℝ (cp u s) x (Pi.single i (ek k)) := by
  rw [← (h x).lineDeriv_eq_fderiv, lineDeriv, Di]; congr 1; funext t; unfold cp zp; /-> t : ℝ  ⊢ (u.f 10 fun j => ((x j, s j).1 + t • if j = i then ek k else 0, (x j, s j).2)) = u.f 10 fun i_1 => ((x + t • Pi.single i (ek k)) i_1, s i_1) -/ simp only [Pi.add_apply, Pi.smul_apply, Pi.single_apply]
lemma total {u} (h : Sec 10 u) (hk : KI u) (hd : ∀ s, Differentiable ℝ (cp u s)) :
    (∀ s, Integrable (kinetic Mol.mass (cp u s)) ∧ Integrable fun x => Mol.potential x * cp u s x^2) ∧ ∑ s, Mol.energy (cp u s) = 3628800 * En u := by
  have a (i : Fin 10) : HI (fun v => ∑ k, Di i k (u.f 10) v^2) (362880 * K1 u) := by
    refine (HI.perm ⟨hk, rfl⟩ (Equiv.swap 0 i)).cg (fun v => sum_congr rfl fun k _ => ?_) (by norm_num [K1, Nat.factorial]; /-> ⊢ ∫ (x : Cf 10), ∑ k, Di 0 k (u.f 10) x ^ 2 = 362880 * ((∫ (x : Cf 10), ∑ k, Di 0 k (u.f 10) x ^ 2) / 362880) -/ ring)
    --> v : Cf 10;  k : Fin 3;  x✝ : k ∈ univ
    --> ⊢ Di 0 k (u.f 10) (v ∘ ⇑(Equiv.swap 0 i)) ^ 2 = Di i k (u.f 10) v ^ 2
    have : Di 0 k (u.f 10) (v ∘ Equiv.swap 0 i) = sg (Equiv.swap 0 i) * Di i k (u.f 10) v := by
      simp only [Di, ← deriv_const_mul_field]; congr 1; funext t; rw [← u.an]; congr 1; funext j
      --> t : ℝ;  j : Fin 10
      --> ⊢ (((v ∘ ⇑(Equiv.swap 0 i)) j).1 + t • if j = 0 then ek k else 0, ((v ∘ ⇑(Equiv.swap 0 i)) j).2) = ((fun j => ((v j).1 + t • if j = i then ek k else 0, (v j).2)) ∘ ⇑(Equiv.swap 0 i)) j
      simp [Equiv.swap_apply_eq_iff]
    rw [this, mul_pow, sq, sg_sq, one_mul]
  have b (i : Fin 10) : HI (fun v : Cf 10 => vn nuclei (v i).1 * (u.f 10 v * u.f 10 v)) (362880 * P1 u (vn nuclei)) :=
    (HI.perm ⟨(vn_adm nuclei).int10 u, rfl⟩ (Equiv.swap 0 i)).cg (fun v => by rw [sq_perm]; simp) (by norm_num [P1, Nat.factorial]; /-> i : Fin 10  ⊢ ∫ (x : Cf 10), vn nuclei (x 0).1 * (u.f 10 x * u.f 10 x) = 362880 * ((∫ (v : Cf 10), vn nuclei (v 0).1 * (u.f 10 v * u.f 10 v)) / 362880) -/ ring)
  have A := ((HI.sum univ fun i _ => a i).mul (1/2)).spin
  --> A : (∀ (s : Fin 10 → Bool), Integrable (fun x => 1 / 2 * ∑ i, ∑ k, Di i k (u.f 10) (zp s x) ^ 2) volume) ∧ ∑ s, ∫ (x : Fin 10 → Space), 1 / 2 * ∑ i, ∑ k, Di i k (u.f 10) (zp s x) ^ 2 = 1 / 2 * ∑ i, 362880 * K1 u
  have B := (((HI.sum univ fun i _ => (HI.sum (Iio i) fun j hj => hi_P2 Wc_adm u (mem_Iio.1 hj).ne').add ((b i).mul (-1))).add ((hi_ip h u).mul (nuclearRepulsion nuclei))).cg
    (g := fun v => Mol.potential (fun i => (v i).1) * u.f 10 v^2) (fun v => by
      --> v : Fin 10 → X
      --> ⊢ ∑ i, (∑ i_1 < i, Wc ((v i).1, (v i_1).1) * (u.f 10 v * u.f 10 v) + -1 * (vn nuclei (v i).1 * (u.f 10 v * u.f 10 v))) + nuclearRepulsion nuclei * (u.f 10 v * u.f 10 v) = (Mol.potential fun i => (v i).1) * u.f 10 v ^ 2
      simp only [molecule, coulomb, add_mul, sum_mul, sub_mul, sq, Wc, vn, neg_one_mul, ← sub_eq_add_neg]) rfl).spin
  --> B : (∀ (s : Fin 10 → Bool), Integrable (fun x => (Mol.potential fun i => (zp s x i).1) * u.f 10 (zp s x) ^ 2) volume) ∧ ∑ s, ∫ (x : Fin 10 → Space), (Mol.potential fun i => (zp s x i).1) * u.f 10 (zp s x) ^ 2 = ∑ i, (∑ i < i, 40320 * P2 u Wc + -1 * (362880 * P1 u (vn nuclei))) + nuclearRepulsion nuclei * (3628800 * (ip u) u)
  have e (s x) : 1/2 * ∑ i, ∑ k, Di i k (u.f 10) (zp s x)^2 = kinetic Mol.mass (cp u s) x := by
    simp only [Di_zp (hd s), kinetic, molecule, ek, ← sum_div]; /-> ⊢ 1 / 2 * ∑ x_1, ∑ x_2, (fderiv ℝ (cp u s) x) (Pi.single x_1 (EuclideanSpace.single x_2 1)) ^ 2 = (∑ i, ∑ i_1, (fderiv ℝ (cp u s) x) (Pi.single i (EuclideanSpace.single i_1 1)) ^ 2) / (2 * 1) -/ ring
  simp only [e] at A
  --> A : (∀ (s : Fin 10 → Bool), Integrable (fun x => kinetic Mol.mass (cp u s) x) volume) ∧ ∑ x, ∫ (x_1 : Fin 10 → Space), kinetic Mol.mass (cp u x) x_1 = 1 / 2 * ∑ i, 362880 * K1 u
  refine ⟨fun s => ⟨A.1 s, B.1 s⟩, ?_⟩
  --> ⊢ ∑ s, Mol.energy (cp u s) = 3628800 * En u
  refine (sum_congr rfl fun s _ => integral_add (A.1 s) (B.1 s)).trans ?_
  --> ⊢ ∑ s, (∫ (a : Fin 10 → Space), kinetic Mol.mass (cp u s) a ∂volume + ∫ (a : Fin 10 → Space), (Mol.potential fun i => (zp s a i).1) * u.f 10 (zp s a) ^ 2 ∂volume) = 3628800 * En u
  rw [sum_add_distrib, A.2, B.2]; simp only [sum_const, Fin.card_Iio]; simp [Fin.sum_univ_succ, En]; ring
lemma total_n {u} (h : Sec 10 u) : (∀ s, Integrable fun x => cp u s x^2) ∧ ∑ s, ∫ x, cp u s x^2 = 3628800 * ip u u := by
  simp only [sq]; /-> ⊢ (∀ (s : Fin 10 → Bool), Integrable (fun x => cp u s x * cp u s x) volume) ∧ ∑ x, ∫ (x_1 : Fin 10 → Space), cp u x x_1 * cp u x x_1 = 3628800 * (ip u) u -/ exact (hi_ip h u).spin
end BH
end
noncomputable section
namespace BH
open MeasureTheory Finset
open scoped TensorProduct
abbrev Q10 := Fin 10 → Space
lemma energy_mul (f : Q10 → ℝ) (hf : Differentiable ℝ f) (c : ℝ) : Mol.energy (fun x => c * f x) = c^2 * Mol.energy f := by
  simp only [Particles.energy, ← integral_const_mul]; congr 1; funext x
  --> x : Fin 10 → Space
  --> ⊢ kinetic Mol.mass (fun x => c * f x) x + Mol.potential x * (c * f x) ^ 2 = c ^ 2 * (kinetic Mol.mass f x + Mol.potential x * f x ^ 2)
  simp only [kinetic, fderiv_const_mul (hf x), ContinuousLinearMap.smul_apply, smul_eq_mul, mul_pow, mul_div_assoc, ← mul_sum]; /-> ⊢ c ^ 2 * ∑ i, ∑ i_1, (fderiv ℝ f x) (Pi.single i (EuclideanSpace.single i_1 1)) ^ 2 / (2 * Mol.mass i) + Mol.potential x * (c ^ 2 * f x ^ 2) = c ^ 2 * (∑ i, ∑ k, (fderiv ℝ f x) (Pi.single i (EuclideanSpace.single k 1)) ^ 2 / (2 * Mol.mass i) + Mol.potential x * f x ^ 2) -/ ring
lemma int_perm (f : Q10 → ℝ) (p : Equiv.Perm (Fin 10)) : ∫ x : Q10, f (x ∘ p) = ∫ x, f x := by
  obtain ⟨e, m, k⟩ := perm_mp (α := Space) p
  simp only [k]; exact m.integral_comp' f
lemma energy_perm (f : Q10 → ℝ) (hf : Differentiable ℝ f) (p : Equiv.Perm (Fin 10)) : Mol.energy (fun x => f (x ∘ p)) = Mol.energy f := by
  unfold Particles.energy; symm; rw [← int_perm _ p]; congr 1; funext x; congr 1
  --> x : Q10  ⊢ kinetic Mol.mass f (x ∘ ⇑p) = kinetic Mol.mass (fun x => f (x ∘ ⇑p)) x
  · simp only [kinetic, molecule]; symm; rw [← Equiv.sum_comp p]
    --> ⊢ ∑ i, ∑ x_1, (fderiv ℝ (fun x => f (x ∘ ⇑p)) x) (Pi.single (p i) (EuclideanSpace.single x_1 1)) ^ 2 / (2 * 1) = ∑ x_1, ∑ x_2, (fderiv ℝ f (x ∘ ⇑p)) (Pi.single x_1 (EuclideanSpace.single x_2 1)) ^ 2 / (2 * 1)
    refine sum_congr rfl fun i _ => sum_congr rfl fun k _ => ?_
    --> i : Fin 10;  x✝¹ : i ∈ univ;  k : Fin 3;  x✝ : k ∈ univ
    --> ⊢ (fderiv ℝ (fun x => f (x ∘ ⇑p)) x) (Pi.single (p i) (EuclideanSpace.single k 1)) ^ 2 / (2 * 1) = (fderiv ℝ f (x ∘ ⇑p)) (Pi.single i (EuclideanSpace.single k 1)) ^ 2 / (2 * 1)
    rw [← (hf _).lineDeriv_eq_fderiv, ← DifferentiableAt.lineDeriv_eq_fderiv (by unfold Function.comp; /-> ⊢ DifferentiableAt ℝ (fun x => f fun x_1 => x (p x_1)) x -/ fun_prop)]
    --> ⊢ lineDeriv ℝ (fun x => f (x ∘ ⇑p)) x … ^ 2 / (2 * 1) = lineDeriv ℝ f (x ∘ ⇑p) … ^ 2 / (2 * 1)
    unfold lineDeriv; congr 3; funext t; dsimp only; congr 1; funext j; /-> t : ℝ;  j : Fin 10  ⊢ ((x + t • Pi.single (p i) (EuclideanSpace.single k 1)) ∘ ⇑p) j = (x ∘ ⇑p + t • Pi.single i (EuclideanSpace.single k 1)) j -/ simp [Pi.single_apply]
  --> x : Q10  ⊢ Mol.potential (x ∘ ⇑p) * f (x ∘ ⇑p) ^ 2 = Mol.potential x * (fun x => f (x ∘ ⇑p)) x ^ 2
  have e (x : Q10) : ∑ i, ∑ j ∈ Iio i, 1/‖x i - x j‖ = (∑ i, ∑ j, 1/‖x i - x j‖)/2 := by
    simp only [← filter_gt_eq_Iio, sum_filter]; rw [eq_div_iff two_ne_zero, mul_two]
    --> ⊢ ((∑ x_1, ∑ a, if a < x_1 then 1 / ‖x x_1 - x a‖ else 0) + ∑ x_1, ∑ a, if a < x_1 then 1 / ‖x x_1 - x a‖ else 0) = ∑ i, ∑ j, 1 / ‖x i - x j‖
    nth_rw 1 [sum_comm]; simp only [← sum_add_distrib]
    --> ⊢ ∑ x_1, ∑ x_2, ((if x_1 < x_2 then 1 / ‖x x_2 - x x_1‖ else 0) + if x_2 < x_1 then 1 / ‖x x_1 - x x_2‖ else 0) = ∑ i, ∑ j, 1 / ‖x i - x j‖
    refine sum_congr rfl fun i _ => sum_congr rfl fun j _ => ?_
    --> i : Fin 10;  x✝¹ : i ∈ univ;  j : Fin 10;  x✝ : j ∈ univ
    --> ⊢ ((if i < j then 1 / ‖x j - x i‖ else 0) + if j < i then 1 / ‖x i - x j‖ else 0) = 1 / ‖x i - x j‖
    rcases lt_trichotomy i j with h | h | h
    --> h : i < j
    · simp [h, h.not_gt, norm_sub_rev]
    --> h : i = j
    · simp [h]
    --> h : j < i
    · simp [h, h.not_gt]
  simp only [molecule, coulomb, sum_sub_distrib, e]; congr 3
  --> ⊢ (∑ i, ∑ j, 1 / ‖(x ∘ ⇑p) i - (x ∘ ⇑p) j‖) / 2 = (∑ i, ∑ j, 1 / ‖x i - x j‖) / 2
  · congr 1; /-> ⊢ ∑ i, ∑ j, 1 / ‖(x ∘ ⇑p) i - (x ∘ ⇑p) j‖ = ∑ i, ∑ j, 1 / ‖x i - x j‖ -/ exact Fintype.sum_equiv p _ _ fun i => Fintype.sum_equiv p _ _ fun j => rfl
  --> ⊢ ∑ x_1, (List.map (fun n => n.1 / ‖(x ∘ ⇑p) x_1 - n.2‖) nuclei).sum = ∑ x_1, (List.map (fun n => n.1 / ‖x x_1 - n.2‖) nuclei).sum
  · exact Fintype.sum_equiv p _ _ fun i => rfl
lemma cont_zp {F : Cf 10 → ℝ} (h : ∀ s, Continuous fun x => F (zp s x)) : Continuous F :=
  (continuous_prod_of_discrete_right.2 h : Continuous fun z : Q10 × (Fin 10 → Bool) => F (zp z.2 z.1)).comp (f := fun v : Cf 10 => (fun i => (v i).1, fun i => (v i).2)) (by fun_prop)
lemma nice_zp {F : Cf 10 → ℝ} (h : ∀ s, Continuous fun x => F (zp s x)) (k : ∀ s, HasCompactSupport fun x => F (zp s x)) : Nice F := by
  have ec : Continuous env := Continuous.inv₀ (by fun_prop) fun x => by positivity
  have (s : Fin 10 → Bool) : ∃ C, ∀ x, ‖F (zp s x) * (en (zp s x))⁻¹‖ ≤ C :=
    ((h s).mul (Continuous.inv₀ (by simp only [en, zp]; fun_prop) fun x => (en_pos _).ne')).bounded_above_of_compact_support (k s).mul_right
  choose C hC using this
  --> C : (Fin 10 → Bool) → ℝ
  --> hC : ∀ (s : Fin 10 → Bool) (x : Fin 10 → Space), ‖F (zp s x) * (en (zp s x))⁻¹‖ ≤ C s
  obtain ⟨D, hD⟩ := Finite.exists_le C
  --> D : ℝ;  hD : ∀ (i : Fin 10 → Bool), C i ≤ D
  refine ⟨(cont_zp h).measurable, D, fun v => ?_⟩
  --> v : Fin 10 → X  ⊢ |F v| ≤ D * en v
  have : |F v * (en v)⁻¹| ≤ D := (hC (fun i => (v i).2) fun i => (v i).1).trans (hD _)
  rwa [abs_mul, abs_inv, abs_of_pos (en_pos v), mul_inv_le_iff₀ (en_pos v)] at this
def s0 (i : Fin 10) : Bool := decide (i.val < 5)
lemma pauli_perm {f : Q10 → ℝ} (h : Pauli 5 f) (p : Equiv.Perm (Fin 10)) (hp : s0 ∘ p = s0) (x : Q10) : f (x ∘ p) = sg p * f x := …  -- left out, as it's much like another proof
structure St (u : Fk) : Prop where
  sec : Sec 10 u
  one : ip u u = 1
  ki : KI u
  sli : ∃ w : Bool → Cf 9 → V, (∀ s l x, u.f 10 (cs (x,s) l) = w s l x) ∧ ∀ s l, HasCompactSupport (w s l)
lemma to_fock {f : Q10 → ℝ} (h : Mol.IsState f) : ∃ u, St u ∧ En u = Mol.energy f := by
  obtain ⟨sm, cpt, pa, nr⟩ := h
  --> sm : ContDiff ℝ (↑⊤) f;  cpt : HasCompactSupport f;  pa : Mol.Allowed f
  --> nr : ∫ (x : Fin 10 → Space), f x ^ 2 = 1
  have df := sm.differentiable (by simp)
  --> df : Differentiable ℝ f
  let F := fun v : Cf 10 => ∑ p : Equiv.Perm (Fin 10), sg p * if (Prod.snd ∘ v ∘ p) = s0 then f (Prod.fst ∘ v ∘ p) else 0
  have A : An F := fun q v => by
    --> q : Equiv.Perm (Fin 10);  v : Fin 10 → X  ⊢ F (v ∘ ⇑q) = sg q * F v
    simp only [F, mul_sum]; refine Fintype.sum_equiv (Equiv.mulLeft q) _ _ fun p => ?_
    --> p : Equiv.Perm (Fin 10)
    --> ⊢ (sg p * if Prod.snd ∘ (v ∘ ⇑q) ∘ ⇑p = s0 then f (Prod.fst ∘ (v ∘ ⇑q) ∘ ⇑p) else 0) = sg q * (sg ((Equiv.mulLeft q) p) * if Prod.snd ∘ v ∘ ⇑((Equiv.mulLeft q) p) = s0 then f (Prod.fst ∘ v ∘ ⇑((Equiv.mulLeft q) p)) else 0)
    simp only [Equiv.coe_mulLeft, sg_mul, ← mul_assoc, sg_sq, one_mul]; /-> ⊢ … = sg p * if Prod.snd ∘ v ∘ ⇑(q * p) = s0 then f (Prod.fst ∘ v ∘ ⇑(q * p)) else 0 -/ rfl
  obtain ⟨c0, c0p, B⟩ : ∃ c > 0, ∀ x, F (zp s0 x) = c * f x := by
    refine ⟨∑ p : Equiv.Perm (Fin 10), if s0 ∘ p = s0 then 1 else 0, sum_pos' (fun _ _ => by positivity) ⟨1, mem_univ _, by simp⟩, fun x => ?_⟩
    --> x : Fin 10 → Space  ⊢ F (zp s0 x) = (∑ p, if s0 ∘ ⇑p = s0 then 1 else 0) * f x
    simp only [F]; rw [sum_mul]; refine sum_congr rfl fun p _ => ?_
    --> p : Equiv.Perm (Fin 10);  x✝ : p ∈ univ
    --> ⊢ (sg p * if Prod.snd ∘ zp s0 x ∘ ⇑p = s0 then f (Prod.fst ∘ zp s0 x ∘ ⇑p) else 0) = (if s0 ∘ ⇑p = s0 then 1 else 0) * f x
    change sg p * (if s0 ∘ p = s0 then f (x ∘ p) else 0) = _
    --> ⊢ (sg p * if s0 ∘ ⇑p = s0 then f (x ∘ ⇑p) else 0) = (if s0 ∘ ⇑p = s0 then 1 else 0) * f x
    split_ifs with e
    --> e : s0 ∘ ⇑p = s0  ⊢ sg p * f (x ∘ ⇑p) = 1 * f x
    · rw [pauli_perm pa p e, ← mul_assoc, sg_sq]
    --> e : ¬s0 ∘ ⇑p = s0  ⊢ sg p * 0 = 0 * f x
    · simp
  have C (s : Fin 10 → Bool) : ∃ (c : ℝ) (p : Equiv.Perm (Fin 10)), ∀ x, F (zp s x) = c * f (x ∘ p) := by
    by_cases e : ∃ p : Equiv.Perm (Fin 10), s ∘ p = s0
    --> e : ∃ p, s ∘ ⇑p = s0
    · obtain ⟨p, e⟩ := e
      --> p : Equiv.Perm (Fin 10);  e : s ∘ ⇑p = s0
      refine ⟨sg p * c0, p, fun x => ?_⟩
      --> x : Fin 10 → Space  ⊢ F (zp s x) = sg p * c0 * f (x ∘ ⇑p)
      rw [mul_assoc, ← B, ← e, show zp (s ∘ p) (x ∘ p) = zp s x ∘ p from rfl, A, ← mul_assoc, sg_sq, one_mul]
    --> e : ¬∃ p, s ∘ ⇑p = s0
    · refine ⟨0, 1, fun x => ?_⟩
      --> x : Fin 10 → Space  ⊢ F (zp s x) = 0 * f (x ∘ ⇑1)
      rw [zero_mul]; /-> ⊢ F (zp s x) = 0 -/ exact sum_eq_zero fun p _ => mul_eq_zero_of_right _ (if_neg fun h => e ⟨p, h⟩)
  clear_value F
  choose c p C using C
  --> c : (Fin 10 → Bool) → ℝ;  p : (Fin 10 → Bool) → Equiv.Perm (Fin 10)
  --> C : ∀ (s : Fin 10 → Bool) (x : Fin 10 → Space), F (zp s x) = c s * f (x ∘ ⇑(p s))
  have sm' (c : ℝ) (p : Equiv.Perm (Fin 10)) : ContDiff ℝ (⊤ : ℕ∞) fun x : Q10 => c * f (x ∘ p) := contDiff_const.mul (sm.comp (by unfold Function.comp; /-> C : ∀ (s : Fin 10 → Bool) (x : Fin 10 → Space), F (zp s x) = c✝ s * f (x ∘ ⇑(p✝ s));  c : ℝ;  p : Equiv.Perm (Fin 10)  ⊢ ContDiff ℝ ↑⊤ fun x x_1 => x (p x_1) -/ fun_prop))
  have cp' (c : ℝ) (p : Equiv.Perm (Fin 10)) : HasCompactSupport fun x : Q10 => c * f (x ∘ p) :=
    HasCompactSupport.mul_left (f := fun _ => c) (cpt.comp_homeomorph (Homeomorph.piCongrLeft (Y := fun _ => Space) p).symm)
  have N : Nice F := nice_zp (fun s => by simp only [C]; exact (sm' _ _).continuous) (fun s => by simp only [C]; /-> s : Fin 10 → Bool  ⊢ HasCompactSupport fun x => c s * f (x ∘ ⇑(p s)) -/ exact cp' _ _)
  have n' (c : ℝ) (p : Equiv.Perm (Fin 10)) : ∫ x : Q10, (c * f (x ∘ p))^2 = c^2 := by
    simp only [mul_pow, integral_const_mul]; /-> ⊢ c ^ 2 * ∫ (a : Q10), f (a ∘ ⇑p) ^ 2 = c ^ 2 -/ rw [int_perm (fun x => f x^2), nr, mul_one]
  have pos : 0 < ∑ s, c s^2 := sum_pos' (fun _ _ => sq_nonneg _) ⟨s0, mem_univ _, by
    --> ⊢ 0 < c s0 ^ 2
    rw [← n' _ (p s0)]; simp only [← C]; simp only [B, mul_pow, integral_const_mul, nr]; /-> ⊢ 0 < c0 ^ 2 * 1 -/ positivity⟩
  obtain ⟨k, hk⟩ : ∃ k : ℝ, ∑ s, (k * c s)^2 = 3628800 := ⟨√(3628800/∑ s, c s^2), by simp only [mul_pow, ← mul_sum]; rw [Real.sq_sqrt (by positivity)]; /-> ⊢ (3628800 / ∑ s, c s ^ 2) * ∑ i, c i ^ 2 = 3628800 -/ field_simp⟩
  let u := k • single F N A
  have e (s) : cp u s = fun x => k * c s * f (x ∘ p s) := by funext x; /-> x : Fin 10 → Space  ⊢ cp u s x = k * c s * f (x ∘ ⇑(p s)) -/ simp [cp, u, single_f, C, mul_assoc]
  have sec : Sec 10 u := fun m hm v => by simp [u, single_sec F N A m hm]
  clear_value u
  have S (s) : ContDiff ℝ (⊤ : ℕ∞) (cp u s) := e s ▸ sm' _ _
  have K (s) : HasCompactSupport (cp u s) := e s ▸ cp' _ _
  have D (s) := (S s).differentiable (by simp)
  --> D : ∀ (s : Fin 10 → Bool), Differentiable ℝ (cp u s)
  have ki : KI u := integrable_finset_sum _ fun k _ => by
    --> hk : ∑ s, (k✝ * c s) ^ 2 = 3628800
    --> e : ∀ (s : Fin 10 → Bool), cp u s = fun x => k✝ * c s * f (x ∘ ⇑(p s));  k : Fin 3;  x✝ : k ∈ univ
    --> ⊢ Integrable (fun v => Di 0 k (u.f 10) v ^ 2) volume
    have : Nice (Di 0 k (u.f 10)) := nice_zp (fun s => by simp only [Di_zp (D s)]; /-> s : Fin 10 → Bool  ⊢ Continuous fun x => (fderiv ℝ (cp u s) x) (Pi.single 0 (ek k)) -/ exact ((S s).continuous_fderiv (by simp)).clm_apply continuous_const)
      (fun s => by simp only [Di_zp (D s)]; /-> s : Fin 10 → Bool  ⊢ HasCompactSupport fun x => (fderiv ℝ (cp u s) x) (Pi.single 0 (ek k)) -/ exact (K s).fderiv_apply ℝ _)
    simpa only [sq] using (this.mul this).int
  refine ⟨u, ⟨sec, ?_, ki, ?_⟩, ?_⟩
  --> ⊢ (ip u) u = 1
  · have := (total_n sec).2; simp only [e, n', hk] at this; /-> this : 3628800 = 3628800 * (ip u) u -/ linarith
  --> ⊢ ∃ w, (∀ (s : Bool) (l : Fin 9 → X) (x : Space), u.f 10 (cs (x, s) l) = (w s l) x) ∧ ∀ (s : Bool) (l : Cf 9), HasCompactSupport ⇑(w s l)
  · have z (l : Fin 9 → Space) (x : Space) : (Fin.cons x l : Q10) = Function.update (Fin.cons 0 l : Q10) 0 x := by simp
    refine ⟨fun s l => HasCompactSupport.toSchwartzMap ((K (Fin.cons s (Prod.snd ∘ l))).comp_isClosedEmbedding (isClosedEmbedding_update (Fin.cons 0 (Prod.fst ∘ l) : Q10) 0)) ((S _).comp (contDiff_update _ _ _)), fun s l x => ?_, fun s l => (K _).comp_isClosedEmbedding (isClosedEmbedding_update _ _)⟩
    --> s : Bool;  l : Fin 9 → X;  x : Space  ⊢ u.f 10 (cs (x, s) l) = ((fun s l => ⋯.toSchwartzMap ⋯) s l) x
    change _ = u.f 10 _
    --> ⊢ u.f 10 (cs (x, s) l) = u.f 10 (zp (Fin.cons s (Prod.snd ∘ l)) (Function.update (Fin.cons 0 (Prod.fst ∘ l)) 0 x))
    congr 1; rw [← z]; funext j; /-> j : Fin (9 + 1)  ⊢ cs (x, s) l j = zp (Fin.cons s (Prod.snd ∘ l)) (Fin.cons x (Prod.fst ∘ l)) j -/ cases j using Fin.cases <;> simp [zp]
  --> ⊢ En u = Mol.energy f
  · have := (total sec ki D).2
    --> this : ∑ s, Mol.energy (cp u s) = 3628800 * En u
    have z (s) : Mol.energy (cp u s) = (k * c s)^2 * Mol.energy f := by
      rw [e, energy_mul _ (by unfold Function.comp; fun_prop), energy_perm f df]
    simp only [z, ← sum_mul, hk] at this; /-> this : 3628800 * Mol.energy f = 3628800 * En u -/ linarith

lemma cutoff {L : ℝ} (hL : ∀ f, Mol.IsState f → L ≤ Mol.energy f) {f : Q10 → ℝ} (sm : ContDiff ℝ (⊤ : ℕ∞) f) (pa : Pauli 5 f)
    (i0 : Integrable fun x => f x^2) (i1 : Integrable (kinetic Mol.mass f)) (i2 : Integrable fun x => Mol.potential x * f x^2) : L * ∫ x, f x^2 ≤ Mol.energy f := by
  have key (f : Q10 → ℝ) (sm : ContDiff ℝ (⊤ : ℕ∞) f) (c : HasCompactSupport f) (pa : Pauli 5 f) (p : 0 < ∫ x, f x^2) : L * ∫ x, f x^2 ≤ Mol.energy f := by
    have := hL (fun x => (√(∫ x, f x^2))⁻¹ * f x) ⟨contDiff_const.mul sm, c.mul_left, fun i j a b x => by simp [pa i j a b x], by
      --> ⊢ ∫ (x : Fin 10 → Space), (fun x => (√(∫ (x : Q10), f x ^ 2))⁻¹ * f x) x ^ 2 = 1
      simp only [mul_pow, integral_const_mul, inv_pow, Real.sq_sqrt p.le]; /-> ⊢ (∫ (x : Q10), f x ^ 2)⁻¹ * ∫ (a : Fin 10 → Space), f a ^ 2 = 1 -/ field_simp⟩
    --> this : L ≤ Mol.energy fun x => (√(∫ (x : Q10), f x ^ 2))⁻¹ * f x
    rwa [energy_mul _ (sm.differentiable (by simp)), inv_pow, Real.sq_sqrt p.le, le_inv_mul_iff₀' p] at this
  let b0 : ContDiffBump (0 : Space) := ⟨1, 2, one_pos, one_lt_two⟩
  obtain ⟨b, bs, bc, b1, bb, bp⟩ : ∃ b : Q10 → ℝ, ContDiff ℝ (⊤ : ℕ∞) b ∧ HasCompactSupport b ∧ b 0 = 1 ∧ (∀ x, b x^2 ≤ 1) ∧ ∀ (p : Equiv.Perm (Fin 10)) x, b (x ∘ p) = b x := by
    refine ⟨fun x => ∏ i, b0 (x i), contDiff_prod fun i _ => b0.contDiff.comp (by fun_prop), .intro (isCompact_univ_pi fun _ => b0.hasCompactSupport) fun x hx => ?_, ?_, fun x => ?_, fun p x => Equiv.prod_comp p fun i => b0 (x i)⟩
    --> x : Q10;  hx : x ∉ Set.univ.pi fun x => tsupport ↑b0  ⊢ ∏ i, ↑b0 (x i) = 0
    · obtain ⟨i, hi⟩ := not_forall.1 (Set.mem_univ_pi.not.1 hx); /-> i : Fin 10;  hi : x i ∉ tsupport ↑b0 -/ exact prod_eq_zero (mem_univ i) (image_eq_zero_of_notMem_tsupport hi)
    --> ⊢ (fun x => ∏ i, ↑b0 (x i)) 0 = 1
    · exact prod_eq_one fun i _ => b0.one_of_mem_closedBall (by simp [b0])
    --> x : Q10  ⊢ (fun x => ∏ i, ↑b0 (x i)) x ^ 2 ≤ 1
    · exact pow_le_one₀ (prod_nonneg fun _ _ => b0.nonneg) (prod_le_one (fun _ _ => b0.nonneg) fun _ _ => b0.le_one)
  have cb := bs.continuous; have cd := bs.continuous_fderiv (by simp); have cf := sm.continuous; have cdf := sm.continuous_fderiv (by simp)
  --> cb : Continuous b;  cd : Continuous (fderiv ℝ b);  cf : Continuous f;  cdf : Continuous (fderiv ℝ f)
  have T {g : Q10 → ℝ} (h : Integrable g) : (∀ t : ℝ, Integrable fun x => b (t • x)^2 * g x) ∧ Filter.Tendsto (fun t : ℝ => ∫ x, b (t • x)^2 * g x) (nhds 0) (nhds (∫ x, g x)) := by
    have I (t : ℝ) : Integrable fun x => b (t • x)^2 * g x := h.bdd_mul (c := 1) (Continuous.aestronglyMeasurable (by fun_prop)) (.of_forall fun x => by simpa using bb _)
    refine ⟨I, Continuous.tendsto' (continuous_of_dominated (fun t => (I t).1) (fun t => .of_forall fun x => ?_) h.norm (.of_forall fun x => by fun_prop)) _ _ (by simp [b1])⟩
    --> t : ℝ;  x : Q10  ⊢ ‖b (t • x) ^ 2 * g x‖ ≤ ‖g x‖
    rw [norm_mul]; /-> ⊢ ‖b (t • x) ^ 2‖ * ‖g x‖ ≤ ‖g x‖ -/ exact mul_le_of_le_one_left (norm_nonneg _) (by simpa using bb _)
  obtain ⟨C, hC⟩ := cd.bounded_above_of_compact_support (bc.fderiv ℝ)
  --> C : ℝ;  hC : ∀ (x : Q10), ‖fderiv ℝ b x‖ ≤ C
  let k := fun (t : ℝ) (x : Q10) => ∑ i : Fin 10, ∑ k, (b (t • x) * fderiv ℝ f x (Pi.single i (ek k)) + f x * (t * fderiv ℝ b (t • x) (Pi.single i (ek k))))^2/2
  have ke (t : ℝ) (x : Q10) : kinetic Mol.mass (fun x => b (t • x) * f x) x = k t x := by
    have := ((bs.differentiable (by simp) _).hasFDerivAt.comp x ((hasFDerivAt_id x).fun_const_smul t)).fun_mul (sm.differentiable (by simp) x).hasFDerivAt
    --> this : HasFDerivAt (fun i => (b ∘ fun i => t • id i) i * f i) ((b ∘ fun i => t • id i) x • fderiv ℝ f x + f x • fderiv ℝ b (t • id x) ∘SL (t • ContinuousLinearMap.id ℝ Q10)) x
    simp only [Function.comp, id] at this
    --> this : HasFDerivAt (fun i => b (t • i) * f i) (b (t • x) • fderiv ℝ f x + f x • fderiv ℝ b (t • x) ∘SL (t • ContinuousLinearMap.id ℝ Q10)) x
    simp [kinetic, this.fderiv, k, ek, molecule]
  have kb (t : ℝ) (ht : |t| ≤ 1) (x : Q10) : ‖k t x‖ ≤ 2 * kinetic Mol.mass f x + 30*C^2 * f x^2 := by
    rw [Real.norm_of_nonneg (by positivity), show 30*C^2*f x^2 = ∑ i : Fin 10, ∑ k : Fin 3, (f x * C)^2 by simp; /-> ⊢ 30 * C ^ 2 * f x ^ 2 = 10 * (3 * (f x * C) ^ 2) -/ ring]
    --> ⊢ k t x ≤ 2 * kinetic Mol.mass f x + ∑ i, ∑ k, (f x * C) ^ 2
    simp only [kinetic, mul_sum, ← sum_add_distrib, k, molecule]; gcongr with i _ j _
    --> i : Fin 10;  a✝¹ : i ∈ univ;  j : Fin 3;  a✝ : j ∈ univ
    --> ⊢ (b (t • x) * (fderiv ℝ f x) (Pi.single i (ek j)) + f x * (t * (fderiv ℝ b (t • x)) (Pi.single i (ek j)))) ^ 2 / 2 ≤ 2 * ((fderiv ℝ f x) (Pi.single i (EuclideanSpace.single j 1)) ^ 2 / (2 * 1)) + (f x * C) ^ 2
    have : |t * fderiv ℝ b (t • x) (Pi.single i (ek j))| ≤ C := by
      rw [abs_mul]; grw [ht]; /-> ⊢ 1 * |(fderiv ℝ b (t • x)) (Pi.single i (ek j))| ≤ C -/ simpa [Pi.norm_single, ek] using (fderiv ℝ b (t • x)).le_of_opNorm_le (hC _) (Pi.single i (ek j))
    have z := mul_le_mul_of_nonneg_left (sq_le_sq.2 (this.trans (le_abs_self C))) (sq_nonneg (f x))
    --> z : f x ^ 2 * (t * (fderiv ℝ b (t • x)) (Pi.single i (ek j))) ^ 2 ≤ f x ^ 2 * C ^ 2
    unfold ek at *
    --> this : |t * (fderiv ℝ b (t • x)) (Pi.single i (EuclideanSpace.single j 1))| ≤ C
    --> z : f x ^ 2 * (t * (fderiv ℝ b (t • x)) (Pi.single i (EuclideanSpace.single j 1))) ^ 2 ≤ f x ^ 2 * C ^ 2
    --> ⊢ (b (t • x) * … + f x * (t * (fderiv ℝ b (t • x)) (Pi.single i (EuclideanSpace.single j 1)))) ^ 2 / 2 ≤ 2 * ((fderiv ℝ f x) (Pi.single i (EuclideanSpace.single j 1)) ^ 2 / (2 * 1)) + (f x * C) ^ 2
    generalize t * fderiv ℝ b (t • x) _ = p at *; generalize fderiv ℝ f x _ = q
    --> p : ℝ;  this : |p| ≤ C;  z : f x ^ 2 * p ^ 2 ≤ f x ^ 2 * C ^ 2;  q : ℝ
    --> ⊢ (b (t • x) * q + f x * p) ^ 2 / 2 ≤ 2 * (q ^ 2 / (2 * 1)) + (f x * C) ^ 2
    nlinarith [sq_nonneg (b (t • x) * q - f x * p), mul_le_mul_of_nonneg_left (bb (t • x)) (sq_nonneg q)]
  have km (t : ℝ) : AEStronglyMeasurable (k t) volume := Continuous.aestronglyMeasurable (by fun_prop)
  have ib := (i1.const_mul 2).add (i0.const_mul (30*C^2))
  --> ib : Integrable ((fun x => 2 * kinetic Mol.mass f x) + fun x => 30 * C ^ 2 * f x ^ 2) volume
  have ev : ∀ᶠ t : ℝ in nhds 0, |t| ≤ 1 := (continuous_abs.tendsto' 0 0 abs_zero).eventually_le_const one_pos
  have K : Filter.Tendsto (fun t => ∫ x, k t x) (nhds 0) (nhds (∫ x, kinetic Mol.mass f x)) :=
    tendsto_integral_filter_of_dominated_convergence _ (.of_forall km) (ev.mono fun t ht => .of_forall (kb t ht)) ib (.of_forall fun x => Continuous.tendsto' (by fun_prop) _ _ (by rw [← ke]; /-> x : Q10  ⊢ kinetic Mol.mass (fun x => b (0 • x) * f x) x = kinetic Mol.mass f x -/ simp [b1]))
  rw [Particles.energy, integral_add i1 i2]
  --> ⊢ L * ∫ (x : Q10), f x ^ 2 ≤ (∫ (a : Fin 10 → Space), kinetic Mol.mass f a) + ∫ (a : Fin 10 → Space), Mol.potential a * f a ^ 2
  refine le_of_tendsto_of_tendsto (b := nhdsWithin (0:ℝ) (Set.Ioi 0)) (((T i0).2.const_mul L).mono_left nhdsWithin_le_nhds) ((K.add (T i2).2).mono_left nhdsWithin_le_nhds) ?_
  --> ⊢ (fun x => L * ∫ (x_1 : Q10), b (x • x_1) ^ 2 * f x_1 ^ 2) ≤ᶠ[nhdsWithin 0 (Set.Ioi 0)] fun x => (∫ (x_1 : Q10), k x x_1) + ∫ (x_1 : Q10), b (x • x_1) ^ 2 * (Mol.potential x_1 * f x_1 ^ 2)
  rcases (show 0 ≤ ∫ x, f x^2 by positivity).eq_or_lt with z | z
  --> z : 0 = ∫ (x : Q10), f x ^ 2
  · have := ((cf.fun_pow 2).ae_eq_iff_eq volume continuous_const).1 ((integral_eq_zero_iff_of_nonneg (fun x => sq_nonneg (f x)) i0).1 z.symm)
    --> this : (fun i => f i ^ 2) = fun x => Real.zero✝
    obtain rfl : f = fun _ => 0 := funext fun x => sq_eq_zero_iff.1 (congrFun this x)
    --> sm : ContDiff ℝ ↑⊤ fun x => 0;  pa : Pauli 5 fun x => 0
    --> i0 : Integrable (fun x => (fun x => 0) x ^ 2) volume
    --> i1 : Integrable (kinetic Mol.mass fun x => 0) volume
    --> i2 : Integrable (fun x => Mol.potential x * (fun x => 0) x ^ 2) volume;  cf : Continuous fun x => 0
    --> cdf : Continuous (fderiv ℝ fun x => 0)
    --> ke : ∀ (t : ℝ) (x : Q10), kinetic Mol.mass (fun x => b (t • x) * (fun x => 0) x) x = k t x
    --> kb : ∀ (t : ℝ), |t| ≤ 1 → ∀ (x : Q10), ‖k t x‖ ≤ 2 * kinetic Mol.mass (fun x => 0) x + 30 * C ^ 2 * (fun x => 0) x ^ 2
    --> ib : Integrable ((fun x => 2 * kinetic Mol.mass (fun x => 0) x) + fun x => 30 * C ^ 2 * (fun x => 0) x ^ 2) volume
    --> K : Filter.Tendsto (fun t => ∫ (x : Q10), k t x) (nhds 0) (nhds (∫ (x : Fin 10 → Space), kinetic Mol.mass (fun x => 0) x))
    --> z : 0 = ∫ (x : Q10), (fun x => 0) x ^ 2;  this : (fun i => (fun x => 0) i ^ 2) = fun x => Real.zero✝
    --> ⊢ (fun x => L * ∫ (x_1 : Q10), b (x • x_1) ^ 2 * (fun x => 0) x_1 ^ 2) ≤ᶠ[nhdsWithin 0 (Set.Ioi 0)] fun x => (∫ (x_1 : Q10), k x x_1) + ∫ (x_1 : Q10), b (x • x_1) ^ 2 * (Mol.potential x_1 * (fun x => 0) x_1 ^ 2)
    exact .of_forall fun t => by simp [k]
  --> z : 0 < ∫ (x : Q10), f x ^ 2
  filter_upwards [nhdsWithin_le_nhds ev, self_mem_nhdsWithin, nhdsWithin_le_nhds ((T i0).2.eventually_const_lt z)] with t h1 (h2 : 0 < t) h3
  --> t : ℝ;  h1 : |t| ≤ 1;  h2 : 0 < t;  h3 : 0 < ∫ (x : Q10), b (t • x) ^ 2 * f x ^ 2
  --> ⊢ L * ∫ (x : Q10), b (t • x) ^ 2 * f x ^ 2 ≤ (∫ (x : Q10), k t x) + ∫ (x : Q10), b (t • x) ^ 2 * (Mol.potential x * f x ^ 2)
  have := key (fun x => b (t • x) * f x) ((bs.comp (by fun_prop)).mul sm) (bc.comp_smul h2.ne').mul_right
    (fun i j a c x => by dsimp only; rw [pa i j a c, ← bp (Equiv.swap i j) (t • x), mul_neg]; rfl) (by simpa [mul_pow] using h3)
  --> this : L * ∫ (x : Q10), (b (t • x) * f x) ^ 2 ≤ Mol.energy fun x => b (t • x) * f x
  rw [← integral_add (ib.mono' (km t) (.of_forall (kb t h1))) ((T i2).1 t)]
  --> ⊢ … ≤ ∫ (a : Fin 10 → Space), k t a + b (t • a) ^ 2 * (Mol.potential a * f a ^ 2)
  simpa only [Particles.energy, ke, mul_pow, mul_left_comm] using this

section
variable {ι : Type} [Fintype ι] [DecidableEq ι] (ph : ι → V)
def FS : Submodule ℝ Fk where
  carrier := {u | ∀ x, sl x u = ∑ p, ph p x.1 • an x.2 (ph p) u}
  zero_mem' := by simp
  add_mem' := by intro a b h k x; /-> a b : Fk;  h : a ∈ {u | ∀ (x : X), (sl x) u = ∑ p, (ph p) x.1 • ((an x.2) (ph p)) u};  k : b ∈ {u | ∀ (x : X), (sl x) u = ∑ p, (ph p) x.1 • ((an x.2) (ph p)) u};  x : X  ⊢ (sl x) (a + b) = ∑ p, (ph p) x.1 • ((an x.2) (ph p)) (a + b) -/ simp [h x, k x, sum_add_distrib]
  smul_mem' := by intro c a h x; /-> c : ℝ;  a : Fk;  h : a ∈ {u | ∀ (x : X), (sl x) u = ∑ p, (ph p) x.1 • ((an x.2) (ph p)) u};  x : X  ⊢ (sl x) (c • a) = ∑ p, (ph p) x.1 • ((an x.2) (ph p)) (c • a) -/ simp only [map_smul, h x, smul_sum, smul_comm c]
variable {ph}
lemma FS_an {u} (h : u ∈ FS ph) (s f) : an s f u ∈ FS ph := fun x => by
  --> ⊢ (sl x) (((an s) f) u) = ∑ p, (ph p) x.1 • ((an x.2) (ph p)) (((an s) f) u)
  rw [sl_an, h x]; /-> ⊢ -((an s) f) (∑ p, (ph p) x.1 • ((an x.2) (ph p)) u) = ∑ p, (ph p) x.1 • ((an x.2) (ph p)) (((an s) f) u) -/ simp [an_an s x.2 f]
lemma FS_cr (on : ∀ p q, Sf (ph p) (ph q) = if p = q then 1 else 0) {u} (h : u ∈ FS ph) (s q) : cr s (ph q) u ∈ FS ph := fun x => by
  --> ⊢ (sl x) (((cr s) (ph q)) u) = ∑ p, (ph p) x.1 • ((an x.2) (ph p)) (((cr s) (ph q)) u)
  rw [sl_cr, h x]; /-> ⊢ sp s (ph q) x • u - ((cr s) (ph q)) (∑ p, (ph p) x.1 • ((an x.2) (ph p)) u) = … -/ by_cases e : x.2 = s <;> simp [an_cr, on, smul_sub, sp, e]
lemma an_vac (s f) : an s f vac = 0 := by ext n v; /-> n : ℕ;  v : Fin n → X  ⊢ (((an s) f) vac).f n v = Fk.f 0 n v -/ simp [an_f, vac_sec (n+1) (by simp)]
lemma FS_vac : vac ∈ FS ph := fun x => by ext n v; /-> n : ℕ;  v : Fin n → X  ⊢ ((sl x) vac).f n v = (∑ p, (ph p) x.1 • ((an x.2) (ph p)) vac).f n v -/ simp [an_vac, sl_f, vac_sec (n+1) (by simp)]
lemma FS_f {u} (h : u ∈ FS ph) (n x v) : u.f (n+1) (cs x v) = ∑ p, ph p x.1 * (an x.2 (ph p) u).f n v := by rw [← sl_f, h x]; /-> ⊢ (∑ p, (ph p) x.1 • ((an x.2) (ph p)) u).f n v = ∑ p, (ph p) x.1 * (((an x.2) (ph p)) u).f n v -/ simp
lemma FS_sm (n : ℕ) : ∀ u ∈ FS ph, ∀ s : Fin n → Bool, ContDiff ℝ (⊤ : ℕ∞) fun x : Fin n → Space => u.f n fun i => (x i, s i) := by
  induction n with
  --> ⊢ ∀ u ∈ FS ph, ∀ (s : Fin 0 → Bool), ContDiff ℝ ↑⊤ fun x => u.f 0 fun i => (x i, s i)
  | zero => intro u _ s; simp only [fun x : Fin 0 → Space => Subsingleton.elim (fun i => (x i, s i)) Fin.elim0]; /-> u : Fk;  a✝ : u ∈ FS ph;  s : Fin 0 → Bool  ⊢ ContDiff ℝ ↑⊤ fun x => u.f 0 Fin.elim0 -/ exact contDiff_const
  | succ n ih =>
    --> ih : ∀ u ∈ FS ph, ∀ (s : Fin n → Bool), ContDiff ℝ ↑⊤ fun x => u.f n fun i => (x i, s i)
    --> ⊢ ∀ u ∈ FS ph, ∀ (s : Fin (n + 1) → Bool), ContDiff ℝ ↑⊤ fun x => u.f (n + 1) fun i => (x i, s i)
    intro u h s
    --> u : Fk;  h : u ∈ FS ph;  s : Fin (n + 1) → Bool
    have (x : Fin (n+1) → Space) : (fun i => (x i, s i)) = cs (x 0, s 0) fun i => (x i.succ, s i.succ) := (Fin.cons_self_tail _).symm
    simp only [this, FS_f h]
    --> ⊢ ContDiff ℝ ↑⊤ fun x => ∑ x_1, (ph x_1) (x 0) * (((an (s 0)) (ph x_1)) u).f n fun i => (x i.succ, s i.succ)
    exact ContDiff.sum fun p _ => (((ph p).smooth ⊤).comp (by fun_prop)).mul ((ih _ (FS_an h _ _) fun i => s i.succ).comp (f := fun (x : Fin (n+1) → Space) (i : Fin n) => x i.succ) (by fun_prop))
lemma FS_w {u} (h : u ∈ FS ph) (s l x) : u.f 10 (cs (x,s) l) = (∑ p, (an s (ph p) u).f 9 l • ph p) x := by rw [FS_f h]; /-> ⊢ ∑ p, (ph p) (x, s).1 * (((an (x, s).2) (ph p)) u).f 9 l = (∑ p, (((an s) (ph p)) u).f 9 l • ph p) x -/ simp [mul_comm]
lemma FS_ki {u} (h : u ∈ FS ph) : KI u := integrable_finset_sum _ fun k _ => by
  --> ⊢ Integrable (fun v => Di 0 k (u.f 10) v ^ 2) volume
  have : Nice (Di 0 k (u.f 10)) := by
    convert Nice.sum univ fun s => Nice.sum univ fun p => sp_nice s (dk k (ph p)) ((an s (ph p) u).nice 9) 0 using 1
    --> ⊢ Di 0 k (u.f 10) = fun v => ∑ i, ∑ i_1, sp i ((dk k) (ph i_1)) (v 0) * (((an i) (ph i_1)) u).f 9 (v ∘ Fin.succAbove 0)
    funext v; cases v using Fin.consCases with | _ x v =>
    --> x : X;  v : Fin 9 → X
    --> ⊢ Di 0 k (u.f 10) (Fin.cons x v) = ∑ i, ∑ i_1, sp i ((dk k) (ph i_1)) (Fin.cons x v 0) * (((an i) (ph i_1)) u).f 9 (Fin.cons x v ∘ Fin.succAbove 0)
    obtain ⟨x, s⟩ := x
    --> x : Space;  s : Bool
    --> ⊢ Di 0 k (u.f 10) (Fin.cons (x, s) v) = ∑ i, ∑ i_1, sp i ((dk k) (ph i_1)) (Fin.cons (x, s) v 0) * (((an i) (ph i_1)) u).f 9 (Fin.cons (x, s) v ∘ Fin.succAbove 0)
    rw [Di_cs (FS_w h)]; /-> ⊢ ((dk k) (∑ p, (((an s) (ph p)) u).f 9 v • ph p)) x = … -/ cases s <;> simp [sp, Function.comp_def, mul_comm]
  simpa only [sq] using (this.mul this).int
lemma FS_en {u} (h : u ∈ FS ph) (sec : Sec 10 u) : En u = ∑ p, ∑ q, Hf (ph p) (ph q) * gam u (ph p) (ph q)
    + 1/2 * ∑ p, ∑ q, ∑ r, ∑ s, Wf Wc_adm (ph p ⊗ₜ ph q) (ph r ⊗ₜ ph s) * G2 u (ph p ⊗ₜ ph q) (ph r ⊗ₜ ph s) + nuclearRepulsion nuclei * ip u u := by
  rw [En, ← E1]; congr 2
  --> ⊢ E1 u = ∑ p, ∑ q, (Hf (ph p)) (ph q) * ((gam u) (ph p)) (ph q)
  · refine (av_E1 (FS_w h) (FS_ki h)).eq (Av.sum _ fun p => Av.sum _ fun q => (av_gam (FS_w h) sec _ _).mul _) fun s l => ?_
    --> s : Bool;  l : Cf 9
    --> ⊢ (Hf (∑ p, (((an s) (ph p)) u).f 9 l • ph p)) (∑ p, (((an s) (ph p)) u).f 9 l • ph p) = ∑ i, ∑ i_1, (Hf (ph i)) (ph i_1) * ((Sf (ph i)) (∑ p, (((an s) (ph p)) u).f 9 l • ph p) * (Sf (ph i_1)) (∑ p, (((an s) (ph p)) u).f 9 l • ph p))
    have (f : V) : Sf f (∑ p, (an s (ph p) u).f 9 l • ph p) = (an s f u).f 9 l := by simp only [Sf_def, ← FS_w h]; /-> ⊢ ∫ (x : Space), f x * u.f 10 (cs (x, s) l) = (((an s) f) u).f 9 l -/ rfl
    simp only [this]; rw [LinearMap.map_sum₂]; simp only [map_sum, map_smul, LinearMap.smul_apply, smul_eq_mul, mul_sum]; congr! 2; /-> x✝¹ : ι;  a✝¹ : x✝¹ ∈ univ;  x✝ : ι;  a✝ : x✝ ∈ univ  ⊢ (((an s) (ph x✝)) u).f 9 l * ((((an s) (ph x✝¹)) u).f 9 l * (Hf (ph x✝¹)) (ph x✝)) = (Hf (ph x✝¹)) (ph x✝) * ((((an s) (ph x✝¹)) u).f 9 l * (((an s) (ph x✝)) u).f 9 l) -/ ring
  --> ⊢ 1 / 2 * P2 u Wc = …
  congr 1
  --> ⊢ P2 u Wc = …
  refine (av_P2 Wc_adm u).eq (Av.sum _ fun p => Av.sum _ fun q => Av.sum _ fun r => Av.sum _ fun s => (av_G2 sec _ _).mul _) fun s l => ?_
  --> s : Bool × Bool;  l : Cf 8
  --> ⊢ ∫ (z : Space × Space), Wc z * (s2 u s l z * s2 u s l z) = ∑ i, ∑ i_1, ∑ i_2, ∑ i_3, ((Wf Wc_adm) (ph i ⊗ₜ[ℝ] ph i_1)) (ph i_2 ⊗ₜ[ℝ] ph i_3) * (((a2 u s) (ph i ⊗ₜ[ℝ] ph i_1)).f 8 l * ((a2 u s) (ph i_2 ⊗ₜ[ℝ] ph i_3)).f 8 l)
  have : s2 u s l = ev (∑ p, ∑ q, (a2 u s (ph p ⊗ₜ ph q)).f 8 l • (ph p ⊗ₜ ph q)) := by
    funext z; rw [s2, FS_f h]; simp only [FS_f (FS_an h _ _) 8, map_sum, map_smul, Finset.sum_apply, Pi.smul_apply, ev_t, a2_t, mul_sum, smul_eq_mul]; congr! 2; /-> z : Space × Space;  x✝¹ : ι;  a✝¹ : x✝¹ ∈ univ;  x✝ : ι;  a✝ : x✝ ∈ univ  ⊢ (ph x✝¹) z.1 * ((ph x✝) z.2 * (((an s.2) (ph x✝)) (((an s.1) (ph x✝¹)) u)).f 8 l) = (((an s.2) (ph x✝)) (((an s.1) (ph x✝¹)) u)).f 8 l * ((ph x✝¹) z.1 * (ph x✝) z.2) -/ ring
  rw [this, ← Wf_def Wc_adm]; simp only [LinearMap.map_sum₂]; simp only [map_sum, map_smul, LinearMap.smul_apply, smul_eq_mul, mul_sum]; congr! 4; /-> x✝³ : ι;  a✝³ : x✝³ ∈ univ;  x✝² : ι;  a✝² : x✝² ∈ univ;  x✝¹ : ι;  a✝¹ : x✝¹ ∈ univ;  x✝ : ι;  a✝ : x✝ ∈ univ  ⊢ ((a2 u s) (ph x✝¹ ⊗ₜ[ℝ] ph x✝)).f 8 l * (((a2 u s) (ph x✝³ ⊗ₜ[ℝ] ph x✝²)).f 8 l * ((Wf Wc_adm) (ph x✝³ ⊗ₜ[ℝ] ph x✝²)) (ph x✝¹ ⊗ₜ[ℝ] ph x✝)) = ((Wf Wc_adm) (ph x✝³ ⊗ₜ[ℝ] ph x✝²)) (ph x✝¹ ⊗ₜ[ℝ] ph x✝) * (((a2 u s) (ph x✝³ ⊗ₜ[ℝ] ph x✝²)).f 8 l * ((a2 u s) (ph x✝¹ ⊗ₜ[ℝ] ph x✝)).f 8 l) -/ ring
end
def ups {n} (v : Cf n) : ℤ := ∑ i, if (v i).2 then 1 else 0
def Sp (n m : ℤ) : Submodule ℝ Fk where
  carrier := {u | ∀ (k : ℕ) v, ((k : ℤ) ≠ n ∨ ups v ≠ m) → u.f k v = 0}
  zero_mem' := by simp
  add_mem' := by intro a b h k n v e; /-> a b : Fk;  h : a ∈ {u | ∀ (k : ℕ) (v : Cf k), ↑k ≠ n✝ ∨ ups v ≠ m → u.f k v = 0};  k : b ∈ {u | ∀ (k : ℕ) (v : Cf k), ↑k ≠ n✝ ∨ ups v ≠ m → u.f k v = 0};  n : ℕ;  v : Cf n;  e : ↑n ≠ n✝ ∨ ups v ≠ m  ⊢ (a + b).f n v = 0 -/ simp [h n v e, k n v e]
  smul_mem' := by intro c a h n v e; /-> c : ℝ;  a : Fk;  h : a ∈ {u | ∀ (k : ℕ) (v : Cf k), ↑k ≠ n✝ ∨ ups v ≠ m → u.f k v = 0};  n : ℕ;  v : Cf n;  e : ↑n ≠ n✝ ∨ ups v ≠ m  ⊢ (c • a).f n v = 0 -/ simp [h n v e]
lemma Sp_an {n m u} (h : u ∈ Sp n m) (s f) : an s f u ∈ Sp (n-1) (m - if s then 1 else 0) := fun k v e => by
  --> ⊢ (((an s) f) u).f k v = 0
  have (x : Space) := h (k+1) (cs (x,s) v) (by simp only [ups, Fin.sum_univ_succ, Fin.cons_zero, Fin.cons_succ] at *; /-> e : ↑k ≠ n - 1 ∨ (∑ i, if (v i).2 = true then 1 else 0) ≠ m - if s = true then 1 else 0;  x : Space  ⊢ ↑(k + 1) ≠ n ∨ ((if s = true then 1 else 0) + ∑ x, if (v x).2 = true then 1 else 0) ≠ m -/ omega)
  --> this : ∀ (x : Space), u.f (k + 1) (cs (x, s) v) = 0
  simp [an_f, this]
lemma Sp_cr {n m u} (h : u ∈ Sp n m) (s f) : cr s f u ∈ Sp (n+1) (m + if s then 1 else 0) := fun k v e => by
  --> ⊢ (((cr s) f) u).f k v = 0
  cases k with | zero => rfl | succ k =>
  --> v : Cf (k + 1);  e : ↑(k + 1) ≠ n + 1 ∨ ups v ≠ m + if s = true then 1 else 0
  --> ⊢ (((cr s) f) u).f (k + 1) v = 0
  refine (cr0_eq _ _ _ _).trans (sum_eq_zero fun i _ => ?_)
  --> i : Fin (k + 1);  x✝ : i ∈ univ  ⊢ (-1) ^ ↑i * (sp s f (v i) * u.f k (v ∘ i.succAbove)) = 0
  by_cases z : (v i).2 = s
  --> z : (v i).2 = s
  · rw [h k]; simp; simp only [ups, Fin.sum_univ_succAbove _ i, z, Function.comp] at *; /-> e : ↑(k + 1) ≠ n + 1 ∨ ((if s = true then 1 else 0) + ∑ i_1, if (v (i.succAbove i_1)).2 = true then 1 else 0) ≠ m + if s = true then 1 else 0;  z : True  ⊢ ↑k ≠ n ∨ (∑ x, if (v (i.succAbove x)).2 = true then 1 else 0) ≠ m -/ omega
  --> z : ¬(v i).2 = s
  · simp [sp, z]
lemma Sp_vac : vac ∈ Sp 0 0 := fun k v e => vac_sec k (by rintro rfl; simp [ups] at e) v
lemma Sp_sec {m u} (h : u ∈ Sp 10 m) : Sec 10 u := fun k hk v => h k v (by omega)
lemma from_fock {L : ℝ} (hL : ∀ f, Mol.IsState f → L ≤ Mol.energy f) {ι : Type} [Fintype ι] [DecidableEq ι] {ph : ι → V} {u} (h : u ∈ FS ph) (k : u ∈ Sp 10 5) : L * ip u u ≤ En u := by
  have S (s) : ContDiff ℝ (⊤ : ℕ∞) (cp u s) := FS_sm 10 u h s
  have D (s) := (S s).differentiable (by simp)
  --> D : ∀ (s : Fin 10 → Bool), Differentiable ℝ (cp u s)
  obtain ⟨a, b⟩ := total (Sp_sec k) (FS_ki h) D
  --> a : ∀ (s : Fin 10 → Bool), Integrable (kinetic Mol.mass (cp u s)) volume ∧ Integrable (fun x => Mol.potential x * cp u s x ^ 2) volume
  --> b : ∑ s, Mol.energy (cp u s) = 3628800 * En u
  obtain ⟨c, d⟩ := total_n (Sp_sec k)
  --> c : ∀ (s : Fin 10 → Bool), Integrable (fun x => cp u s x ^ 2) volume
  --> d : ∑ s, ∫ (x : Fin 10 → Space), cp u s x ^ 2 = 3628800 * (ip u) u
  suffices ∀ s, L * ∫ x, cp u s x^2 ≤ Mol.energy (cp u s) by
    --> this : ∀ (s : Fin 10 → Bool), L * ∫ (x : Fin 10 → Space), cp u s x ^ 2 ≤ Mol.energy (cp u s)
    have := sum_le_sum fun s (_ : s ∈ univ) => this s
    --> this : ∑ i, L * ∫ (x : Fin 10 → Space), cp u i x ^ 2 ≤ ∑ i, Mol.energy (cp u i)
    rw [← mul_sum, b, d] at this; /-> this : L * (3628800 * (ip u) u) ≤ 3628800 * En u -/ linarith
  intro s
  --> s : Fin 10 → Bool
  have z (s : Fin 10 → Bool) (p : Equiv.Perm (Fin 10)) (x : Q10) : cp u (s ∘ p) (x ∘ p) = sg p * cp u s x := u.an 10 p (zp s x)
  by_cases e : ∑ i, (if s i then 1 else 0 : ℤ) = 5
  --> e : (∑ i, if s i = true then 1 else 0) = 5
  · have q : {i // s0 i = true} ≃ {i // s i = true} := Fintype.equivOfCardEq (by
      --> ⊢ Fintype.card { i // s0 i = true } = Fintype.card { i // s i = true }
      rw [show Fintype.card {i // s0 i = true} = 5 by decide, Fintype.card_subtype]; rw [sum_boole] at e; /-> e : ↑(#{x | s x = true}) = 5  ⊢ 5 = #{x | s x = true} -/ omega)
    obtain ⟨p, hp⟩ : ∃ p : Equiv.Perm (Fin 10), s ∘ p = s0 := ⟨q.extendSubtype, funext fun i => by
      --> i : Fin 10  ⊢ (s ∘ ⇑q.extendSubtype) i = s0 i
      exact Bool.eq_iff_iff.2 ⟨not_imp_not.1 (q.extendSubtype_not_mem i), q.extendSubtype_mem i⟩⟩
    have := cutoff hL (S s0) (fun i j a b x => by
      --> i j : Fin 10;  a : i ≠ j;  b : ↑i < 5 ↔ ↑j < 5;  x : Fin 10 → Space
      --> ⊢ cp u s0 (x ∘ ⇑(Equiv.swap i j)) = -cp u s0 x
      have := z s0 (Equiv.swap i j) x
      --> this : cp u (s0 ∘ ⇑(Equiv.swap i j)) (x ∘ ⇑(Equiv.swap i j)) = sg (Equiv.swap i j) * cp u s0 x
      rwa [sg_swap a, neg_one_mul, show s0 ∘ Equiv.swap i j = s0 by funext l; simp only [Function.comp, s0, Equiv.swap_apply_def]; grind] at this) (c _) (a _).1 (a _).2
    --> this : L * ∫ (x : Q10), cp u s0 x ^ 2 ≤ Mol.energy (cp u s0)
    rw [← energy_perm _ (D _) p, ← int_perm _ p, ← hp] at this
    --> this : L * ∫ (x : Q10), cp u (s ∘ ⇑p) (x ∘ ⇑p) ^ 2 ≤ Mol.energy fun x => cp u (s ∘ ⇑p) (x ∘ ⇑p)
    simpa only [z, energy_mul _ (D s), mul_pow, sq (sg p), sg_sq, one_mul] using this
  --> e : ¬(∑ i, if s i = true then 1 else 0) = 5
  · have : cp u s = fun _ => 0 := funext fun x => k 10 _ (.inr e)
    --> this : cp u s = fun x => 0
    simp [this, Particles.energy, kinetic]
end BH
end
noncomputable section
namespace BH
open MeasureTheory Finset
open scoped TensorProduct
macro "lin" loc:(Lean.Parser.Tactic.location)? : tactic => `(tactic| simp only [map_add, map_sub, map_neg, map_sum, map_smul, map_zero, LinearMap.add_apply, LinearMap.sub_apply, LinearMap.neg_apply, LinearMap.sum_apply, LinearMap.smul_apply, LinearMap.zero_apply, smul_eq_mul] $[$loc]?)
lemma sc {M} [AddCommMonoid M] {n : ℕ} {f g : ℕ → M} (h : ∀ i < n, f i = g i) : ∑ i ∈ range n, f i = ∑ i ∈ range n, g i := sum_congr rfl fun i hi => h i (mem_range.1 hi)
lemma sle {n : ℕ} {f g : ℕ → ℝ} (h : ∀ i < n, f i ≤ g i) : ∑ i ∈ range n, f i ≤ ∑ i ∈ range n, g i := sum_le_sum fun i hi => h i (mem_range.1 hi)
def Psd (n : ℕ) (m : ℕ → ℕ → ℝ) : Prop := … (left out)
def ex0 {n} (f : Fin n → ℝ) (i : ℕ) : ℝ := if h : i < n then f ⟨i,h⟩ else 0
@[simp] lemma ex0_f {n} (f : Fin n → ℝ) (i : Fin n) : ex0 f i = f i := by simp [ex0]
open scoped MatrixOrder in
lemma psd_fac0 {n B} (h : Psd n B) (s : ∀ i j, B i j = B j i) : ∃ L : Matrix (Fin n) (Fin n) ℝ, ∀ i j : Fin n, B i j = ∑ q, L q i * L q j := by
  have : (Matrix.of fun i j : Fin n => B i j).PosSemidef := .of_dotProduct_mulVec_nonneg (by ext i j; simp [s j]) fun x => by
    --> x : Fin n → ℝ  ⊢ 0 ≤ star x ⬝ᵥ (Matrix.of fun i j => B ↑i ↑j).mulVec x
    simpa [sum_range, dotProduct, Matrix.mulVec, mul_sum, mul_assoc] using h (ex0 x)
  obtain ⟨L, e⟩ := CStarAlgebra.nonneg_iff_eq_star_mul_self.1 this.nonneg
  --> L : Matrix (Fin n) (Fin n) ℝ;  e : (Matrix.of fun i j => B ↑i ↑j) = star L * L
  exact ⟨L, fun i j => by simpa [Matrix.mul_apply] using congrFun₂ e i j⟩
lemma psd_inv {n} {G : ℕ → ℕ → ℝ} {d : ℝ} (hd : 0 < d) (h : Psd n fun i j => G i j - if i = j then d else 0) (s : ∀ i j, G i j = G j i) (f : ℕ → V) :
    ∃ (L : ℕ → ℕ → ℝ) (z : ℕ → V), (∀ i < n, ∀ j < n, G i j = ∑ q ∈ range n, L q i * L q j) ∧ ∀ i < n, f i = ∑ j ∈ range n, G i j • z j := by
  have k (x : ℕ → ℝ) : d * ∑ i ∈ range n, x i^2 ≤ ∑ i ∈ range n, ∑ j ∈ range n, x i * G i j * x j := by
    have := h x
    simp +contextual only [mul_sub, sub_mul, sum_sub_distrib, mul_ite, ite_mul, mul_zero, zero_mul, sum_ite_eq, if_true, sub_nonneg] at this
    --> this : ∑ x_1 ∈ range n, x x_1 * d * x x_1 ≤ ∑ x_1 ∈ range n, ∑ x_2 ∈ range n, x x_1 * G x_1 x_2 * x x_2
    refine le_trans (le_of_eq ?_) this; rw [mul_sum]; congr! 1; /-> a✝ : x✝ ∈ range n  ⊢ d * x x✝ ^ 2 = x x✝ * d * x x✝ -/ ring
  obtain ⟨L, e⟩ := psd_fac0 (fun x => le_trans (by positivity) (k x)) s
  --> L : Matrix (Fin n) (Fin n) ℝ;  e : ∀ (i j : Fin n), G ↑i ↑j = ∑ q, L q i * L q j
  let A := Matrix.of fun i j : Fin n => G i j
  have : IsUnit A.det := by
    rw [isUnit_iff_ne_zero, Ne, ← Matrix.exists_mulVec_eq_zero_iff]; rintro ⟨v, a, b⟩
    --> v : Fin n → ℝ;  a : v ≠ 0;  b : A.mulVec v = 0  ⊢ False
    have z := k (ex0 v)
    --> z : d * ∑ i ∈ range n, ex0 v i ^ 2 ≤ ∑ i ∈ range n, ∑ j ∈ range n, ex0 v i * G i j * ex0 v j
    have (i : Fin n) : ∑ j : Fin n, G i j * v j = 0 := congrFun b i
    simp only [sum_range, ex0_f, mul_assoc, ← mul_sum, this, mul_zero, sum_const_zero] at z
    --> z : d * ∑ x, v x ^ 2 ≤ 0
    exact a (dotProduct_self_eq_zero.1 (le_antisymm (by simp only [dotProduct, ← sq]; nlinarith) (sum_nonneg fun _ _ => mul_self_nonneg _)))
  refine ⟨fun q i => ex0 (fun q => ex0 (L q) i) q, fun j => ∑ k : Fin n, ex0 (A⁻¹ · k) j • f k, fun i hi j hj => ?_, fun i hi => ?_⟩ <;> lift i to Fin n using hi
  --> j : ℕ;  hj : j < n;  i : Fin n
  --> ⊢ G (↑i) j = ∑ q ∈ range n, (fun q i => ex0 (fun q => ex0 (L q) i) q) q ↑i * (fun q i => ex0 (fun q => ex0 (L q) i) q) q j
  · lift j to Fin n using hj; /-> j : Fin n  ⊢ G ↑i ↑j = ∑ q ∈ range n, … * … q ↑j -/ simp only [sum_range, ex0_f, e]
  --> i : Fin n  ⊢ f ↑i = ∑ j ∈ range n, G (↑i) j • (fun j => ∑ k, ex0 (fun x => A⁻¹ x k) j • f ↑k) j
  have z (k : Fin n) : ∑ j : Fin n, G i j * A⁻¹ j k = if i = k then 1 else 0 := congrFun₂ (A.mul_nonsing_inv this) i k
  simp only [sum_range, ex0_f, smul_sum, smul_smul]; rw [sum_comm]; /-> ⊢ f ↑i = ∑ y, ∑ x, (G ↑i ↑x * A⁻¹ x y) • f ↑y -/ simp [← sum_smul, z]
section
variable {E : Type} [AddCommGroup E] [Module ℝ E]
lemma bil {ι κ} (b : E →ₗ[ℝ] E →ₗ[ℝ] ℝ) (s : Finset ι) (t : Finset κ) (x : ι → ℝ) (y : κ → ℝ) (v : ι → E) (w : κ → E) : b (∑ i ∈ s, x i • v i) (∑ j ∈ t, y j • w j) = ∑ i ∈ s, ∑ j ∈ t, x i * b (v i) (w j) * y j := by
  rw [LinearMap.map_sum₂]; simp only [map_sum]; lin; congr! 2; ring
lemma Psd.form {n A} (h : Psd n A) (b : E →ₗ[ℝ] E →ₗ[ℝ] ℝ) (s : ∀ v w, b v w = b w v) (p : ∀ v, 0 ≤ b v v) (v : ℕ → E) : 0 ≤ ∑ i ∈ range n, ∑ j ∈ range n, A i j * b (v i) (v j) := by
  obtain ⟨L, e⟩ := psd_fac0 (n := n) (B := fun i j => b (v i) (v j)) (fun x => by rw [← bil]; exact p _) fun _ _ => s _ _
  --> L : Matrix (Fin n) (Fin n) ℝ;  e : ∀ (i j : Fin n), (b (v ↑i)) (v ↑j) = ∑ q, L q i * L q j
  simp only [sum_range, e, mul_sum]; rw [sum_comm_cycle]
  --> ⊢ 0 ≤ ∑ z, ∑ x, ∑ y, A ↑x ↑y * (L z x * L z y)
  refine sum_nonneg fun q _ => (h (ex0 (L q))).trans_eq ?_
  --> q : Fin n;  x✝ : q ∈ univ
  --> ⊢ ∑ i ∈ range n, ∑ j ∈ range n, ex0 (L q) i * A i j * ex0 (L q) j = ∑ x, ∑ y, A ↑x ↑y * (L q x * L q y)
  simp only [sum_range, ex0_f]; congr! 2; /-> a✝¹ : x✝¹ ∈ univ;  a✝ : x✝ ∈ univ  ⊢ L q x✝¹ * A ↑x✝¹ ↑x✝ * L q x✝ = A ↑x✝¹ ↑x✝ * (L q x✝¹ * L q x✝) -/ ring
lemma cs2 (b : E →ₗ[ℝ] E →ₗ[ℝ] ℝ) (s : ∀ v w, b v w = b w v) (p : ∀ v, 0 ≤ b v v) (v w) : 2 * b v w ≤ b v v + b w w ∧ -2 * b v w ≤ b v v + b w w := by
  have a := p (v+w); have c := p (v-w); lin at a c; /-> a : 0 ≤ (b v) v + (b w) v + ((b v) w + (b w) w);  c : 0 ≤ (b v) v - (b w) v - ((b v) w - (b w) w) -/ constructor <;> linarith [s v w]
end
lemma dm {b i j : ℕ} (h : j < b) : (i*b+j)/b = i ∧ (i*b+j)%b = j := by
  rw [add_comm, Nat.add_mul_div_right _ _ (by omega), Nat.add_mul_mod_self_right, Nat.div_eq_of_lt h, Nat.mod_eq_of_lt h]; simp
lemma flat1 {M} [AddCommMonoid M] (a b : ℕ) (F : ℕ → M) : ∑ i ∈ range (a*b), F i = ∑ i ∈ range a, ∑ j ∈ range b, F (i*b+j) := by
  induction a with
  | zero => simp
  | succ a h => rw [Nat.succ_mul, sum_range_add, h, sum_range_succ]
lemma flat {M} [AddCommMonoid M] (a b : ℕ) (F : ℕ → ℕ → M) : ∑ i ∈ range (a*b), F (i/b) (i%b) = ∑ i ∈ range a, ∑ j ∈ range b, F i j := by
  rw [flat1]; exact sc fun i _ => sc fun j h => by rw [(dm h).1, (dm h).2]
abbrev R4 := ℕ → ℕ → ℕ → ℕ → ℝ
def S4 (n : ℕ) (F : R4) : ℝ := ∑ p ∈ range n, ∑ q ∈ range n, ∑ r ∈ range n, ∑ s ∈ range n, F p q r s
lemma S4a (n F) : S4 n F = S4 n fun p q r s => F q p r s := sum_comm
lemma S4b (n F) : S4 n F = S4 n fun p q r s => F p r q s := sc fun _ _ => sum_comm
lemma S4c (n F) : S4 n F = S4 n fun p q r s => F p q s r := sc fun _ _ => sc fun _ _ => sum_comm
lemma S4t (n F) : S4 n F = S4 n fun p q r s => F r s p q := (S4b ..).trans ((S4a ..).trans ((S4c ..).trans (S4b ..)))
lemma S4e {n} {F G : R4} (h : ∀ p < n, ∀ q < n, ∀ r < n, ∀ s < n, F p q r s = G p q r s) : S4 n F = S4 n G := sc fun p a => sc fun q b => sc fun r c => sc (h p a q b r c)
lemma S4add (n) (F G : R4) : S4 n (fun p q r s => F p q r s + G p q r s) = S4 n F + S4 n G := by simp only [S4, sum_add_distrib]
lemma S4sub (n) (F G : R4) : S4 n (fun p q r s => F p q r s - G p q r s) = S4 n F - S4 n G := by simp only [S4, sum_sub_distrib]
lemma S4mul (n) (c : ℝ) (F : R4) : S4 n (fun p q r s => c * F p q r s) = c * S4 n F := by simp only [S4, mul_sum]
def Psd4 (n : ℕ) (A : R4) := Psd (n*n) fun i j => A (i/n) (i%n) (j/n) (j%n)
lemma Psd4.form {E : Type} [AddCommGroup E] [Module ℝ E] {n A} (h : Psd4 n A) (b : E →ₗ[ℝ] E →ₗ[ℝ] ℝ) (s : ∀ v w, b v w = b w v) (p : ∀ v, 0 ≤ b v v) (v : ℕ → ℕ → E) : 0 ≤ S4 n fun p q r s => A p q r s * b (v p q) (v r s) := by
  refine (Psd.form h b s p fun i => v (i/n) (i%n)).trans_eq ?_
  --> ⊢ ∑ i ∈ range (n * n), ∑ j ∈ range (n * n), A (i / n) (i % n) (j / n) (j % n) * (b (v (i / n) (i % n))) (v (j / n) (j % n)) = …
  rw [S4, ← flat n n]; /-> ⊢ … = ∑ i ∈ range (n * n), ∑ r ∈ range n, ∑ s ∈ range n, A (i / n) (i % n) r s * (b (v (i / n) (i % n))) (v r s) -/ exact sc fun i _ => by rw [← flat n n]
def ON (ph : ℕ → V) (n : ℕ) := ∀ p < n, ∀ q < n, Sf (ph p) (ph q) = if p = q then 1 else 0
lemma ON.mono {ph n m} (h : ON ph n) (k : m ≤ n) : ON ph m := fun p a q b => h p (by omega) q (by omega)
lemma gram_schmidt (v ph : ℕ → V) (n : ℕ) (d : ℕ → ℝ) (h : ∀ p < n, 0 < d p ∧ d p = Sf (v p) (v p) - ∑ q ∈ range p, Sf (v p) (ph q)^2 ∧ ph p = (√(d p))⁻¹ • (v p - ∑ q ∈ range p, Sf (v p) (ph q) • ph q)) : ON ph n := by
  induction n with
  --> h : ∀ p < 0, 0 < d p ∧ d p = (Sf (v p)) (v p) - ∑ q ∈ range p, (Sf (v p)) (ph q) ^ 2 ∧ ph p = (√(d p))⁻¹ • (v p - ∑ q ∈ range p, (Sf (v p)) (ph q) • ph q)
  --> ⊢ ON ph 0
  | zero => simp [ON]
  | succ n ih =>
    --> ih : (∀ p < n, 0 < d p ∧ d p = (Sf (v p)) (v p) - ∑ q ∈ range p, (Sf (v p)) (ph q) ^ 2 ∧ ph p = (√(d p))⁻¹ • (v p - ∑ q ∈ range p, (Sf (v p)) (ph q) • ph q)) → ON ph n
    --> h : ∀ p < n + 1, …  ⊢ ON ph (n + 1)
    have o := ih fun p k => h p (by omega)
    --> o : ON ph n
    obtain ⟨a, b, c⟩ := h n (by omega)
    --> a : 0 < d n;  b : d n = (Sf (v n)) (v n) - ∑ q ∈ range n, (Sf (v n)) (ph q) ^ 2
    --> c : ph n = (√(d n))⁻¹ • (v n - ∑ q ∈ range n, (Sf (v n)) (ph q) • ph q)
    have z (q) (k : q < n) : Sf (ph n) (ph q) = 0 := by
      rw [c]; lin; rw [sc fun i hi => by rw [o i hi q k]]; /-> ⊢ (√(d n))⁻¹ * ((Sf (v n)) (ph q) - ∑ i ∈ range n, (Sf (v n)) (ph i) * if i = q then 1 else 0) = 0 -/ simp [k]
    have y : Sf (ph n) (ph n) = 1 := by
      nth_rw 2 [c]; lin; rw [sc fun i hi => by rw [z i hi], c]; lin
      --> ⊢ (√(d n))⁻¹ * ((√(d n))⁻¹ * ((Sf (v n)) (v n) - ∑ x ∈ range n, (Sf (v n)) (ph x) * (Sf (ph x)) (v n)) - ∑ i ∈ range n, (Sf (v n)) (ph i) * 0) = 1
      simp only [Sf_comm (ph _) (v n), ← sq, ← b, mul_zero, sum_const_zero, sub_zero]; field_simp; /-> ⊢ d n = √(d n) ^ 2 -/ rw [Real.sq_sqrt a.le]
    intro p hp q hq
    --> p : ℕ;  hp : p < n + 1;  q : ℕ;  hq : q < n + 1  ⊢ (Sf (ph p)) (ph q) = if p = q then 1 else 0
    rcases Nat.lt_succ_iff_lt_or_eq.1 hp with i | i <;> rcases Nat.lt_succ_iff_lt_or_eq.1 hq with j | j
    --> i : p < n;  j : q < n
    · exact o p i q j
    --> i : p < n;  j : q = n
    · rw [j, Sf_comm, z p i, if_neg i.ne]
    --> i : p = n;  j : q < n
    · rw [i, z q j, if_neg j.ne']
    --> i : p = n;  j : q = n
    · simp [i, j, y]
def G4 (u : Fk) (f g h k : V) : ℝ := G2 u (f ⊗ₜ g) (h ⊗ₜ k)
lemma G4_def (u f g h k) : G4 u f g h k = ∑ s, ∑ t, ip (an t g (an s f u)) (an t k (an s h u)) := by simp only [G4, G2_def, a2_t, Fintype.sum_prod_type]
lemma gam_comm (u f g) : gam u f g = gam u g f := by simp only [gam_def, ip_comm]
lemma gam_nn (u f) : 0 ≤ gam u f f := by rw [gam_def]; /-> ⊢ 0 ≤ ∑ s, (ip (((an s) f) u)) (((an s) f) u) -/ exact sum_nonneg fun _ _ => ip_nn _
lemma G2_comm (u f g) : G2 u f g = G2 u g f := by simp only [G2_def, ip_comm]
lemma G2_nn (u f) : 0 ≤ G2 u f f := by rw [G2_def]; /-> ⊢ 0 ≤ ∑ s, (ip ((a2 u s) f)) ((a2 u s) f) -/ exact sum_nonneg fun _ _ => ip_nn _
lemma G4_sw (u f g h k) : G4 u f g h k = G4 u g f k h := by
  simp [G4_def, fun s t => an_an s t g f, fun s t => an_an s t k h]; ring
macro "wick" : tactic => `(tactic| simp only [G4_def, gam_def, Fintype.sum_bool, ip_cr, ip_cr', an_cr, map_add, map_sub, map_neg, map_smul, map_zero, LinearMap.add_apply, LinearMap.sub_apply, LinearMap.neg_apply, LinearMap.smul_apply, LinearMap.zero_apply, smul_eq_mul, if_true, if_false, Bool.true_eq_false, Bool.false_eq_true, zero_smul, zero_sub])
def Eo (u : Fk) (f g : V) : Fk := ∑ s, cr s f (an s g u)
lemma wG1 (u p q r s) : ip (Eo u p q) (Eo u r s) = Sf p r * gam u q s + G4 u q r p s := by
  unfold Eo; wick; simp only [fun a b => an_an a b s p, map_neg, Sf_comm r p]; ring
lemma wG3 (u p q r s) : 2 * ip (cr true p (an false q u)) (cr true r (an false s u)) + 2 * ip (cr false p (an true q u)) (cr false r (an true s u))
    + ip (cr true p (an true q u) - cr false p (an false q u)) (cr true r (an true s u) - cr false r (an false s u)) = 3 * Sf p r * gam u q s - 2 * G4 u q r s p - G4 u q r p s := by
  wick; simp only [fun a b => an_an a b s p, map_neg, Sf_comm r p]; ring
lemma wQ (u p q r s) : ∑ a, ∑ b, ip (cr b q (cr a p u)) (cr b s (cr a r u)) = G4 u p q r s + (4 * Sf p r * Sf q s - 2 * Sf p s * Sf q r) * ip u u
    - 2 * Sf p r * gam u q s - 2 * Sf q s * gam u p r + Sf p s * gam u q r + Sf q r * gam u p s := by
  wick; simp only [fun a b => an_an a b p q, fun a b => an_an a b r s, map_neg, LinearMap.neg_apply]; simp only [Sf_comm, ip_comm]; ring
def TmV (u : Fk) (i j b k l d : V) : ℝ := (1) * Sf b d * G4 u i j k l + (2) * Sf b i * Sf d k * Sf j l * ip u u + (-4) * Sf b j * Sf d k * Sf i l * ip u u + (2) * Sf d k * Sf i l * gam u b j + (-1) * Sf d k * Sf j l * gam u b i + (-4) * Sf b i * Sf d l * Sf j k * ip u u + (8) * Sf b j * Sf d l * Sf i k * ip u u + (-4) * Sf d l * Sf i k * gam u b j + (2) * Sf d l * Sf j k * gam u b i + (2) * Sf b i * Sf j k * gam u d l + (-1) * Sf b i * Sf j l * gam u d k + (-4) * Sf b j * Sf i k * gam u d l + (2) * Sf i k * Sf j l * gam u b d + (2) * Sf i k * G4 u b l j d + (2) * Sf b j * Sf i l * gam u d k + (-1) * Sf i l * Sf j k * gam u b d + (-1) * Sf i l * G4 u b k j d + (-1) * Sf j k * G4 u b l i d + (-1) * Sf j l * G4 u b k d i
def Oh (u : Fk) (s : Bool) (i j b : V) : Fk := ∑ t, an t j (an s i (cr t b u))
def Oh' (u : Fk) (s : Bool) (i j b : V) : Fk := ∑ t, an t b (cr s i (cr t j u))
set_option maxHeartbeats 2000000 in
lemma wT (u i j b k l d) : ∑ s, (ip (Oh u s i j b) (Oh u s k l d) + ip (Oh' u s i j b) (Oh' u s k l d)) = TmV u i j b k l d := by
  unfold Oh Oh' TmV; wick
  simp only [fun s t => an_an s t i b, fun s t => an_an s t j b, fun s t => an_an s t d b, fun s t => an_an s t k b, fun s t => an_an s t l b, fun s t => an_an s t j i, fun s t => an_an s t d i, fun s t => an_an s t k i, fun s t => an_an s t l i, fun s t => an_an s t d j, fun s t => an_an s t k j, fun s t => an_an s t l j, fun s t => an_an s t k d, fun s t => an_an s t l d, fun s t => an_an s t l k, map_neg, LinearMap.neg_apply, neg_neg]
  simp only [Sf_comm, ip_comm]; ring
lemma wL (u f i j b) : ∑ s, ip (an s f u) (Oh u s i j b) = G4 u i j f b - 2 * Sf j b * gam u f i + Sf i b * gam u f j := by
  unfold Oh; wick; simp only [ip_comm]; ring
lemma T2_gen {ι} (S : Finset ι) (u : Fk) (f : V) (t : ι → ℝ) (i j b : ι → V) {a : ℝ} (ha : 0 < a) :
    0 ≤ a * gam u f f + 2 * ∑ x ∈ S, t x * (G4 u (i x) (j x) f (b x) - 2 * Sf (j x) (b x) * gam u f (i x) + Sf (i x) (b x) * gam u f (j x))
      + (∑ x ∈ S, ∑ y ∈ S, t x * TmV u (i x) (j x) (b x) (i y) (j y) (b y) * t y) / a := by
  have (s : Bool) := add_nonneg (ip_nn (a • an s f u + ∑ x ∈ S, t x • Oh u s (i x) (j x) (b x))) (ip_nn (∑ x ∈ S, t x • Oh' u s (i x) (j x) (b x)))
  --> this : ∀ (s : Bool), 0 ≤ (ip (a • ((an s) f) u + ∑ x ∈ S, t x • Oh u s (i x) (j x) (b x))) (a • ((an s) f) u + ∑ x ∈ S, t x • Oh u s (i x) (j x) (b x)) + (ip (∑ x ∈ S, t x • Oh' u s (i x) (j x) (b x))) (∑ x ∈ S, t x • Oh' u s (i x) (j x) (b x))
  simp only [map_add, LinearMap.add_apply, bil] at this
  simp only [ip_comm (∑ x ∈ S, _)] at this; lin at this
  simp only [← wL, ← wT]; simp only [gam_def, Fintype.sum_bool, mul_add, add_mul, sum_add_distrib]
  refine (div_nonneg (add_nonneg (this true) (this false)) ha.le).trans_eq ?_
  simp only [mul_left_comm _ a, ← mul_sum]
  rw [div_eq_iff ha.ne', add_mul _ (_/a), div_mul_cancel₀ _ ha.ne']; ring
lemma G4_le (u) {j : V} (h : Sf j j = 1) (b) : G4 u b j b j ≤ 2 * gam u b b := by
  have (s t : Bool) := ip_nn (cr t j (an s b u))
  --> this : ∀ (s t : Bool), 0 ≤ (ip (((cr t) j) (((an s) b) u))) (((cr t) j) (((an s) b) u))
  simp only [ip_cr, ip_cr', an_cr, if_true, h, one_smul, map_sub, LinearMap.sub_apply] at this
  --> this : ∀ (s t : Bool), 0 ≤ (ip (((an s) b) u)) (((an s) b) u) - (ip (((an t) j) (((an s) b) u))) (((an t) j) (((an s) b) u))
  wick; /-> ⊢ (ip (((an true) j) (((an true) b) u))) (((an true) j) (((an true) b) u)) + (ip (((an false) j) (((an true) b) u))) (((an false) j) (((an true) b) u)) + ((ip (((an true) j) (((an false) b) u))) (((an true) j) (((an false) b) u)) + (ip (((an false) j) (((an false) b) u))) (((an false) j) (((an false) b) u))) ≤ 2 * ((ip (((an true) b) u)) (((an true) b) u) + (ip (((an false) b) u)) (((an false) b) u)) -/ linarith [this true true, this true false, this false true, this false false]
lemma bessel {ph n} (on : ON ph n) {v} (h : Sec 9 v) : ∑ q ∈ range n, gam v (ph q) (ph q) ≤ 9 * ip v v := by
  have a := Av.fub volB (mp1 8) (ip_int 9 v v)
  --> a : Av (fun j l => ∫ (y : Space), v.f 9 (cs ((j, y, l).2.1, (j, y, l).1) (j, y, l).2.2) * v.f 9 (cs ((j, y, l).2.1, (j, y, l).1) (j, y, l).2.2)) ((∫ (v_1 : Cf (8 + 1)), v.f 9 v_1 * v.f 9 v_1) / ↑(Nat.factorial 8))
  have b (q : ℕ) : Av (fun s l => (an s (ph q) v).f 8 l * (an s (ph q) v).f 8 l) (gam v (ph q) (ph q)) := ⟨fun _ => ip_int _ _ _, by simp only [gam_def, (h.an _ _).ip, sum_div]⟩
  refine ((Av.sum _ b).le a fun s l => ?_).trans_eq (by rw [h.ip]; norm_num [Nat.factorial]; /-> ⊢ (∫ (v_1 : Cf (8 + 1)), v.f 9 v_1 * v.f 9 v_1) / 40320 = 9 * ((∫ (v_1 : Fin 9 → X), v.f 9 v_1 * v.f 9 v_1) / 362880) -/ ring)
  --> s : Bool;  l : Cf 8
  --> ⊢ ∑ i ∈ range n, (((an s) (ph i)) v).f 8 l * (((an s) (ph i)) v).f 8 l ≤ ∫ (y : Space), v.f 9 (cs ((s, y, l).2.1, (s, y, l).1) (s, y, l).2.2) * v.f 9 (cs ((s, y, l).2.1, (s, y, l).1) (s, y, l).2.2)
  let y := ∑ q ∈ range n, (an s (ph q) v).f 8 l • ph q
  trans 2 * (an s y v).f 8 l - Sf y y
  --> ⊢ ∑ i ∈ range n, (((an s) (ph i)) v).f 8 l * (((an s) (ph i)) v).f 8 l ≤ 2 * (((an s) y) v).f 8 l - (Sf y) y
  · simp only [y, bil]; rw [sc fun p a => sc fun q b => by rw [on p a q b]]; simp +contextual; /-> ⊢ … ≤ 2 * ∑ i ∈ range n, (((an s) (ph i)) v).f 8 l * (((an s) (ph i)) v).f 8 l - ∑ i ∈ range n, (((an s) (ph i)) v).f 8 l * (((an s) (ph i)) v).f 8 l -/ linarith
  --> ⊢ 2 * (((an s) y) v).f 8 l - (Sf y) y ≤ …
  have I := ((v.nice 9).int1 y s l).const_mul 2
  --> I : Integrable (fun x => 2 * (y x * v.f 9 (cs (x, s) l))) volume
  rw [an_f, Sf_def, ← integral_const_mul, ← integral_sub I (V_int _ _)]
  --> ⊢ ∫ (a : Space), 2 * (y a * v.f 9 (cs (a, s) l)) - y a * y a ≤ …
  obtain ⟨m, C, k⟩ := (v.nice 9).mul (v.nice 9)
  --> m : Measurable fun v_1 => v.f 9 v_1 * v.f 9 v_1;  C : ℝ
  --> k : ∀ (v_1 : Fin 9 → X), |(fun v_2 => v.f 9 v_2 * v.f 9 v_2) v_1| ≤ C * en v_1
  refine integral_mono (I.sub (V_int _ _)) (((env_int.mul_const (en l)).const_mul C).mono' (m.comp ((mp1 8).measurable.comp (f := fun x => (s,x,l)) (by fun_prop))).aestronglyMeasurable (.of_forall fun x => (k _).trans_eq (by rw [en_cs]))) fun x => ?_
  --> x : Space
  --> ⊢ 2 * (y x * v.f 9 (cs (x, s) l)) - y x * y x ≤ v.f 9 (cs ((s, x, l).2.1, (s, x, l).1) (s, x, l).2.2) * v.f 9 (cs ((s, x, l).2.1, (s, x, l).1) (s, x, l).2.2)
  dsimp only; /-> ⊢ 2 * (y x * v.f 9 (cs (x, s) l)) - y x * y x ≤ v.f 9 (cs (x, s) l) * v.f 9 (cs (x, s) l) -/ nlinarith [sq_nonneg (y x - v.f (8+1) (cs (x,s) l))]
end BH
end
noncomputable section
namespace BH
open MeasureTheory Finset
open scoped TensorProduct
set_option maxHeartbeats 1000000
def e2 (u : Fk) (ph : ℕ → V) (n : ℕ) (y : ℕ → ℕ → ℝ) : ℝ := ∑ p ∈ range n, ∑ q ∈ range n, y p q * gam u (ph p) (ph q)
def e4 (u : Fk) (ph : ℕ → V) (n : ℕ) (W : R4) : ℝ := S4 n fun p q r s => W p q r s * G4 u (ph p) (ph q) (ph r) (ph s)
macro "dlt" loc:(Lean.Parser.Tactic.location)? : tactic => `(tactic| simp +contextual only [S4, mul_ite, ite_mul, mul_zero, zero_mul, mul_one, one_mul, sum_ite_irrel, sum_const_zero, sum_ite_eq, sum_ite_eq', if_true] $[$loc]?)
section
variable {u : Fk} {ph : ℕ → V} {n : ℕ} (on : ON ph n)
lemma cA (F : ℕ → ℕ → ℕ → ℝ) : ∑ c ∈ range n, ∑ a ∈ range n, ∑ b ∈ range n, F c a b * gam u (ph a) (ph b) = e2 u ph n fun a b => ∑ c ∈ range n, F c a b := by
  simp only [e2, sum_mul]; /-> ⊢ … = ∑ x ∈ range n, ∑ x_1 ∈ range n, ∑ i ∈ range n, F i x x_1 * ((gam u) (ph x)) (ph x_1) -/ exact sum_comm_cycle.symm
lemma condD {W : R4} (h : Psd4 n fun p q r s => W p q r s + W q p s r) : 0 ≤ e4 u ph n W := by
  have := h.form (G2 u) (G2_comm u) (G2_nn u) fun p q => ph p ⊗ₜ ph q
  --> this : 0 ≤ S4 n fun p q r s => (W p q r s + W q p s r) * ((G2 u) (ph p ⊗ₜ[ℝ] ph q)) (ph r ⊗ₜ[ℝ] ph s)
  have e : S4 n (fun p q r s => W q p s r * G4 u (ph p) (ph q) (ph r) (ph s)) = e4 u ph n W := by
    rw [S4a, S4c]; /-> ⊢ (S4 n fun p q r s => W p q r s * G4 u (ph q) (ph p) (ph s) (ph r)) = e4 u ph n W -/ exact S4e fun _ _ _ _ _ _ _ _ => by rw [G4_sw]
  simp only [add_mul, S4add, e4, G4] at *; /-> e : (S4 n fun p q r s => W q p s r * ((G2 u) (ph p ⊗ₜ[ℝ] ph q)) (ph r ⊗ₜ[ℝ] ph s)) = S4 n fun p q r s => W p q r s * ((G2 u) (ph p ⊗ₜ[ℝ] ph q)) (ph r ⊗ₜ[ℝ] ph s);  this : 0 ≤ (S4 n fun p q r s => W p q r s * …) + S4 n fun p q r s => W q p s r * ((G2 u) (ph p ⊗ₜ[ℝ] ph q)) (ph r ⊗ₜ[ℝ] ph s)  ⊢ 0 ≤ S4 n fun p q r s => W p q r s * ((G2 u) (ph p ⊗ₜ[ℝ] ph q)) (ph r ⊗ₜ[ℝ] ph s) -/ linarith
include on
lemma cB (G : R4) : S4 n (fun p q r s => G p q r s * (Sf (ph p) (ph r) * gam u (ph q) (ph s))) = e2 u ph n fun a b => ∑ c ∈ range n, G c a c b := by
  rw [S4e fun p a q b r c s d => by rw [on p a r c], ← cA]; /-> ⊢ (S4 n fun p q r s => G p q r s * ((if p = r then 1 else 0) * ((gam u) (ph q)) (ph s))) = ∑ c ∈ range n, ∑ a ∈ range n, ∑ b ∈ range n, G c a c b * ((gam u) (ph a)) (ph b) -/ dlt
lemma G1f (G : R4) : S4 n (fun p q r s => G p q r s * ip (Eo u (ph p) (ph q)) (Eo u (ph r) (ph s))) = e2 u ph n (fun a b => ∑ c ∈ range n, G c a c b) + e4 u ph n fun q r p s => G p q r s := by
  simp only [wG1, mul_add, S4add, cB on]; rw [S4a, S4b]; /-> ⊢ (… + S4 n fun p q r s => G r p q s * G4 u (ph p) (ph q) (ph r) (ph s)) = (e2 u ph n fun a b => ∑ c ∈ range n, G c a c b) + e4 u ph n fun q r p s => G p q r s -/ rfl
lemma condG1 (one : ip u u = 1) {G} (h : Psd4 n G) (m : ℕ → ℕ → ℝ) : 0 ≤ S4 n (fun p q r s => G p q r s * m p q * m r s) + e2 u ph n (fun a b => ∑ c ∈ range n, G c a c b)
    - e2 u ph n (fun p q => ∑ r ∈ range n, ∑ s ∈ range n, (G p q r s + G r s p q) * m r s) + e4 u ph n fun q r p s => G p q r s := by
  refine (h.form ip ip_comm ip_nn fun p q => Eo u (ph p) (ph q) - m p q • u).trans_eq ?_
  --> ⊢ (S4 n fun p q r s => G p q r s * (ip (Eo u (ph p) (ph q) - m p q • u)) (Eo u (ph r) (ph s) - m r s • u)) = …
  have e (f g) : ip (Eo u f g) u = gam u f g := by unfold Eo; wick; /-> ⊢ (ip (((an true) g) u)) (((an true) f) u) + (ip (((an false) g) u)) (((an false) f) u) = (ip (((an true) f) u)) (((an true) g) u) + (ip (((an false) f) u)) (((an false) g) u) -/ simp only [ip_comm]
  trans S4 n fun p q r s => G p q r s * m p q * m r s + G p q r s * ip (Eo u (ph p) (ph q)) (Eo u (ph r) (ph s)) - G p q r s * m r s * gam u (ph p) (ph q) - G p q r s * m p q * gam u (ph r) (ph s)
  --> ⊢ … = S4 n fun p q r s => G p q r s * m p q * m r s + G p q r s * (ip (Eo u (ph p) (ph q))) (Eo u (ph r) (ph s)) - G p q r s * m r s * ((gam u) (ph p)) (ph q) - G p q r s * m p q * ((gam u) (ph r)) (ph s)
  · refine S4e ?_; intros; lin; simp only [ip_comm u (Eo ..), e, one]; ring
  --> ⊢ (S4 n fun p q r s => G p q r s * m p q * m r s + G p q r s * (ip (Eo u (ph p) (ph q))) (Eo u (ph r) (ph s)) - G p q r s * m r s * ((gam u) (ph p)) (ph q) - G p q r s * m p q * ((gam u) (ph r)) (ph s)) = …
  rw [S4sub, S4sub, S4add, G1f on, S4t n fun p q r s => G p q r s * m p q * gam u (ph r) (ph s)]
  --> ⊢ ((… + ((e2 u ph n fun a b => ∑ c ∈ range n, G c a c b) + e4 u ph n fun q r p s => G p q r s) - S4 n fun p q r s => G p q r s * m r s * ((gam u) (ph p)) (ph q)) - S4 n fun p q r s => G r s p q * m r s * ((gam u) (ph p)) (ph q)) = (((S4 n fun p q r s => G p q r s * m p q * m r s) + …) - …) + e4 u ph n fun q r p s => G p q r s
  simp only [e2, S4, sum_mul, add_mul, sum_add_distrib]; ring
lemma condG3 {G} (h : Psd4 n G) : 0 ≤ 3 * e2 u ph n (fun a b => ∑ c ∈ range n, G c a c b) - 2 * e4 u ph n (fun q r s p => G p q r s) - e4 u ph n fun q r p s => G p q r s := by
  have F := h.form ip ip_comm ip_nn
  --> F : ∀ (v : ℕ → ℕ → Fk), 0 ≤ S4 n fun p q r s => G p q r s * (ip (v p q)) (v r s)
  refine (add_nonneg (add_nonneg (mul_nonneg zero_le_two (F fun p q => cr true (ph p) (an false (ph q) u))) (mul_nonneg zero_le_two (F fun p q => cr false (ph p) (an true (ph q) u)))) (F fun p q => cr true (ph p) (an true (ph q) u) - cr false (ph p) (an false (ph q) u))).trans_eq ?_
  rw [← cB on, show e4 u ph n (fun q r s p => G p q r s) = _ from (S4c ..).trans ((S4b ..).trans (S4a ..)), show e4 u ph n (fun q r p s => G p q r s) = _ from (S4b ..).trans (S4a ..)]
  simp only [← S4mul, ← S4add, ← S4sub]
  exact S4e fun p _ q _ r _ s _ => by linear_combination G p q r s * wG3 u (ph p) (ph q) (ph r) (ph s)
lemma condQ (one : ip u u = 1) {Q} (h : Psd4 n Q) : 0 ≤ ∑ p ∈ range n, ∑ q ∈ range n, (4 * Q p q p q - 2 * Q p q q p)
    + e2 u ph n (fun a b => ∑ c ∈ range n, (Q c a b c + Q a c c b - 2 * Q c a c b - 2 * Q a c b c)) + e4 u ph n Q := by
  have F (a b) := h.form ip ip_comm ip_nn fun p q => cr b (ph q) (cr a (ph p) u)
  --> F : ∀ (a b : Bool), 0 ≤ S4 n fun p q r s => Q p q r s * (ip (((cr b) (ph q)) (((cr a) (ph p)) u))) (((cr b) (ph s)) (((cr a) (ph r)) u))
  refine (add_nonneg (add_nonneg (F true true) (F true false)) (add_nonneg (F false true) (F false false))).trans_eq ?_
  let g := fun a b => gam u (ph a) (ph b)
  trans S4 n fun p q r s => ((if p = r then if q = s then 4 * Q p q r s else 0 else 0) - (if q = r then if p = s then 2 * Q p q r s else 0 else 0))
    + ((if p = s then Q p q r s * g q r else 0) + (if q = r then Q p q r s * g p s else 0) - (if p = r then 2 * Q p q r s * g q s else 0) - (if q = s then 2 * Q p q r s * g p r else 0)) + Q p q r s * G4 u (ph p) (ph q) (ph r) (ph s)
  · simp only [← S4add]; refine S4e fun p a q b r c s d => ?_
    --> p : ℕ;  a : p < n;  q : ℕ;  b : q < n;  r : ℕ;  c : r < n;  s : ℕ;  d : s < n  ⊢ (long)
    have := wQ u (ph p) (ph q) (ph r) (ph s); simp only [Fintype.sum_bool] at this
    simp only [← mul_add, this, on p a r c, on p a s d, on q b r c, on q b s d, one, g]; split_ifs <;> ring
  --> ⊢ (S4 n fun p q r s => ((if p = r then if q = s then 4 * Q p q r s else 0 else 0) - if q = r then if p = s then 2 * Q p q r s else 0 else 0) + ((((if p = s then Q p q r s * g q r else 0) + if q = r then Q p q r s * g p s else 0) - if p = r then 2 * Q p q r s * g q s else 0) - if q = s then 2 * Q p q r s * g p r else 0) + Q p q r s * G4 u (ph p) (ph q) (ph r) (ph s)) = …
  simp only [S4add, S4sub]; congr 2
  --> ⊢ ((S4 n fun p q r s => if p = r then if q = s then 4 * Q p q r s else 0 else 0) - S4 n fun p q r s => …) = …
  · dlt; /-> ⊢ ∑ x ∈ range n, ∑ x_1 ∈ range n, 4 * Q x x_1 x x_1 - ∑ x ∈ range n, ∑ x_1 ∈ range n, 2 * Q x x_1 x_1 x = … -/ simp only [sum_sub_distrib]
  --> ⊢ ((((S4 n fun p q r s => if p = s then Q p q r s * g q r else 0) + S4 n fun p q r s => …) - S4 n fun p q r s => …) - S4 n fun p q r s => …) = …
  dlt; simp only [e2, sum_mul, add_mul, sub_mul, sum_add_distrib, sum_sub_distrib]
  congr 1; congr 1; congr 1
  --> ⊢ ∑ x ∈ range n, ∑ x_1 ∈ range n, ∑ x_2 ∈ range n, Q x x_1 x_2 x * g x_1 x_2 = ∑ x ∈ range n, ∑ x_1 ∈ range n, ∑ i ∈ range n, Q i x x_1 i * ((gam u) (ph x)) (ph x_1)
  exacts [sum_comm_cycle.symm, sc fun _ _ => sum_comm, sum_comm_cycle.symm, sc fun _ _ => sum_comm]
lemma condC (sec : Sec 10 u) {C} (h : Psd n C) : 0 ≤ 9 * e2 u ph n C - e4 u ph n fun p q r s => if q = s then C p r else 0 := by
  let T := fun q => (TensorProduct.mk ℝ V V).flip (ph q)
  let b := (9:ℝ) • gam u - ∑ q ∈ range n, (G2 u).compl₁₂ (T q) (T q)
  have e (f g) : b f g = 9 * gam u f g - ∑ q ∈ range n, G4 u f (ph q) g (ph q) := by simp [b, T, G4]
  refine (h.form b (fun f g => by simp only [e, gam_comm u f, G4, G2_comm u (f ⊗ₜ _)]) (fun f => ?_) ph).trans_eq ?_
  --> f : V  ⊢ 0 ≤ (b f) f
  · have a := bessel on (sec.an true f); have c := bessel on (sec.an false f)
    --> a : ∑ q ∈ range n, ((gam (((an true) f) u)) (ph q)) (ph q) ≤ 9 * (ip (((an true) f) u)) (((an true) f) u)
    --> c : ∑ q ∈ range n, ((gam (((an false) f) u)) (ph q)) (ph q) ≤ 9 * (ip (((an false) f) u)) (((an false) f) u)
    simp only [e, G4_def, gam_def, Fintype.sum_bool, sum_add_distrib] at a c ⊢; linarith
  --> ⊢ ∑ i ∈ range n, ∑ j ∈ range n, C i j * (b (ph i)) (ph j) = …
  rw [e4, S4b]; dlt; /-> ⊢ … = 9 * e2 u ph n C - ∑ x ∈ range n, ∑ x_1 ∈ range n, ∑ x_2 ∈ range n, C x x_1 * G4 u (ph x) (ph x_2) (ph x_1) (ph x_2) -/ simp only [e, e2, mul_sub, sum_sub_distrib, mul_sum, mul_left_comm]
end
section
variable {u : Fk} {ph : ℕ → V} (on : ON ph 5)
include on
lemma T2e (f : V) (T : ℕ → ℕ → V) (hT : ∀ i j, ∀ k < 5, Sf (ph k) (T i j) = 0) {a : ℝ} (ha : 0 < a) :
    0 ≤ a * gam u f f + 2 * ∑ i ∈ range 5, ∑ j ∈ range 5, G4 u (ph i) (ph j) f (T i j)
      + (e4 u ph 5 (fun i j k l => Sf (T i j) (T k l)) + 53 * ∑ i ∈ range 5, ∑ j ∈ range 5, gam u (T i j) (T i j)) / a := by
  refine (T2_gen (range 5 ×ˢ range 5) u f (fun _ => 1) (fun x => ph x.1) (fun x => ph x.2) (fun x => T x.1 x.2) ha).trans ?_
  --> ⊢ a * ((gam u) f) f + 2 * ∑ x ∈ range 5 ×ˢ range 5, 1 * (G4 u (ph x.1) (ph x.2) f (T x.1 x.2) - 2 * (Sf (ph x.2)) (T x.1 x.2) * ((gam u) f) (ph x.1) + (Sf (ph x.1)) (T x.1 x.2) * ((gam u) f) (ph x.2)) + (∑ x ∈ range 5 ×ˢ range 5, ∑ y ∈ range 5 ×ˢ range 5, 1 * TmV u (ph x.1) (ph x.2) (T x.1 x.2) (ph y.1) (ph y.2) (T y.1 y.2) * 1) / a ≤ …
  simp only [sum_product, one_mul, mul_one]
  --> ⊢ a * ((gam u) f) f + 2 * ∑ x ∈ range 5, ∑ x_1 ∈ range 5, (G4 u (ph x) (ph x_1) f (T x x_1) - 2 * (Sf (ph x_1)) (T x x_1) * ((gam u) f) (ph x) + (Sf (ph x)) (T x x_1) * ((gam u) f) (ph x_1)) + (∑ x ∈ range 5, ∑ x_1 ∈ range 5, ∑ x_2 ∈ range 5, ∑ x_3 ∈ range 5, TmV u (ph x) (ph x_1) (T x x_1) (ph x_2) (ph x_3) (T x_2 x_3)) / a ≤ …
  refine add_le_add (le_of_eq ?_) (div_le_div_of_nonneg_right ?_ ha.le)
  --> ⊢ a * ((gam u) f) f + 2 * ∑ x ∈ range 5, ∑ x_1 ∈ range 5, (G4 u (ph x) (ph x_1) f (T x x_1) - 2 * (Sf (ph x_1)) (T x x_1) * ((gam u) f) (ph x) + (Sf (ph x)) (T x x_1) * ((gam u) f) (ph x_1)) = a * ((gam u) f) f + 2 * ∑ i ∈ range 5, ∑ j ∈ range 5, G4 u (ph i) (ph j) f (T i j)
  · congr 2; /-> ⊢ ∑ x ∈ range 5, ∑ x_1 ∈ range 5, (G4 u (ph x) (ph x_1) f (T x x_1) - 2 * (Sf (ph x_1)) (T x x_1) * ((gam u) f) (ph x) + (Sf (ph x)) (T x x_1) * ((gam u) f) (ph x_1)) = ∑ i ∈ range 5, ∑ j ∈ range 5, G4 u (ph i) (ph j) f (T i j) -/ exact sc fun i a => sc fun j b => by simp [hT _ _ i a, hT _ _ j b]
  --> ⊢ ∑ x ∈ range 5, … ≤ … + …
  let d := fun i j : ℕ => if i = j then (1:ℝ) else 0
  let w : R4 := fun i j k l => (d i k * d j l + d i l * d j k/2 + 2 * d i k + d i l + d j k + d j l) * gam u (T i j) (T i j)
  have : 53 * ∑ i ∈ range 5, ∑ j ∈ range 5, gam u (T i j) (T i j) = S4 5 w + S4 5 fun i j k l => w k l i j := by
    rw [← S4t 5 w, ← mul_two, mul_comm, S4, sum_mul, sum_mul]; refine sc fun i a => ?_; rw [sum_mul, sum_mul]; refine sc fun j b => ?_
    --> ha : 0 < a✝;  i : ℕ;  a : i < 5;  j : ℕ;  b : j < 5
    --> ⊢ ((gam u) (T i j)) (T i j) * 53 = (∑ r ∈ range 5, ∑ s ∈ range 5, w i j r s) * 2
    (try dsimp only [w]); generalize gam u (T i j) (T i j) = g
    --> g : ℝ
    --> ⊢ g * 53 = (∑ r ∈ range 5, ∑ s ∈ range 5, (d i r * d j s + d i s * d j r / 2 + 2 * d i r + d i s + d j r + d j s) * g) * 2
    simp only [← sum_mul]; simp [sum_add_distrib, d, a, b, ite_div]; /-> ⊢ g * 53 = (1 + 2⁻¹ + 5 * 2 + 5 + 5 + 5) * g * 2 -/ ring
  rw [this, e4, ← S4add, ← S4add]
  --> ⊢ … ≤ S4 5 fun p q r s => (Sf (T p q)) (T r s) * G4 u (ph p) (ph q) (ph r) (ph s) + (w p q r s + w r s p q)
  refine sle fun i hi => sle fun j hj => sle fun k hk => sle fun l hl => ?_
  --> i : ℕ;  hi : i < 5;  j : ℕ;  hj : j < 5;  k : ℕ;  hk : k < 5;  l : ℕ;  hl : l < 5
  --> ⊢ TmV u (ph i) (ph j) (T i j) (ph k) (ph l) (T k l) ≤ (fun p q r s => …) i j k l
  have z (a b c) (h : c < 5) : Sf (T a b) (ph c) = 0 := by rw [Sf_comm, hT _ _ _ h]
  have y (a) (h : a < 5) (B) := G4_le u (j := ph a) (by rw [on a h a h]; simp) B
  --> y : ∀ a < 5, ∀ (B : V), G4 u B (ph a) B (ph a) ≤ 2 * ((gam u) B) B
  have y' (a) (h : a < 5) (B) : G4 u (ph a) B (ph a) B ≤ 2 * gam u B B := by rw [G4_sw]; /-> ⊢ G4 u B (ph a) B (ph a) ≤ 2 * ((gam u) B) B -/ exact y a h B
  have c (a b c d : V) : 2 * G4 u a b c d ≤ G4 u a b a b + G4 u c d c d ∧ -2 * G4 u a b c d ≤ G4 u a b a b + G4 u c d c d := cs2 (G2 u) (G2_comm u) (G2_nn u) _ _
  simp only [TmV, z _ _ _ hi, z _ _ _ hj, z _ _ _ hk, z _ _ _ hl, on i hi k hk, on i hi l hl, on j hj k hk, on j hj l hl, w, d, eq_comm (a := k), eq_comm (a := l), mul_zero, zero_mul, add_zero]
  generalize T i j = B; generalize T k l = D
  --> B D : V  ⊢ (long)
  obtain ⟨g1, g2⟩ := cs2 (gam u) (gam_comm u) (gam_nn u) B D
  --> g1 : 2 * ((gam u) B) D ≤ ((gam u) B) B + ((gam u) D) D
  --> g2 : -2 * ((gam u) B) D ≤ ((gam u) B) B + ((gam u) D) D  ⊢ (long)
  have := (c B (ph l) (ph j) D).1; have := (c B (ph k) (ph j) D).2; have := (c B (ph l) (ph i) D).2; have := (c B (ph k) D (ph i)).2
  --> this✝² : 2 * G4 u B (ph l) (ph j) D ≤ G4 u B (ph l) B (ph l) + G4 u (ph j) D (ph j) D
  --> this✝¹ : -2 * G4 u B (ph k) (ph j) D ≤ G4 u B (ph k) B (ph k) + G4 u (ph j) D (ph j) D
  --> this✝ : -2 * G4 u B (ph l) (ph i) D ≤ G4 u B (ph l) B (ph l) + G4 u (ph i) D (ph i) D
  --> this : -2 * G4 u B (ph k) D (ph i) ≤ G4 u B (ph k) B (ph k) + G4 u D (ph i) D (ph i)  ⊢ (long)
  have := y l hl B; have := y k hk B; have := y' j hj D; have := y' i hi D; have := y i hi D
  --> this✝³ : G4 u B (ph l) B (ph l) ≤ 2 * ((gam u) B) B
  --> this✝² : G4 u B (ph k) B (ph k) ≤ 2 * ((gam u) B) B
  --> this✝¹ : G4 u (ph j) D (ph j) D ≤ 2 * ((gam u) D) D
  --> this✝ : G4 u (ph i) D (ph i) D ≤ 2 * ((gam u) D) D;  this : G4 u D (ph i) D (ph i) ≤ 2 * ((gam u) D) D
  --> ⊢ (long)
  split_ifs <;> linarith
def Tm (u : Fk) (ph : ℕ → V) (x y : ℕ) : ℝ := TmV u (ph (x/5/5)) (ph (x/5%5)) (ph (x%5)) (ph (y/5/5)) (ph (y/5%5)) (ph (y%5))
lemma T2h (f : V) (t : ℕ → ℕ → ℕ → ℝ) {a : ℝ} (ha : 0 < a) :
    0 ≤ a * gam u f f + 2 * (∑ i ∈ range 5, ∑ j ∈ range 5, G4 u (ph i) (ph j) f (∑ b ∈ range 5, t i j b • ph b) - ∑ i ∈ range 5, ∑ j ∈ range 5, (2 * t i j j - t j i j) * gam u f (ph i))
      + (∑ x ∈ range 125, ∑ y ∈ range 125, t (x/5/5) (x/5%5) (x%5) * Tm u ph x y * t (y/5/5) (y/5%5) (y%5)) / a := by
  refine (T2_gen (range 125) u f (fun x => t (x/5/5) (x/5%5) (x%5)) (fun x => ph (x/5/5)) (fun x => ph (x/5%5)) (fun x => ph (x%5)) ha).trans_eq ?_
  congr 3
  --> ⊢ ∑ x ∈ range 125, t (x / 5 / 5) (x / 5 % 5) (x % 5) * (G4 u (ph (x / 5 / 5)) (ph (x / 5 % 5)) f (ph (x % 5)) - 2 * (Sf (ph (x / 5 % 5))) (ph (x % 5)) * ((gam u) f) (ph (x / 5 / 5)) + (Sf (ph (x / 5 / 5))) (ph (x % 5)) * ((gam u) f) (ph (x / 5 % 5))) = … - …
  have fl (F : ℕ → ℕ → ℕ → ℝ) : ∑ x ∈ range 125, F (x/5/5) (x/5%5) (x%5) = ∑ i ∈ range 5, ∑ j ∈ range 5, ∑ b ∈ range 5, F i j b :=
    (flat 25 5 fun x b => F (x/5) (x%5) b).trans (flat 5 5 fun i j => ∑ b ∈ range 5, F i j b)
  rw [fl fun i j b => t i j b * (G4 u (ph i) (ph j) f (ph b) - 2 * Sf (ph j) (ph b) * gam u f (ph i) + Sf (ph i) (ph b) * gam u f (ph j)), sc fun i hi => sc fun j hj => sc fun b hb => by rw [on j hj b hb, on i hi b hb]]
  --> ⊢ ∑ i ∈ range 5, ∑ i_1 ∈ range 5, ∑ i_2 ∈ range 5, t i i_1 i_2 * (G4 u (ph i) (ph i_1) f (ph i_2) - (2 * if i_1 = i_2 then 1 else 0) * ((gam u) f) (ph i) + (if i = i_2 then 1 else 0) * ((gam u) f) (ph i_1)) = …
  simp only [mul_add, mul_sub, sub_mul, sum_add_distrib, sum_sub_distrib, G4, TensorProduct.tmul_sum, TensorProduct.tmul_smul]; lin; dlt
  rw [sum_comm (f := fun i j => t i j i * gam u f (ph j))]; simp only [mul_left_comm _ (2:ℝ), mul_assoc]; ring
end
def quad (n : ℕ) (A : ℕ → ℕ → ℝ) (x y : ℕ → ℝ) : ℝ := ∑ i ∈ range n, ∑ j ∈ range n, x i * A i j * y j
lemma qcomp (n n' m : ℕ) (A Y Z : ℕ → ℕ → ℝ) (x y : ℕ → ℝ) : ∑ a ∈ range n, ∑ b ∈ range n', (∑ i ∈ range m, Y a i * x i) * A a b * (∑ j ∈ range m, Z b j * y j)
    = quad m (fun i j => ∑ a ∈ range n, ∑ b ∈ range n', Y a i * A a b * Z b j) x y := by
  simp only [quad, sum_mul_sum, sum_mul (range m) (fun i => Y _ i * x i)]
  --> ⊢ ∑ x_1 ∈ range n, ∑ x_2 ∈ range n', ∑ i ∈ range m, ∑ j ∈ range m, Y x_1 i * x i * A x_1 x_2 * (Z x_2 j * y j) = ∑ x_1 ∈ range m, ∑ x_2 ∈ range m, (x x_1 * ∑ a ∈ range n, ∑ b ∈ range n', Y a x_1 * A a b * Z b x_2) * y x_2
  simp only [sum_mul, mul_sum]; rw [sum_comm_cycle]; refine sc fun i _ => ?_; rw [sum_comm_cycle]; congr! 3; /-> i : ℕ;  x✝³ : i < m;  a✝² : x✝² ∈ range m;  a✝¹ : x✝¹ ∈ range n;  a✝ : x✝ ∈ range n'  ⊢ Y x✝¹ i * x i * A x✝¹ x✝ * (Z x✝ x✝² * y x✝²) = x i * (Y x✝¹ i * A x✝¹ x✝ * Z x✝ x✝²) * y x✝² -/ ring
lemma Psd.cong {n A} (h : Psd n A) (m) (Z : ℕ → ℕ → ℝ) : Psd m fun i j => ∑ a ∈ range n, ∑ b ∈ range n, Z a i * A a b * Z b j := fun x => by
  rw [← quad, ← qcomp]; /-> ⊢ 0 ≤ ∑ a ∈ range n, ∑ b ∈ range n, (∑ i ∈ range m, Z a i * x i) * A a b * ∑ j ∈ range m, Z b j * x j -/ exact h _
def rad (n : ℕ) (a c : ℕ → ℝ) (r : ℝ) : ℝ := ∑ k ∈ range n, c k * Real.exp (-a k * r^2)
lemma rad_adm (k0 : ℝ) (n) {a : ℕ → ℝ} (c) (h : ∀ k, 0 < a k) : Adm fun z => k0 + rad n a c ‖z.1-z.2‖ := by
  refine .bdd (by unfold rad; fun_prop) (|k0| + ∑ k ∈ range n, |c k|) fun z => ?_
  --> z : Space × Space  ⊢ |k0 + rad n a c ‖z.1 - z.2‖| ≤ |k0| + ∑ k ∈ range n, |c k|
  grw [abs_add_le, rad, abs_sum_le_sum_abs]; refine add_le_add le_rfl (sle fun k _ => ?_)
  --> k : ℕ;  x✝ : k < n  ⊢ |c k * Real.exp (-a k * ‖z.1 - z.2‖ ^ 2)| ≤ |c k|
  rw [abs_mul]; have := h k; /-> this : 0 < a k  ⊢ |c k| * |Real.exp (-a k * ‖z.1 - z.2‖ ^ 2)| ≤ |c k| -/ exact mul_le_of_le_one_right (abs_nonneg _) (by simp; /-> ⊢ 0 ≤ a k * ‖z.1 - z.2‖ ^ 2 -/ positivity)
lemma gtype {u} (st : St u) (nw na : ℕ) (a c : ℕ → ℝ) (ha : ∀ k, 0 < a k) (hc : ∀ k < nw, 0 < c k) (g : ℕ → Gau) (cl : ℕ → ℕ) (hg : ∀ j < na, cl j < nw ∧ (g j).a = a (cl j)) (C : ℕ → ℕ → ℝ)
    (h : Psd na fun l m => (if l = m then 1 else 0) - ∑ i ∈ range na, ∑ j ∈ range na, C i l * (if cl i = cl j then Real.exp (-a (cl j) * dd (g i) (g j)) / c (cl j) else 0) * C j m) :
    ∑ l ∈ range na, ip (rho (∑ j ∈ range na, C j l • (g j).v) u) (rho (∑ j ∈ range na, C j l • (g j).v) u) ≤ P2 u (fun z => rad nw a c ‖z.1-z.2‖) + 10 * ∑ k ∈ range nw, c k := by
  have pt (x : Fin 10 → Space) : ∑ l ∈ range na, (∑ i, (∑ j ∈ range na, C j l • (g j).v) (x i))^2 ≤ ∑ i, ∑ j, rad nw a c ‖x i - x j‖ := by
    have A (z : ℕ → ℝ) (k) (hk : k < nw) : 2 * ∑ j ∈ range na, (if cl j = k then z j * ∑ i, Real.exp (-a k * ‖x i - (g j).P‖^2) else 0) ≤ ∑ i, ∑ j, c k * Real.exp (-a k * ‖x i - x j‖^2)
        + ∑ i ∈ range na, ∑ j ∈ range na, if cl i = k then z i * (if k = cl j then Real.exp (-a k * dd (g i) (g j)) / c k else 0) * z j else 0 := by
      have p := ha k; have q := hc k hk
      --> p : 0 < a k;  q : 0 < c k
      let G := fun x => (Gau.mk (2*a k) x).v
      obtain ⟨Q, Qp, e⟩ : ∃ Q > 0, ∀ x y, Sf (G x) (G y) = Real.exp (-a k * ‖x-y‖^2) * Q := ⟨p32 (Real.pi/(2*a k+2*a k)), by unfold p32; positivity, fun x y => by
        --> x y : Space  ⊢ (Sf (G x)) (G y) = Real.exp (-a k * ‖x - y‖ ^ 2) * p32 (Real.pi / (2 * a k + 2 * a k))
        rw [Sf_g (by positivity) (by positivity), gs, gk, show mu ⟨2*a k,x⟩ ⟨2*a k,y⟩ = a k by simp only [mu]; field_simp; ring]; /-> ⊢ Real.exp (-a k * dd { a := 2 * a k, P := x } { a := 2 * a k, P := y }) * (gm { a := 2 * a k, P := x } { a := 2 * a k, P := y }).q = … -/ rfl⟩
      clear_value G
      have := (cs2 Sf Sf_comm Sf_nn (∑ j ∈ range na, (if cl j = k then z j else 0) • G (g j).P) (∑ i, c k • G (x i))).1
      --> this : 2 * (Sf (∑ j ∈ range na, (if cl j = k then z j else 0) • G (g j).P)) (∑ i, c k • G (x i)) ≤ (Sf (∑ j ∈ range na, (if cl j = k then z j else 0) • G (g j).P)) (∑ j ∈ range na, (if cl j = k then z j else 0) • G (g j).P) + (Sf (∑ i, c k • G (x i))) (∑ i, c k • G (x i))
      simp only [bil, e] at this
      --> this : 2 * ∑ x_1 ∈ range na, ∑ x_2, (if cl x_1 = k then z x_1 else 0) * (Real.exp (-a k * ‖(g x_1).P - x x_2‖ ^ 2) * Q) * c k ≤ (∑ x ∈ range na, ∑ x_1 ∈ range na, (if cl x = k then z x else 0) * (Real.exp (-a k * ‖(g x).P - (g x_1).P‖ ^ 2) * Q) * if cl x_1 = k then z x_1 else 0) + ∑ x_1, ∑ x_2, c k * (Real.exp (-a k * ‖x x_1 - x x_2‖ ^ 2) * Q) * c k
      apply le_of_mul_le_mul_left _ (mul_pos Qp q); rw [mul_add, add_comm, mul_left_comm]
      --> ⊢ 2 * (Q * c k * …) ≤ (Q * c k * …) + Q * c k * ∑ i, ∑ j, c k * Real.exp (-a k * ‖x i - x j‖ ^ 2)
      refine le_trans (le_of_eq ?_) (this.trans_eq ?_)
      --> ⊢ … = 2 * ∑ x_1 ∈ range na, ∑ x_2, (if cl x_1 = k then z x_1 else 0) * (Real.exp (-a k * ‖(g x_1).P - x x_2‖ ^ 2) * Q) * c k
      · congr 1; rw [mul_sum]; refine sc fun j _ => ?_; split_ifs
        --> j : ℕ;  x✝ : j < na;  h✝ : cl j = k
        --> ⊢ Q * c k * (z j * …) = ∑ x_1, z j * (Real.exp (-a k * ‖(g j).P - x x_1‖ ^ 2) * Q) * c k
        · simp only [mul_sum, norm_sub_rev (g j).P]; congr! 1; /-> x✝ : Fin 10;  a✝ : x✝ ∈ univ  ⊢ Q * c k * (z j * Real.exp (-a k * ‖x x✝ - (g j).P‖ ^ 2)) = z j * (Real.exp (-a k * ‖x x✝ - (g j).P‖ ^ 2) * Q) * c k -/ ring
        --> j : ℕ;  x✝ : j < na;  h✝ : ¬cl j = k
        --> ⊢ Q * c k * 0 = ∑ x_1, 0 * (Real.exp (-a k * ‖(g j).P - x x_1‖ ^ 2) * Q) * c k
        · simp
      --> ⊢ (∑ x ∈ range na, ∑ x_1 ∈ range na, (if cl x = k then z x else 0) * (Real.exp (-a k * ‖(g x).P - (g x_1).P‖ ^ 2) * Q) * if cl x_1 = k then z x_1 else 0) + ∑ x_1, ∑ x_2, c k * (Real.exp (-a k * ‖x x_1 - x x_2‖ ^ 2) * Q) * c k = …
      congr 1 <;> simp only [mul_sum] <;> refine sum_congr rfl fun i _ => sum_congr rfl fun j _ => ?_
      --> i : ℕ;  x✝¹ : i ∈ range na;  j : ℕ;  x✝ : j ∈ range na
      --> ⊢ ((if cl i = k then z i else 0) * (Real.exp (-a k * ‖(g i).P - (g j).P‖ ^ 2) * Q) * if cl j = k then z j else 0) = Q * c k * …
      · simp only [eq_comm (a := k), dd]; /-> ⊢ … = Q * c k * if cl i = k then (z i * if cl j = k then Real.exp (-a k * ‖(g i).P - (g j).P‖ ^ 2) / c k else 0) * z j else 0 -/ split_ifs <;> field_simp <;> ring
      --> i : Fin 10;  x✝¹ : i ∈ univ;  j : Fin 10;  x✝ : j ∈ univ
      --> ⊢ c k * (Real.exp (-a k * ‖x i - x j‖ ^ 2) * Q) * c k = Q * c k * (c k * Real.exp (-a k * ‖x i - x j‖ ^ 2))
      · ring
    let r := fun l => ∑ i, (∑ j ∈ range na, C j l • (g j).v) (x i)
    have B := h r
    simp only [mul_sub, sub_mul, sum_sub_distrib, sub_nonneg] at B
    --> B : ∑ x ∈ range na, ∑ x_1 ∈ range na, (r x * ∑ i ∈ range na, ∑ j ∈ range na, (C i x * …) * C j x_1) * r x_1 ≤ ∑ x ∈ range na, ∑ x_1 ∈ range na, (r x * if x = x_1 then 1 else 0) * r x_1
    rw [← quad, ← qcomp] at B
    --> B : ∑ a_1 ∈ range na, ∑ b ∈ range na, ((∑ i ∈ range na, C a_1 i * r i) * if cl a_1 = cl b then Real.exp (-a (cl b) * dd (g a_1) (g b)) / c (cl b) else 0) * ∑ j ∈ range na, C b j * r j ≤ …
    have D := sle (A fun j => ∑ l ∈ range na, C j l * r l)
    --> D : (∑ i ∈ range nw, 2 * ∑ j ∈ range na, if cl j = i then (∑ l ∈ range na, C j l * r l) * ∑ i_1, Real.exp (-a i * ‖x i_1 - (g j).P‖ ^ 2) else 0) ≤ ∑ i ∈ range nw, (∑ i_1, ∑ j, c i * Real.exp (-a i * ‖x i_1 - x j‖ ^ 2) + ∑ i_1 ∈ range na, ∑ j ∈ range na, if cl i_1 = i then ((∑ l ∈ range na, C i_1 l * r l) * if i = cl j then Real.exp (-a i * dd (g i_1) (g j)) / c i else 0) * ∑ l ∈ range na, C j l * r l else 0)
    rw [← mul_sum, sum_add_distrib, sum_comm, ← sum_comm_cycle (u := range nw), ← sum_comm_cycle (u := range nw)] at D
    --> D : (2 * ∑ y ∈ range na, ∑ x_1 ∈ range nw, if cl y = x_1 then (∑ l ∈ range na, C y l * r l) * ∑ i, Real.exp (-a x_1 * ‖x i - (g y).P‖ ^ 2) else 0) ≤ ∑ x_1, ∑ y, ∑ z ∈ range nw, c z * Real.exp (-a z * ‖x x_1 - x y‖ ^ 2) + ∑ x ∈ range na, ∑ y ∈ range na, ∑ z ∈ range nw, if cl x = z then ((∑ l ∈ range na, C x l * r l) * if z = cl y then Real.exp (-a z * dd (g x) (g y)) / c z else 0) * ∑ l ∈ range na, C y l * r l else 0
    have m : ∀ j ∈ range na, cl j ∈ range nw := fun j hj => mem_range.2 (hg j (mem_range.1 hj)).1
    simp +contextual only [sum_ite_eq, m, if_true] at D
    --> D : 2 * ∑ x_1 ∈ range na, (∑ l ∈ range na, C x_1 l * r l) * ∑ i, Real.exp (-a (cl x_1) * ‖x i - (g x_1).P‖ ^ 2) ≤ … + ∑ x ∈ range na, ∑ x_1 ∈ range na, ((∑ l ∈ range na, C x l * r l) * if cl x = cl x_1 then Real.exp (-a (cl x_1) * dd (g x) (g x_1)) / c (cl x_1) else 0) * ∑ l ∈ range na, C x_1 l * r l
    have E : ∑ j ∈ range na, (∑ l ∈ range na, C j l * r l) * ∑ i, Real.exp (-a (cl j) * ‖x i - (g j).P‖^2) = ∑ l ∈ range na, r l^2 := by
      simp only [sum_mul]; rw [sum_comm]; refine sc fun l _ => ?_
      --> l : ℕ;  x✝ : l < na
      --> ⊢ ∑ x_1 ∈ range na, C x_1 l * r l * ∑ i, Real.exp (-a (cl x_1) * ‖x i - (g x_1).P‖ ^ 2) = r l ^ 2
      rw [sq]; nth_rw 3 [show r l = ∑ j ∈ range na, C j l * ∑ i, (g j).v (x i) by simp only [mul_sum]; rw [sum_comm]; /-> ⊢ r l = ∑ y, ∑ x_1 ∈ range na, C x_1 l * (g x_1).v (x y) -/ simp [r]]
      --> ⊢ … = r l * ∑ j ∈ range na, C j l * ∑ i, (g j).v (x i)
      rw [mul_sum]; refine sc fun j hj => ?_
      --> j : ℕ;  hj : j < na
      --> ⊢ C j l * r l * ∑ i, Real.exp (-a (cl j) * ‖x i - (g j).P‖ ^ 2) = r l * (C j l * ∑ i, (g j).v (x i))
      simp only [Gau.ap ((hg j hj).2 ▸ ha _ : 0 < (g j).a), Gau.e, (hg j hj).2]; /-> ⊢ … = r l * (C j l * ∑ i, Real.exp (-a (cl j) * ‖x i - (g j).P‖ ^ 2)) -/ ring
    have F : ∑ i ∈ range na, ∑ j ∈ range na, r i * (if i = j then 1 else 0) * r j = ∑ l ∈ range na, r l^2 := by dlt; /-> ⊢ ∑ x ∈ range na, r x * r x = ∑ l ∈ range na, r l ^ 2 -/ simp only [sq]
    change ∑ l ∈ range na, r l^2 ≤ _; unfold rad; /-> ⊢ ∑ l ∈ range na, r l ^ 2 ≤ ∑ i, ∑ j, ∑ k ∈ range nw, c k * Real.exp (-a k * ‖x i - x j‖ ^ 2) -/ linarith
  have ad := rad_adm 0 nw c ha; simp only [zero_add] at ad
  --> ad : Adm fun z => rad nw a c ‖z.1 - z.2‖
  have A := HI.sum (range na) fun l _ => hi_ip (u := rho (∑ j ∈ range na, C j l • (g j).v) u) (fun m hm v => mul_eq_zero_of_right _ (st.sec m hm v)) (rho (∑ j ∈ range na, C j l • (g j).v) u)
  --> A : HI (fun x => ∑ i ∈ range na, (rho (∑ j ∈ range na, C j i • (g j).v) u).f 10 x * (rho (∑ j ∈ range na, C j i • (g j).v) u).f 10 x) (∑ i ∈ range na, 3628800 * (ip (rho (∑ j ∈ range na, C j i • (g j).v) u)) (rho (∑ j ∈ range na, C j i • (g j).v) u))
  have B := HI.sum univ fun (i : Fin 10) _ => (HI.sum (univ.erase i) fun j hj => hi_P2 ad u (ne_of_mem_erase hj).symm).add ((hi_ip st.sec u).mul (∑ k ∈ range nw, c k))
  --> B : HI (fun x => ∑ i, (∑ i_1 ∈ univ.erase i, rad nw a c ‖((x i).1, (x i_1).1).1 - ((x i).1, (x i_1).1).2‖ * (u.f 10 x * u.f 10 x) + (∑ k ∈ range nw, c k) * (u.f 10 x * u.f 10 x))) (∑ i, ((∑ i ∈ univ.erase i, 40320 * P2 u fun z => rad nw a c ‖z.1 - z.2‖) + (∑ k ∈ range nw, c k) * (3628800 * (ip u) u)))
  have := A.le B fun v => by
    --> v : Fin 10 → X
    --> ⊢ ∑ i ∈ range na, (rho (∑ j ∈ range na, C j i • (g j).v) u).f 10 v * (rho (∑ j ∈ range na, C j i • (g j).v) u).f 10 v ≤ ∑ i, (∑ i_1 ∈ univ.erase i, rad nw a c ‖((v i).1, (v i_1).1).1 - ((v i).1, (v i_1).1).2‖ * (u.f 10 v * u.f 10 v) + (∑ k ∈ range nw, c k) * (u.f 10 v * u.f 10 v))
    refine le_trans (le_of_eq ?_) ((mul_le_mul_of_nonneg_right (pt fun i => (v i).1) (mul_self_nonneg (u.f 10 v))).trans_eq ?_) <;> rw [sum_mul] <;> refine sum_congr rfl fun i _ => ?_
    --> i : ℕ;  x✝ : i ∈ range na
    --> ⊢ … = (∑ i_1, (∑ j ∈ range na, C j i • (g j).v) (v i_1).1) ^ 2 * (u.f 10 v * u.f 10 v)
    · rw [sq]; /-> ⊢ … = (… * ∑ i_1, (∑ j ∈ range na, C j i • (g j).v) (v i_1).1) * (u.f 10 v * u.f 10 v) -/ exact mul_mul_mul_comm ..
    --> i : Fin 10;  x✝ : i ∈ univ  ⊢ (∑ j, rad nw a c ‖(v i).1 - (v j).1‖) * (u.f 10 v * u.f 10 v) = … + …
    · rw [← sum_erase_add _ _ (mem_univ i), add_mul, sum_mul]; congr 2; /-> ⊢ rad nw a c ‖(v i).1 - (v i).1‖ = ∑ k ∈ range nw, c k -/ simp [rad]
  --> this : ∑ i ∈ range na, 3628800 * (ip (rho (∑ j ∈ range na, C j i • (g j).v) u)) (rho (∑ j ∈ range na, C j i • (g j).v) u) ≤ ∑ i, ((∑ i ∈ univ.erase i, 40320 * P2 u fun z => rad nw a c ‖z.1 - z.2‖) + (∑ k ∈ range nw, c k) * (3628800 * (ip u) u))
  rw [← mul_sum] at this; simp only [sum_const, card_erase_of_mem (mem_univ _), card_univ, Fintype.card_fin, st.one, nsmul_eq_mul] at this; push_cast at this; /-> this : 3628800 * ∑ i ∈ range na, … ≤ 10 * (9 * (40320 * …) + (∑ k ∈ range nw, c k) * (3628800 * 1)) -/ linarith
lemma rho_sq {u} (st : St u) (f : V) (c : ℝ) (ph : ℕ → V) (n : ℕ) (A : ℕ → ℕ → ℝ) (hA : ∀ p q, A q p = -A p q) :
    2 * c * ip (rho f u) u - c^2 - 2 * ∑ p ∈ range n, ∑ q ∈ range n, A p q * gam u (ml f (ph p)) (ph q)
      - S4 n (fun p q r s => A p q * A r s * ip (Eo u (ph p) (ph q)) (Eo u (ph r) (ph s))) ≤ ip (rho f u) (rho f u) := by
  have z (F : ℕ → ℕ → ℝ) (h : ∀ p q, F q p = F p q) : ∑ p ∈ range n, ∑ q ∈ range n, A p q * F p q = 0 := by
    refine self_eq_neg.1 (sum_comm.trans ?_); simp only [← sum_neg_distrib]; /-> ⊢ ∑ y ∈ range n, ∑ x ∈ range n, A x y * F x y = ∑ x ∈ range n, ∑ x_1 ∈ range n, -(A x x_1 * F x x_1) -/ exact sc fun p _ => sc fun q _ => by rw [hA, h]; /-> p : ℕ;  x✝¹ : p < n;  q : ℕ;  x✝ : q < n  ⊢ -A p q * F p q = -(A p q * F p q) -/ ring
  let w := ∑ p ∈ range n, ∑ q ∈ range n, A p q • Eo u (ph p) (ph q)
  have a : ip u w = 0 := by simp only [w]; lin; /-> ⊢ ∑ x ∈ range n, ∑ x_1 ∈ range n, A x x_1 * (ip u) (Eo u (ph x) (ph x_1)) = 0 -/ exact z _ fun p q => by unfold Eo; wick; /-> p q : ℕ  ⊢ (ip (((an true) (ph q)) u)) (((an true) (ph p)) u) + (ip (((an false) (ph q)) u)) (((an false) (ph p)) u) = (ip (((an true) (ph p)) u)) (((an true) (ph q)) u) + (ip (((an false) (ph p)) u)) (((an false) (ph q)) u) -/ simp only [ip_comm]
  have b : ip (rho f u) w = ∑ p ∈ range n, ∑ q ∈ range n, A p q * gam u (ml f (ph p)) (ph q) := by
    rw [← sub_eq_zero]; simp only [w]; lin; simp only [← sum_sub_distrib, ← mul_sub]
    --> ⊢ ∑ x ∈ range n, ∑ x_1 ∈ range n, A x x_1 * ((ip (rho f u)) (Eo u (ph x) (ph x_1)) - ((gam u) ((ml f) (ph x))) (ph x_1)) = 0
    refine z _ fun p q => ?_
    --> p q : ℕ
    --> ⊢ (ip (rho f u)) (Eo u (ph q) (ph p)) - ((gam u) ((ml f) (ph q))) (ph p) = (ip (rho f u)) (Eo u (ph p) (ph q)) - ((gam u) ((ml f) (ph p))) (ph q)
    unfold Eo; wick; simp only [an_rho]; lin; simp only [ip_rho f (an _ (ph q) u)]; simp only [ip_comm]; ring
  have d : ip w w = S4 n fun p q r s => A p q * A r s * ip (Eo u (ph p) (ph q)) (Eo u (ph r) (ph s)) := by
    simp only [w, LinearMap.map_sum₂]; simp only [map_sum]; lin; unfold S4; congr! 4; /-> a✝³ : x✝³ ∈ range n;  a✝² : x✝² ∈ range n;  a✝¹ : x✝¹ ∈ range n;  a✝ : x✝ ∈ range n  ⊢ A x✝¹ x✝ * (A x✝³ x✝² * (ip (Eo u (ph x✝³) (ph x✝²))) (Eo u (ph x✝¹) (ph x✝))) = (fun p q r s => …) x✝³ x✝² x✝¹ x✝ -/ ring
  clear_value w
  have := ip_nn (rho f u - c • u + w); lin at this
  --> this : 0 ≤ (ip (rho f u)) (rho f u) - c * (ip u) (rho f u) + (ip w) (rho f u) - c * ((ip (rho f u)) u - c * (ip u) u + (ip w) u) + ((ip (rho f u)) w - c * (ip u) w + (ip w) w)
  simp only [ip_comm w u, ip_comm w (rho f u), ip_comm u (rho f u), a, st.one] at this; /-> this : 0 ≤ (ip (rho f u)) (rho f u) - c * (ip (rho f u)) u + (ip (rho f u)) w - c * ((ip (rho f u)) u - c * 1 + 0) + ((ip (rho f u)) w - c * 0 + (ip w) w) -/ linarith
lemma av_rho {u} (sec : Sec 10 u) {w : Bool → Cf 9 → V} (hw : ∀ s l x, u.f 10 (cs (x,s) l) = w s l x) (f : V) : Av (fun s l => Sf f (ml (w s l) (w s l))) (ip (rho f u) u) := by
  have I := Adm1.int10 (U := f) ⟨f.continuous.measurable, env_int.bdd_mul f.continuous.aestronglyMeasurable (.of_forall (f.norm_le_seminorm ℝ))⟩ u
  --> I : Integrable (fun v => f (v 0).1 * (u.f 10 v * u.f 10 v)) volume
  have a := Av.fub volB (mp1 9) I
  --> a : Av (fun j l => ∫ (y : Space), f (cs ((j, y, l).2.1, (j, y, l).1) (j, y, l).2.2 0).1 * (u.f 10 (cs ((j, y, l).2.1, (j, y, l).1) (j, y, l).2.2) * u.f 10 (cs ((j, y, l).2.1, (j, y, l).1) (j, y, l).2.2))) ((∫ (v : Cf (9 + 1)), f (v 0).1 * (u.f 10 v * u.f 10 v)) / ↑(Nat.factorial 9))
  simp only [hw, Fin.cons_zero] at a
  --> a : Av (fun j l => ∫ (y : Space), f y * ((w j l) y * (w j l) y)) …
  have b := ((HI.sum univ fun (i : Fin 10) _ => HI.perm ⟨I, rfl⟩ (Equiv.swap 0 i)).cg (g := fun v => u.f 10 v * (rho f u).f 10 v) (fun v => by
    --> v : Fin 10 → X
    --> ⊢ ∑ i, f ((v ∘ ⇑(Equiv.swap 0 i)) 0).1 * (u.f 10 (v ∘ ⇑(Equiv.swap 0 i)) * u.f 10 (v ∘ ⇑(Equiv.swap 0 i))) = u.f 10 v * (rho f u).f 10 v
    simp only [sq_perm, ← sum_mul, Function.comp_apply, Equiv.swap_apply_left]; exact mul_left_comm ..) rfl).2
  --> b : ∫ (x : Fin 10 → X), (fun v => u.f 10 v * (rho f u).f 10 v) x = ∑ i, ∫ (x : Cf 10), f (x 0).1 * (u.f 10 x * u.f 10 x)
  rw [(hi_ip sec _).2, ip_comm] at b
  --> b : 3628800 * (ip (rho f u)) u = ∑ i, ∫ (x : Cf 10), f (x 0).1 * (u.f 10 x * u.f 10 x)
  refine ⟨a.1, a.2.trans ?_⟩; norm_num [Nat.factorial] at b ⊢; /-> b : 3628800 * (ip (rho f u)) u = 10 * ∫ (x : Cf 10), f (x 0).1 * (u.f 10 x * u.f 10 x)  ⊢ (∫ (v : Cf (9 + 1)), f (v 0).1 * (u.f 10 v * u.f 10 v)) / 362880 = (ip (rho f u)) u -/ linarith
lemma av_one {u} (st : St u) {w : Bool → Cf 9 → V} (hw : ∀ s l x, u.f 10 (cs (x,s) l) = w s l x) : Av (fun s l => Sf (w s l) (w s l)) 10 := by
  have a := Av.fub volB (mp1 9) (ip_int 10 u u)
  --> a : Av (fun j l => ∫ (y : Space), u.f 10 (cs ((j, y, l).2.1, (j, y, l).1) (j, y, l).2.2) * u.f 10 (cs ((j, y, l).2.1, (j, y, l).1) (j, y, l).2.2)) ((∫ (v : Cf (9 + 1)), u.f 10 v * u.f 10 v) / ↑(Nat.factorial 9))
  simp only [hw] at a
  --> a : Av (fun j l => ∫ (y : Space), (w j l) y * (w j l) y) …
  refine ⟨a.1, a.2.trans ?_⟩; rw [(hi_ip st.sec _).2, st.one]; /-> ⊢ 3628800 * 1 / ↑(Nat.factorial 9) = 10 -/ norm_num [Nat.factorial]
lemma goerisch (D : V →ₗ[ℝ] V →ₗ[ℝ] ℝ) (Ds : ∀ a b, D a b = D b a) (Dn : ∀ a, 0 ≤ D a a) (th la : ℝ) (hth : 0 < th) (nz ny : ℕ) (Rz Ry uy dy py : ℕ → V) (ey : ℕ → ℝ)
    (hy : ∀ j < ny, 0 ≤ ey j ∧ Ry j = -dy j - ey j • py j ∧ ∀ w, D (uy j) w = th*la * Kf (uy j) w + Sf (dy j) w) (Nm Y Bzy Byy : ℕ → ℕ → ℝ)
    (h1 : ∀ i b, Bzy i b = Cb (Rz i) (Ry b)/th - la * Sf (Rz i) (uy b))
    (h2 : ∀ a b, Byy a b = Cb (Ry a) (Ry b)/th - 2*la * Sf (Ry a) (uy b) + (th*la+th*la*la) * Kf (uy a) (uy b) + Sf (dy a) (uy b) + if a = b then ey a else 0)
    (h : Psd nz fun i j => Nm i j - Cb (Rz i) (Rz j)/th - ∑ b ∈ range ny, (2 * Bzy i b + ∑ a ∈ range ny, Y a i * Byy a b) * Y b j) (z : ℕ → ℝ) (w : V) :
    2 * ∑ i ∈ range nz, z i * Sf (Rz i) w ≤ D w w + th * Kf w w + ∑ j ∈ range ny, ey j * Sf (py j) w^2 + quad nz Nm z z := by
  let y := fun a => ∑ i ∈ range nz, Y a i * z i
  let c := fun F : ℕ → V => ∑ j ∈ range ny, y j • F j
  let rz := ∑ i ∈ range nz, z i • Rz i
  have A : ∑ a ∈ range ny, ∑ b ∈ range ny, y a * Byy a b * y b = Cb (c Ry) (c Ry)/th - 2*la*Sf (c Ry) (c uy) + (th*la+th*la*la) * Kf (c uy) (c uy) + Sf (c dy) (c uy) + ∑ a ∈ range ny, ∑ b ∈ range ny, y a * (if a = b then ey a else 0) * y b := by
    simp only [c, bil, sum_div, mul_sum, ← sum_add_distrib, ← sum_sub_distrib, h2]; congr! 2; /-> a✝¹ : x✝¹ ∈ range ny;  a✝ : x✝ ∈ range ny  ⊢ (long) -/ ring
  have B : ∑ i ∈ range nz, ∑ b ∈ range ny, z i * Bzy i b * y b = Cb rz (c Ry)/th - la * Sf rz (c uy) := by
    simp only [c, rz, bil, sum_div, mul_sum, ← sum_sub_distrib, h1]; congr! 2; /-> a✝¹ : x✝¹ ∈ range nz;  a✝ : x✝ ∈ range ny  ⊢ z x✝¹ * ((Cb (Rz x✝¹)) (Ry x✝) / th - la * (Sf (Rz x✝¹)) (uy x✝)) * y x✝ = z x✝¹ * (Cb (Rz x✝¹)) (Ry x✝) * y x✝ / th - la * (z x✝¹ * (Sf (Rz x✝¹)) (uy x✝) * y x✝) -/ ring
  have C : 0 ≤ quad nz Nm z z - Cb rz rz/th - 2 * ∑ i ∈ range nz, ∑ b ∈ range ny, z i * Bzy i b * y b - ∑ a ∈ range ny, ∑ b ∈ range ny, y a * Byy a b * y b := by
    refine (h z).trans_eq ?_
    --> ⊢ ∑ i ∈ range nz, ∑ j ∈ range nz, z i * (fun i j => Nm i j - (Cb (Rz i)) (Rz j) / th - ∑ b ∈ range ny, (2 * Bzy i b + ∑ a ∈ range ny, Y a i * Byy a b) * Y b j) i j * z j = …
    simp only [y]; rw [qcomp]
    --> ⊢ ∑ x ∈ range nz, ∑ x_1 ∈ range nz, z x * (Nm x x_1 - (Cb (Rz x)) (Rz x_1) / th - ∑ b ∈ range ny, (2 * Bzy x b + ∑ a ∈ range ny, Y a x * Byy a b) * Y b x_1) * z x_1 = quad nz Nm z z - (Cb rz) rz / th - 2 * ∑ x ∈ range nz, ∑ x_1 ∈ range ny, z x * Bzy x x_1 * ∑ i ∈ range nz, Y x_1 i * z i - quad nz (fun i j => ∑ a ∈ range ny, ∑ b ∈ range ny, Y a i * Byy a b * Y b j) z z
    simp only [quad, rz, bil, sum_div, mul_sum, ← sum_sub_distrib]; refine sc fun i _ => ?_
    --> i : ℕ;  x✝ : i < nz
    --> ⊢ ∑ x ∈ range nz, z i * (Nm i x - (Cb (Rz i)) (Rz x) / th - ∑ b ∈ range ny, (2 * Bzy i b + ∑ a ∈ range ny, Y a i * Byy a b) * Y b x) * z x = ∑ x ∈ range nz, (z i * Nm i x * z x - z i * (Cb (Rz i)) (Rz x) * z x / th) - ∑ x ∈ range ny, ∑ i_1 ∈ range nz, 2 * (z i * Bzy i x * (Y x i_1 * z i_1)) - ∑ x ∈ range nz, (∑ x_1 ∈ range ny, ∑ i_1 ∈ range ny, z i * (Y x_1 i * Byy x_1 i_1 * Y i_1 x)) * z x
    rw [sum_comm (s := range ny)]; simp only [← sum_sub_distrib]; refine sc fun j _ => ?_
    --> j : ℕ;  x✝ : j < nz
    --> ⊢ z i * (Nm i j - (Cb (Rz i)) (Rz j) / th - ∑ b ∈ range ny, … * Y b j) * z j = z i * Nm i j * z j - z i * (Cb (Rz i)) (Rz j) * z j / th - ∑ x ∈ range ny, 2 * (z i * Bzy i x * (Y x j * z j)) - (∑ x ∈ range ny, ∑ i_1 ∈ range ny, z i * (Y x i * Byy x i_1 * Y i_1 j)) * z j
    simp only [mul_sub, sub_mul, add_mul, mul_add, sum_add_distrib, sum_mul, mul_sum]; rw [sum_comm (s := range ny), ← sub_sub]
    --> ⊢ z i * Nm i j * z j - z i * ((Cb (Rz i)) (Rz j) / th) * z j - ∑ i_1 ∈ range ny, z i * (2 * Bzy i i_1 * Y i_1 j) * z j - ∑ y ∈ range ny, ∑ x ∈ range ny, z i * (Y y i * Byy y x * Y x j) * z j = … - ∑ x ∈ range ny, ∑ i_1 ∈ range ny, z i * (Y x i * Byy x i_1 * Y i_1 j) * z j
    congr 2; ring; congr! 1; /-> a✝ : x✝ ∈ range ny  ⊢ z i * (2 * Bzy i x✝ * Y x✝ j) * z j = 2 * (z i * Bzy i x✝ * (Y x✝ j * z j)) -/ ring
  have E (w) : D (c uy) w = th*la * Kf (c uy) w + Sf (c dy) w := by
    simp only [c]; lin; rw [mul_sum, ← sum_add_distrib]; /-> ⊢ ∑ x ∈ range ny, y x * (D (uy x)) w = ∑ x ∈ range ny, (th * la * (y x * (Kf (uy x)) w) + y x * (Sf (dy x)) w) -/ exact sc fun j hj => by rw [(hy j hj).2.2]; /-> j : ℕ;  hj : j < ny  ⊢ y j * (th * la * (Kf (uy j)) w + (Sf (dy j)) w) = th * la * (y j * (Kf (uy j)) w) + y j * (Sf (dy j)) w -/ ring
  have F : -2 * Sf (c Ry) w - 2 * Sf (c dy) w ≤ ∑ j ∈ range ny, ey j * Sf (py j) w^2 + ∑ a ∈ range ny, ∑ b ∈ range ny, y a * (if a = b then ey a else 0) * y b := by
    simp only [c]; lin; dlt; simp only [mul_sum, ← sum_add_distrib, ← sum_sub_distrib]; refine sle fun j hj => ?_
    --> j : ℕ;  hj : j < ny
    --> ⊢ -2 * (y j * (Sf (Ry j)) w) - 2 * (y j * (Sf (dy j)) w) ≤ ey j * (Sf (py j)) w ^ 2 + y j * ey j * y j
    rw [(hy j hj).2.1]; lin; /-> ⊢ -2 * (y j * (-(Sf (dy j)) w - ey j * (Sf (py j)) w)) - 2 * (y j * (Sf (dy j)) w) ≤ … -/ nlinarith [mul_nonneg (hy j hj).1 (sq_nonneg (y j - Sf (py j) w))]
  rw [show ∑ i ∈ range nz, z i * Sf (Rz i) w = Sf rz w by simp only [rz]; /-> ⊢ ∑ i ∈ range nz, z i * (Sf (Rz i)) w = (Sf (∑ i ∈ range nz, z i • Rz i)) w -/ lin]
  --> ⊢ 2 * (Sf rz) w ≤ (D w) w + th * (Kf w) w + ∑ j ∈ range ny, ey j * (Sf (py j)) w ^ 2 + quad nz Nm z z
  clear_value c rz
  have G := (cs2 D Ds Dn (c uy) w).1; rw [E, E] at G
  --> G : 2 * (th * la * (Kf (c uy)) w + (Sf (c dy)) w) ≤ th * la * (Kf (c uy)) (c uy) + (Sf (c dy)) (c uy) + (D w) w
  have H := Cb_le (rz + c Ry) (w + la • c uy) hth; lin at H
  --> H : 2 * ((Sf rz) w + (Sf (c Ry)) w + la * ((Sf rz) (c uy) + (Sf (c Ry)) (c uy))) ≤ th * ((Kf w) w + la * (Kf (c uy)) w + la * ((Kf w) (c uy) + la * (Kf (c uy)) (c uy))) + ((Cb rz) rz + (Cb (c Ry)) rz + ((Cb rz) (c Ry) + (Cb (c Ry)) (c Ry))) / th
  rw [Kf_comm w (c uy), Cb_comm (c Ry) rz] at H; rw [A, B] at C
  --> C : 0 ≤ quad nz Nm z z - (Cb rz) rz / th - 2 * ((Cb rz) (c Ry) / th - la * (Sf rz) (c uy)) - ((Cb (c Ry)) (c Ry) / th - 2 * la * (Sf (c Ry)) (c uy) + (th * la + th * la * la) * (Kf (c uy)) (c uy) + (Sf (c dy)) (c uy) + ∑ a ∈ range ny, ∑ b ∈ range ny, (y a * if a = b then ey a else 0) * y b)
  --> H : … ≤ th * ((Kf w) w + la * (Kf (c uy)) w + la * ((Kf (c uy)) w + la * (Kf (c uy)) (c uy))) + ((Cb rz) rz + (Cb rz) (c Ry) + …) / th
  linear_combination C + F + G + H
lemma offs {M} [AddCommMonoid M] (off cnt : ℕ → ℕ) (h0 : off 0 = 0) (n) (h : ∀ i < n, off (i+1) = off i + cnt i) (F : ℕ → M) : ∑ m ∈ range (off n), F m = ∑ i ∈ range n, ∑ x ∈ range (cnt i), F (off i + x) := by
  induction n with
  --> h : ∀ i < 0, off (i + 1) = off i + cnt i
  --> ⊢ ∑ m ∈ range (off 0), F m = ∑ i ∈ range 0, ∑ x ∈ range (cnt i), F (off i + x)
  | zero => simp [h0]
  --> ih : (∀ i < n, off (i + 1) = off i + cnt i) → ∑ m ∈ range (off n), F m = ∑ i ∈ range n, ∑ x ∈ range (cnt i), F (off i + x)
  --> h : ∀ i < n + 1, off (i + 1) = off i + cnt i
  --> ⊢ ∑ m ∈ range (off (n + 1)), F m = ∑ i ∈ range (n + 1), ∑ x ∈ range (cnt i), F (off i + x)
  | succ n ih => rw [h n (by omega), sum_range_add, ih fun i k => h i (by omega), sum_range_succ]
lemma invol {n} (s : ℕ → ℕ) (h : ∀ i < n, s i < n ∧ s (s i) = i) (F : ℕ → ℝ) : ∑ i ∈ range n, F (s i) = ∑ i ∈ range n, F i := by
  refine sum_nbij' s s ?_ ?_ ?_ ?_ (fun _ _ => rfl) <;> intro i hi <;> simp [h i (by simpa using hi)]
lemma Wf_comm {W} (h : Adm W) (a b) : Wf h a b = Wf h b a := by simp only [Wf_def, mul_comm]
lemma Wf_13 {W} (h : Adm W) (a b c d : V) : Wf h (a ⊗ₜ b) (c ⊗ₜ d) = Wf h (c ⊗ₜ b) (a ⊗ₜ d) := by simp only [Wf_def, ev_t]; congr! 2; /-> x✝ : Space × Space  ⊢ W x✝ * (a x✝.1 * b x✝.2 * (c x✝.1 * d x✝.2)) = W x✝ * (c x✝.1 * b x✝.2 * (a x✝.1 * d x✝.2)) -/ ring
lemma Wf_sw {W} (h : Adm W) (s : ∀ z, W z.swap = W z) (a b c d : V) : Wf h (a ⊗ₜ b) (c ⊗ₜ d) = Wf h (b ⊗ₜ a) (d ⊗ₜ c) := by
  rw [Wf_def, Measure.volume_eq_prod, ← integral_prod_swap]; simp only [Wf_def, ev_t, s, Prod.fst_swap, Prod.snd_swap]; congr 1; funext z; /-> z : Space × Space  ⊢ W z * (a z.2 * b z.1 * (c z.2 * d z.1)) = W z * (b z.1 * a z.2 * (d z.1 * c z.2)) -/ ring
lemma Wc_sw (z : Space × Space) : Wc z.swap = Wc z := by simp [Wc, norm_sub_rev]
end BH
end
noncomputable section
namespace BH
open Finset
open scoped TensorProduct
section
variable {κ : Type} [Fintype κ] (C A : κ → Fk →ₗ[ℝ] Fk)
def Nb (k : ℝ) : Submodule ℝ Fk where
  carrier := {v | ∑ a, C a (A a v) = k • v}
  zero_mem' := by simp
  add_mem' := by intro a b h k; simp only [Set.mem_setOf_eq] at *; /-> a b : Fk;  h : ∑ a_1, (C a_1) ((A a_1) a) = k✝ • a;  k : ∑ a, (C a) ((A a) b) = k✝ • b  ⊢ ∑ a_1, (C a_1) ((A a_1) (a + b)) = k✝ • (a + b) -/ simp [sum_add_distrib, h, k]
  smul_mem' := by intro c a h; simp only [Set.mem_setOf_eq] at *; /-> c : ℝ;  a : Fk;  h : ∑ a_1, (C a_1) ((A a_1) a) = k • a  ⊢ ∑ a_1, (C a_1) ((A a_1) (c • a)) = k • c • a -/ simp only [map_smul, ← smul_sum, h, smul_comm c k]
end
section
variable {H P : Type} [Fintype H] [Fintype P] [DecidableEq H] [DecidableEq P]
structure Ref (h : H → V) (p : P → V) (F : Fk) : Prop where
  hh : ∀ i j, Sf (h i) (h j) = if i = j then 1 else 0
  pp : ∀ a b, Sf (p a) (p b) = if a = b then 1 else 0
  hp : ∀ i a, Sf (h i) (p a) = 0
  ph : ∀ a i, Sf (p a) (h i) = 0
  A : ∀ s a, an s (p a) F = 0
  B : ∀ s i, cr s (h i) F = 0
  one : ip F F = 1
def NP (p : P → V) := Nb (fun x : P × Bool => cr x.2 (p x.1)) (fun x => an x.2 (p x.1))
def NH (h : H → V) := Nb (fun x : H × Bool => an x.2 (h x.1)) (fun x => cr x.2 (h x.1))
lemma NP_iff {p : P → V} {k v} : v ∈ NP p k ↔ ∑ a, ∑ s, cr s (p a) (an s (p a) v) = k • v := by rw [← Fintype.sum_prod_type']; /-> ⊢ v ∈ NP p k ↔ ∑ x, ((cr x.2) (p x.1)) (((an x.2) (p x.1)) v) = k • v -/ rfl
lemma NH_iff {h : H → V} {k v} : v ∈ NH h k ↔ ∑ a, ∑ s, an s (h a) (cr s (h a) v) = k • v := by rw [← Fintype.sum_prod_type']; /-> ⊢ v ∈ NH h k ↔ ∑ x, ((an x.2) (h x.1)) (((cr x.2) (h x.1)) v) = k • v -/ rfl
def Gr (h : H → V) (p : P → V) (k l : ℝ) := NP p k ⊓ NH h l
lemma cr_an (s t f g u) : cr t g (an s f u) = (if s = t then Sf f g else 0) • u - an s f (cr t g u) := by rw [an_cr]; /-> ⊢ ((cr t) g) (((an s) f) u) = (if s = t then (Sf f) g else 0) • u - ((if s = t then (Sf f) g else 0) • u - ((cr t) g) (((an s) f) u)) -/ abel
variable {h : H → V} {p : P → V} {F : Fk} (R : Ref h p F) {k l : ℝ} {v : Fk}
lemma ipP (g : v ∈ Gr h p k l) (z : k ≠ 0) (w) : ip v w = ∑ a, ∑ s, k⁻¹ * ip (an s (p a) v) (an s (p a) w) := by
  have := congrArg (ip · w) (NP_iff.1 g.1); lin at this; simp only [ip_cr] at this; simp only [← mul_sum, this]; /-> this : ∑ x, ∑ x_1, (ip (((an x_1) (p x)) v)) (((an x_1) (p x)) w) = k * (ip v) w  ⊢ (ip v) w = k⁻¹ * (k * (ip v) w) -/ field_simp
lemma ipH (g : v ∈ Gr h p k l) (z : l ≠ 0) (w) : ip v w = ∑ a, ∑ s, l⁻¹ * ip (cr s (h a) v) (cr s (h a) w) := by
  have := congrArg (ip · w) (NH_iff.1 g.2); lin at this; simp only [← ip_cr'] at this; simp only [← mul_sum, this]; /-> this : ∑ x, ∑ x_1, (ip (((cr x_1) (h x)) v)) (((cr x_1) (h x)) w) = l * (ip v) w  ⊢ (ip v) w = l⁻¹ * (l * (ip v) w) -/ field_simp
lemma ip0 {k' l' w} (g : v ∈ Gr h p k l) (g' : w ∈ Gr h p k' l') (z : k ≠ k') : ip v w = 0 := by
  have a := congrArg (ip · w) (NP_iff.1 g.1); have b := congrArg (ip v) (NP_iff.1 g'.1); lin at a b; simp only [ip_cr, ip_cr'] at a b
  --> a : ∑ x, ∑ x_1, (ip (((an x_1) (p x)) v)) (((an x_1) (p x)) w) = k * (ip v) w
  --> b : ∑ x, ∑ x_1, (ip (((an x_1) (p x)) v)) (((an x_1) (p x)) w) = k' * (ip v) w
  simpa [z] using a.symm.trans b
include R
lemma Ref.gA (g : v ∈ Gr h p k l) (s a) : an s (p a) v ∈ Gr h p (k-1) l := by
  refine ⟨NP_iff.2 ?_, NH_iff.2 ?_⟩
  --> ⊢ ∑ a_1, ∑ s_1, ((cr s_1) (p a_1)) (((an s_1) (p a_1)) (((an s) (p a)) v)) = (k - 1) • ((an s) (p a)) v
  · rw [sub_smul, ← map_smul, ← NP_iff.1 g.1]; /-> ⊢ … = ((an s) (p a)) (∑ a, ∑ s, ((cr s) (p a)) (((an s) (p a)) v)) - 1 • ((an s) (p a)) v -/ cases s <;> simp [an_cr, R.pp, fun s t b => an_an s t (p a) (p b), sum_add_distrib] <;> abel
  --> ⊢ ∑ a_1, ∑ s_1, ((an s_1) (h a_1)) (((cr s_1) (h a_1)) (((an s) (p a)) v)) = l • ((an s) (p a)) v
  · rw [← map_smul, ← NH_iff.1 g.2]; simp only [map_sum]; congr! 2; rw [an_an s, an_cr s]; /-> x✝¹ : H;  a✝¹ : x✝¹ ∈ univ;  a✝ : x✝ ∈ univ  ⊢ ((an x✝) (h x✝¹)) (((cr x✝) (h x✝¹)) (((an s) (p a)) v)) = -((an x✝) (h x✝¹)) ((if s = x✝ then (Sf (p a)) (h x✝¹) else 0) • v - ((cr x✝) (h x✝¹)) (((an s) (p a)) v)) -/ simp [R.ph]
lemma Ref.gB (g : v ∈ Gr h p k l) (s i) : cr s (h i) v ∈ Gr h p k (l-1) := by
  refine ⟨NP_iff.2 ?_, NH_iff.2 ?_⟩
  --> ⊢ ∑ a, ∑ s_1, ((cr s_1) (p a)) (((an s_1) (p a)) (((cr s) (h i)) v)) = k • ((cr s) (h i)) v
  · rw [← map_smul, ← NP_iff.1 g.1]; simp only [map_sum]; congr! 2; rw [cr_cr s, an_cr]; /-> x✝¹ : P;  a✝¹ : x✝¹ ∈ univ;  a✝ : x✝ ∈ univ  ⊢ ((cr x✝) (p x✝¹)) ((if x✝ = s then (Sf (p x✝¹)) (h i) else 0) • v - ((cr s) (h i)) (((an x✝) (p x✝¹)) v)) = -((cr x✝) (p x✝¹)) (((cr s) (h i)) (((an x✝) (p x✝¹)) v)) -/ simp [R.ph]
  --> ⊢ ∑ a, ∑ s_1, ((an s_1) (h a)) (((cr s_1) (h a)) (((cr s) (h i)) v)) = (l - 1) • ((cr s) (h i)) v
  · rw [sub_smul, ← map_smul, ← NH_iff.1 g.2]; /-> ⊢ … = ((cr s) (h i)) (∑ a, ∑ s, ((an s) (h a)) (((cr s) (h a)) v)) - 1 • ((cr s) (h i)) v -/ cases s <;> simp [cr_an, R.hh, fun s t b => cr_cr s t (h i) (h b), sum_add_distrib] <;> abel
lemma Ref.gA' (g : v ∈ Gr h p k l) (s a) : cr s (p a) v ∈ Gr h p (k+1) l := by
  refine ⟨NP_iff.2 ?_, NH_iff.2 ?_⟩
  --> ⊢ ∑ a_1, ∑ s_1, ((cr s_1) (p a_1)) (((an s_1) (p a_1)) (((cr s) (p a)) v)) = (k + 1) • ((cr s) (p a)) v
  · rw [add_smul, ← map_smul, ← NP_iff.1 g.1]; /-> ⊢ … = ((cr s) (p a)) (∑ a, ∑ s, ((cr s) (p a)) (((an s) (p a)) v)) + 1 • ((cr s) (p a)) v -/ cases s <;> simp [an_cr, R.pp, fun s t b => cr_cr s t (p a) (p b), sum_add_distrib, apply_ite (cr _ _)] <;> abel
  --> ⊢ ∑ a_1, ∑ s_1, ((an s_1) (h a_1)) (((cr s_1) (h a_1)) (((cr s) (p a)) v)) = l • ((cr s) (p a)) v
  · rw [← map_smul, ← NH_iff.1 g.2]; simp only [map_sum]; congr! 2; rw [cr_cr _ s, map_neg, an_cr _ s]; /-> x✝¹ : H;  a✝¹ : x✝¹ ∈ univ;  a✝ : x✝ ∈ univ  ⊢ -((if x✝ = s then (Sf (h x✝¹)) (p a) else 0) • ((cr x✝) (h x✝¹)) v - ((cr s) (p a)) (((an x✝) (h x✝¹)) (((cr x✝) (h x✝¹)) v))) = ((cr s) (p a)) (((an x✝) (h x✝¹)) (((cr x✝) (h x✝¹)) v)) -/ simp [R.hp]
lemma Ref.gB' (g : v ∈ Gr h p k l) (s i) : an s (h i) v ∈ Gr h p k (l+1) := by
  refine ⟨NP_iff.2 ?_, NH_iff.2 ?_⟩
  --> ⊢ ∑ a, ∑ s_1, ((cr s_1) (p a)) (((an s_1) (p a)) (((an s) (h i)) v)) = k • ((an s) (h i)) v
  · rw [← map_smul, ← NP_iff.1 g.1]; simp only [map_sum]; congr! 2; rw [an_an _ s, an_cr]; /-> x✝¹ : P;  a✝¹ : x✝¹ ∈ univ;  a✝ : x✝ ∈ univ  ⊢ ((cr x✝) (p x✝¹)) (-((an s) (h i)) (((an x✝) (p x✝¹)) v)) = (if s = x✝ then (Sf (h i)) (p x✝¹) else 0) • ((an x✝) (p x✝¹)) v - ((cr x✝) (p x✝¹)) (((an s) (h i)) (((an x✝) (p x✝¹)) v)) -/ simp [R.hp]
  --> ⊢ ∑ a, ∑ s_1, ((an s_1) (h a)) (((cr s_1) (h a)) (((an s) (h i)) v)) = (l + 1) • ((an s) (h i)) v
  · rw [add_smul, ← map_smul, ← NH_iff.1 g.2]; /-> ⊢ … = ((an s) (h i)) (∑ a, ∑ s, ((an s) (h a)) (((cr s) (h a)) v)) + 1 • ((an s) (h i)) v -/ cases s <;> simp [cr_an, R.hh, fun s t b => an_an s t (h i) (h b), sum_add_distrib, apply_ite (an _ _)] <;> abel
def chi (h : H → V) (p : P → V) (F : Fk) (t : H → H → P → P → ℝ) : Fk := ∑ i, ∑ j, ∑ a, ∑ b, (t i j a b/2) • ∑ s, ∑ r, cr s (p a) (cr r (p b) (an r (h j) (an s (h i) F)))
variable {t : H → H → P → P → ℝ} (ts : ∀ i j a b, t i j a b = t j i b a)
lemma Ref.g0 : F ∈ Gr h p 0 0 := ⟨NP_iff.2 (by simp [R.A]), NH_iff.2 (by simp [R.B])⟩
lemma Ref.g2 : chi h p F t ∈ Gr h p 2 2 := sum_mem fun i _ => sum_mem fun j _ => sum_mem fun a _ => sum_mem fun b _ => Submodule.smul_mem _ _ <| sum_mem fun s _ => sum_mem fun r _ => by
  --> ⊢ ((cr s) (p a)) (((cr r) (p b)) (((an r) (h j)) (((an s) (h i)) F))) ∈ Gr h p 2 2
  have := R.gA' (R.gA' (R.gB' (R.gB' R.g0 s i) r j) r b) s a; norm_num at this; /-> this : ((cr s) (p a)) (((cr r) (p b)) (((an r) (h j)) (((an s) (h i)) F))) ∈ Gr h p 2 2 -/ exact this
include ts
lemma Ref.amp (s1 s2 s3 s4 i j a b) : cr s1 (h i) (cr s2 (h j) (an s4 (p b) (an s3 (p a) (chi h p F t)))) = ((if s1 = s3 ∧ s2 = s4 then t i j a b else 0) - if s1 = s4 ∧ s2 = s3 then t i j b a else 0) • F := by
  let d := fun (s t : Bool) (f g : V) => if s = t then Sf f g else 0
  have x (s t f g u) : an s f (cr t g u) = d s t f g • u - cr t g (an s f u) := an_cr ..
  have y (s t f g u) : cr t g (an s f u) = d s t f g • u - an s f (cr t g u) := cr_an ..
  have (s r : Bool) (k l : H) (c e : P) : cr s1 (h i) (cr s2 (h j) (an s4 (p b) (an s3 (p a) (cr s (p c) (cr r (p e) (an r (h l) (an s (h k) F))))))) =
      ((d s s1 (h k) (h i) * d r s2 (h l) (h j) - d s s2 (h k) (h j) * d r s1 (h l) (h i)) * (d s3 s (p a) (p c) * d s4 r (p b) (p e) - d s4 s (p b) (p c) * d s3 r (p a) (p e))) • F := by
    clear_value d
    simp only [x, map_sub, map_smul, fun s t a i => an_an s t (p a) (h i), R.A, map_zero, map_neg, neg_zero]
    --> ⊢ d s3 s (p a) (p c) • (d s4 r (p b) (p e) • ((cr s1) (h i)) (((cr s2) (h j)) (((an r) (h l)) (((an s) (h k)) F))) - 0) - (d s3 r (p a) (p e) • (d s4 s (p b) (p c) • ((cr s1) (h i)) (((cr s2) (h j)) (((an r) (h l)) (((an s) (h k)) F))) - 0) - 0) = …
    simp only [y, map_sub, map_smul, R.B, map_zero]; /-> ⊢ d s3 s (p a) (p c) • (d s4 r (p b) (p e) • (d r s2 (h l) (h j) • (d s s1 (h k) (h i) • F - 0) - (d s s2 (h k) (h j) • (d r s1 (h l) (h i) • F - 0) - 0)) - 0) - (d s3 r (p a) (p e) • (d s4 s (p b) (p c) • (d r s2 (h l) (h j) • (d s s1 (h k) (h i) • F - 0) - (d s s2 (h k) (h j) • (d r s1 (h l) (h i) • F - 0) - 0)) - 0) - 0) = … -/ module
  simp only [chi, map_sum, map_smul, this, ← sum_smul, smul_smul]; congr 1
  --> ⊢ ∑ i_1, ∑ i_2, ∑ i_3, ∑ i_4, t i_1 i_2 i_3 i_4 / 2 * ∑ i_5, ∑ i_6, (d i_5 s1 (h i_1) (h i) * d i_6 s2 (h i_2) (h j) - d i_5 s2 (h i_1) (h j) * d i_6 s1 (h i_2) (h i)) * (d s3 i_5 (p a) (p i_3) * d s4 i_6 (p b) (p i_4) - d s4 i_5 (p b) (p i_3) * d s3 i_6 (p a) (p i_4)) = … - …
  cases s1 <;> cases s2 <;> cases s3 <;> cases s4 <;> simp [d, R.hh, R.pp, mul_sub, sub_mul, mul_add, sum_add_distrib, ts j i] <;> ring
def ut (t : H → H → P → P → ℝ) (i j a b) := 2 * t i j a b - t i j b a
def cn (t : H → H → P → P → ℝ) := 1 + ∑ a, ∑ b, ∑ j, ∑ i, t i j a b * ut t i j a b
def gv (t : H → H → P → P → ℝ) (a b) := ∑ c, ∑ j, ∑ i, 2 * t i j a c * ut t i j b c
def gh (t : H → H → P → P → ℝ) (i j) := 2 * (if i = j then 1 else 0) * cn t - ∑ a, ∑ b, ∑ k, 2 * t i k a b * ut t j k a b
def gJ (t : H → H → P → P → ℝ) (i a j b) := 2 * (if i = j then 1 else 0) * gv t a b - 2 * ∑ c, ∑ k, (t j k a c * ut t i k b c + t j k c a * ut t i k c b)
def gK (t : H → H → P → P → ℝ) (i a b j) := 2 * (∑ c, ∑ k, ut t j k a c * ut t i k b c) - (if i = j then 1 else 0) * gv t a b
def gH (t : H → H → P → P → ℝ) (i j k l : H) := (∑ a, ∑ b, 2 * t i j a b * ut t k l a b) - (4 * (if i = k then 1 else 0) * (if j = l then 1 else 0) - 2 * (if i = l then 1 else 0) * (if j = k then 1 else 0)) * cn t
  + 2 * (if i = k then 1 else 0) * gh t j l + 2 * (if j = l then 1 else 0) * gh t i k - (if i = l then 1 else 0) * gh t j k - (if j = k then 1 else 0) * gh t i l
omit R ts in
lemma sym2 {ι : Type} [Fintype ι] {F G : ι → ι → ℝ} (h : ∀ i j, F i j + F j i = G i j + G j i) : ∑ i, ∑ j, F i j = ∑ i, ∑ j, G i j := by
  have : ∑ i, ∑ j, (F i j + F j i) = ∑ i, ∑ j, (G i j + G j i) := by simp only [h]
  simp only [sum_add_distrib] at this; rw [sum_comm (f := fun i j => F j i), sum_comm (f := fun i j => G j i)] at this; linarith
def W4 (a b c d : V) := Wf Wc_adm (a ⊗ₜ b) (c ⊗ₜ d)
def cE (h : H → V) (p : P → V) (t : H → H → P → P → ℝ) : ℝ := (∑ i, ∑ j, Hf (h i) (h j) * gh t i j) + (∑ a, ∑ b, Hf (p a) (p b) * gv t a b)
  + (∑ i, ∑ j, ∑ k, ∑ l, W4 (h i) (h j) (h k) (h l) * gH t i j k l)/2 + (∑ a, ∑ b, ∑ c, ∑ d, W4 (p a) (p b) (p c) (p d) * ∑ j, ∑ i, t i j a b * ut t i j c d)
  + (∑ i, ∑ j, ∑ a, ∑ b, W4 (h i) (h j) (p a) (p b) * (2 * ut t i j a b)) + (∑ i, ∑ a, ∑ j, ∑ b, W4 (h i) (p a) (h j) (p b) * gJ t i a j b)
  + (∑ i, ∑ a, ∑ b, ∑ j, W4 (h i) (p a) (p b) (h j) * gK t i a b j) + nuclearRepulsion nuclei * cn t
set_option maxHeartbeats 2000000 in
lemma Ref.bound {L : ℝ} (hL : ∀ f, Mol.IsState f → L ≤ Mol.energy f) (f1 : F ∈ FS (Sum.elim h p)) (f2 : F ∈ Sp 10 5) : L * cn t ≤ cE h p t := by
  have on : ∀ x y, Sf (Sum.elim h p x) (Sum.elim h p y) = if x = y then 1 else 0 := by rintro (x|x) (y|y) <;> simp [R.hh, R.pp, R.hp, R.ph]
  have u1 : F + chi h p F t ∈ FS (Sum.elim h p) := add_mem f1 <| sum_mem fun i _ => sum_mem fun j _ => sum_mem fun a _ => sum_mem fun b _ => Submodule.smul_mem _ _ <| sum_mem fun s _ => sum_mem fun r _ =>
    FS_cr on (FS_cr on (FS_an (FS_an f1 _ _) _ _) _ (.inr b)) _ (.inr a)
  have u2 : F + chi h p F t ∈ Sp 10 5 := add_mem f2 <| sum_mem fun i _ => sum_mem fun j _ => sum_mem fun a _ => sum_mem fun b _ => Submodule.smul_mem _ _ <| sum_mem fun s _ => sum_mem fun r _ => by
    --> i : H;  x✝⁵ : i ∈ univ;  j : H;  x✝⁴ : j ∈ univ;  a : P;  x✝³ : a ∈ univ;  b : P;  x✝² : b ∈ univ
    --> s : Bool;  x✝¹ : s ∈ univ;  r : Bool;  x✝ : r ∈ univ
    --> ⊢ ((cr s) (p a)) (((cr r) (p b)) (((an r) (h j)) (((an s) (h i)) F))) ∈ Sp 10 5
    simpa using Sp_cr (Sp_cr (Sp_an (Sp_an f2 s (h i)) r (h j)) r (p b)) s (p a)
  have amp := R.amp ts; have g := R.g2 (t := t); have g0 := R.g0
  --> amp : ∀ (s1 s2 s3 s4 : Bool) (i j : H) (a b : P), ((cr s1) (h i)) (((cr s2) (h j)) (((an s4) (p b)) (((an s3) (p a)) (chi h p F t)))) = ((if s1 = s3 ∧ s2 = s4 then t i j a b else 0) - if s1 = s4 ∧ s2 = s3 then t i j b a else 0) • F
  --> g : chi h p F t ∈ Gr h p 2 2;  g0 : F ∈ Gr h p 0 0
  generalize chi h p F t = x at *
  --> x : Fk;  u1 : F + x ∈ FS (Sum.elim h p);  u2 : F + x ∈ Sp 10 5
  --> amp : ∀ (s1 s2 s3 s4 : Bool) (i j : H) (a b : P), ((cr s1) (h i)) (((cr s2) (h j)) (((an s4) (p b)) (((an s3) (p a)) x))) = …
  --> g : x ∈ Gr h p 2 2
  have AB (s r : Bool) (a : P) (i : H) (w : Fk) : an s (p a) (cr r (h i) w) = - cr r (h i) (an s (p a) w) := by simp [an_cr, R.ph]
  have Au (s : Bool) (a : P) : an s (p a) (F+x) = an s (p a) x := by simp [R.A]
  have Bu (s : Bool) (i : H) : cr s (h i) (F+x) = cr s (h i) x := by simp [R.B]
  have Fu : ip (F+x) F = 1 := by simp [R.one, ip0 g g0]
  have odd {l : ℝ} {w : Fk} (k : w ∈ Gr h p (2-1) l) : ip (F+x) w = 0 := by simp [ip0 g0 k (by norm_num), ip0 g k (by norm_num)]
  have gA {l : ℝ} {w : Fk} (k : w ∈ Gr h p 2 l) (s a) : an s (p a) w ∈ Gr h p 1 l := by have := R.gA k s a; norm_num at this; /-> this : ((an s) (p a)) w ∈ Gr h p 1 l -/ exact this
  have gA0 {l : ℝ} {w : Fk} (k : w ∈ Gr h p 1 l) (s a) : an s (p a) w ∈ Gr h p 0 l := by have := R.gA k s a; norm_num at this; /-> this : ((an s) (p a)) w ∈ Gr h p 0 l -/ exact this
  have gB {l : ℝ} {w : Fk} (k : w ∈ Gr h p l 2) (s a) : cr s (h a) w ∈ Gr h p l 1 := by have := R.gB k s a; norm_num at this; /-> this : ((cr s) (h a)) w ∈ Gr h p l 1 -/ exact this
  have g1 := gA g; have g2 (s a) := gA0 (g1 s a); have g3 := gB g; have g4 (s a) := gB (g1 s a)
  --> g1 : ∀ (s : Bool) (a : P), ((an s) (p a)) x ∈ Gr h p 1 2
  --> g2 : ∀ (s : Bool) (a : P) (s_1 : Bool) (a_1 : P), ((an s_1) (p a_1)) (((an s) (p a)) x) ∈ Gr h p 0 2
  --> g3 : ∀ (s : Bool) (a : H), ((cr s) (h a)) x ∈ Gr h p 2 1
  --> g4 : ∀ (s : Bool) (a : P) (s_1 : Bool) (a_1 : H), ((cr s_1) (h a_1)) (((an s) (p a)) x) ∈ Gr h p 1 1
  have i22 {l : ℝ} {w : Fk} (k : w ∈ Gr h p 2 l) := ipP k two_ne_zero
  --> i22 : ∀ {l : ℝ} {w : Fk}, w ∈ Gr h p 2 l → ∀ (w_1 : Fk), (ip w) w_1 = ∑ a, ∑ s, 2⁻¹ * (ip (((an s) (p a)) w)) (((an s) (p a)) w_1)
  have i12 {l : ℝ} {w : Fk} (k : w ∈ Gr h p 1 l) := ipP k one_ne_zero
  --> i12 : ∀ {l : ℝ} {w : Fk}, w ∈ Gr h p 1 l → ∀ (w_1 : Fk), (ip w) w_1 = ∑ a, ∑ s, 1⁻¹ * (ip (((an s) (p a)) w)) (((an s) (p a)) w_1)
  have i01 {w : Fk} (k : w ∈ Gr h p 0 1) := ipH k one_ne_zero
  --> i01 : ∀ {w : Fk}, w ∈ Gr h p 0 1 → ∀ (w_1 : Fk), (ip w) w_1 = ∑ a, ∑ s, 1⁻¹ * (ip (((cr s) (h a)) w)) (((cr s) (h a)) w_1)
  have i02 {w : Fk} (k : w ∈ Gr h p 0 2) (z : Fk) := (ipH k two_ne_zero z).trans (sum_congr rfl fun i _ => sum_congr rfl fun s _ => congrArg (2⁻¹ * ·) (i01 (gB k s i) (cr s (h i) z)))
  --> i02 : ∀ {w : Fk}, w ∈ Gr h p 0 2 → ∀ (z : Fk), (ip w) z = ∑ i, ∑ s, 2⁻¹ * ∑ a, ∑ s_1, 1⁻¹ * (ip (((cr s_1) (h a)) (((cr s) (h i)) w))) (((cr s_1) (h a)) (((cr s) (h i)) z))
  have n0 : ip (F+x) (F+x) = cn t := by
    rw [map_add _ F x, Fu, map_add, LinearMap.add_apply, ip0 g0 g (by simp), zero_add, cn]; congr 1
    --> ⊢ (ip x) x = ∑ a, ∑ b, ∑ j, ∑ i, t i j a b * ut t i j a b
    simp only [i22 g, i12 (g1 _ _), i02 (g2 _ _ _ _), Fintype.sum_bool, mul_sum, ← sum_add_distrib, amp]
    refine sum_congr rfl fun a _ => sum_congr rfl fun b _ => ?_
    --> a : P;  x✝¹ : a ∈ univ;  b : P;  x✝ : b ∈ univ  ⊢ (long)
    apply mul_left_cancel₀ (two_ne_zero (α := ℝ)); rw [two_mul, two_mul]
    conv_lhs => arg 2; rw [sum_comm]
    conv_rhs => arg 2; rw [sum_comm]
    simp only [← sum_add_distrib]; refine sum_congr rfl fun j _ => sum_congr rfl fun i _ => ?_
    --> j : H;  x✝¹ : j ∈ univ;  i : H;  x✝ : i ∈ univ  ⊢ (long)
    simp [R.one, ut, ts j i]; ring
  have n1 (a b) : gam (F+x) (p a) (p b) = gv t a b := by
    simp only [gam_def, Au, gv, i12 (g1 _ _), i02 (g2 _ _ _ _), Fintype.sum_bool, mul_sum, ← sum_add_distrib, amp]
    congr! 1; refine sym2 fun i j => ?_; simp [R.one, ut, ts j i]; /-> a✝ : x✝ ∈ univ;  i j : H  ⊢ (long) -/ ring
  have n2 (i j) : gam (F+x) (h i) (h j) = gh t i j := by
    have : ∑ s, ip (cr s (h i) (F+x)) (cr s (h j) (F+x)) = ∑ a, ∑ b, ∑ k, 2 * t i k a b * ut t j k a b := by
      simp only [Bu, i22 (g3 _ _), i12 (gA (g3 _ _) _ _), i01 (gA0 (gA (g3 _ _) _ _) _ _)]
      --> ⊢ ∑ x_1, ∑ x_2, ∑ x_3, 2⁻¹ * ∑ x_4, ∑ x_5, 1⁻¹ * ∑ a, ∑ s, 1⁻¹ * (ip (((cr s) (h a)) (((an x_5) (p x_4)) (((an x_3) (p x_2)) (((cr x_1) (h i)) x))))) (((cr s) (h a)) (((an x_5) (p x_4)) (((an x_3) (p x_2)) (((cr x_1) (h j)) x)))) = …
      simp only [AB, map_neg, Fintype.sum_bool, mul_sum, ← sum_add_distrib, amp]
      refine sym2 fun a b => ?_; simp only [← sum_add_distrib]; refine sum_congr rfl fun k _ => ?_; simp [R.one, ut, ts k]; /-> a b : P;  k : H;  x✝ : k ∈ univ  ⊢ (long) -/ ring
    rw [gh, ← this, ← n0, ← R.hh]; generalize F+x = u; wick; simp only [Sf_comm, ip_comm]; /-> u : Fk  ⊢ (ip (((an true) (h i)) u)) (((an true) (h j)) u) + (ip (((an false) (h i)) u)) (((an false) (h j)) u) = 2 * (Sf (h i)) (h j) * (ip u) u - ((Sf (h i)) (h j) * (ip u) u - (ip (((an true) (h i)) u)) (((an true) (h j)) u) + ((Sf (h i)) (h j) * (ip u) u - (ip (((an false) (h i)) u)) (((an false) (h j)) u))) -/ ring
  have n3 (a b c d) : G4 (F+x) (p a) (p b) (p c) (p d) = 2 * ∑ j, ∑ i, t i j a b * ut t i j c d := by
    simp only [G4_def, Au, i02 (g2 _ _ _ _), Fintype.sum_bool, mul_sum, ← sum_add_distrib, amp]
    refine sym2 fun i j => ?_; simp [R.one, ut, ts j i]; /-> i j : H  ⊢ (long) -/ ring
  have n4 (i j a b) : G4 (F+x) (h i) (h j) (p a) (p b) = 2 * ut t i j a b := by
    simp only [G4_def, Au, ← ip_cr', amp, map_smul, Fu]; simp [ut]; /-> ⊢ 2 * (2 * t i j a b) - (t i j b a + t i j b a) = 2 * (2 * t i j a b - t i j b a) -/ ring
  have n5 (i j k l) : G4 (F+x) (h i) (h j) (h k) (h l) = gH t i j k l := by
    have : ∑ a, ∑ b, ip (cr b (h j) (cr a (h i) (F+x))) (cr b (h l) (cr a (h k) (F+x))) = ∑ a, ∑ b, 2 * t i j a b * ut t k l a b := by
      simp only [Bu, i22 (R.gB (g3 _ _) _ _), i12 (gA (R.gB (g3 _ _) _ _) _ _)]
      --> ⊢ ∑ x_1, ∑ x_2, ∑ x_3, ∑ x_4, 2⁻¹ * ∑ a, ∑ s, 1⁻¹ * (ip (((an s) (p a)) (((an x_4) (p x_3)) (((cr x_2) (h j)) (((cr x_1) (h i)) x))))) (((an s) (p a)) (((an x_4) (p x_3)) (((cr x_2) (h l)) (((cr x_1) (h k)) x)))) = …
      simp only [AB, map_neg, Fintype.sum_bool, mul_sum, ← sum_add_distrib, amp]
      refine sym2 fun a b => ?_; simp [R.one, ut, ts j, ts l]; /-> a b : P  ⊢ (long) -/ ring
    rw [gH, ← this, wQ]; simp only [n0, n2, R.hh]; ring
  have hv (s1 s2 s3 s4 i j a b) : ip (an s1 (h i) (an s2 (p a) x)) (an s3 (h j) (an s4 (p b) x)) = (if s1 = s3 then Sf (h i) (h j) else 0) * ip (an s2 (p a) x) (an s4 (p b) x) - ip (cr s3 (h j) (an s2 (p a) x)) (cr s1 (h i) (an s4 (p b) x)) := by
    rw [ip_cr', an_cr]; lin; rw [ip_cr]; /-> ⊢ … = … - ((if s1 = s3 then (Sf (h i)) (h j) else 0) * (ip (((an s2) (p a)) x)) (((an s4) (p b)) x) - (ip (((an s1) (h i)) (((an s2) (p a)) x))) (((an s3) (h j)) (((an s4) (p b)) x))) -/ ring
  have n6 (i a j b) : G4 (F+x) (h i) (p a) (h j) (p b) = gJ t i a j b := by
    rw [G4_sw, gJ, ← n1, ← R.hh]; simp only [G4_def, gam_def, Au, hv, sum_sub_distrib]; congr 1; /-> ⊢ ∑ x_1, ∑ x_2, (if True then (Sf (h i)) (h j) else 0) * (ip (((an x_1) (p a)) x)) (((an x_1) (p b)) x) = 2 * (Sf (h i)) (h j) * ∑ x_1, (ip (((an x_1) (p a)) x)) (((an x_1) (p b)) x) -/ (simp; /-> ⊢ 2 * ((Sf (h i)) (h j) * (ip (((an true) (p a)) x)) (((an true) (p b)) x)) + 2 * ((Sf (h i)) (h j) * (ip (((an false) (p a)) x)) (((an false) (p b)) x)) = 2 * (Sf (h i)) (h j) * ((ip (((an true) (p a)) x)) (((an true) (p b)) x) + (ip (((an false) (p a)) x)) (((an false) (p b)) x)) -/ ring)
    --> ⊢ ∑ x_1, ∑ x_2, (ip (((cr x_2) (h j)) (((an x_1) (p a)) x))) (((cr x_2) (h i)) (((an x_1) (p b)) x)) = 2 * ∑ c, ∑ k, (t j k a c * ut t i k b c + t j k c a * ut t i k c b)
    simp only [i12 (g4 _ _ _ _), i01 (gA0 (g4 _ _ _ _) _ _)]
    --> ⊢ ∑ x_1, ∑ x_2, ∑ x_3, ∑ x_4, 1⁻¹ * ∑ a_1, ∑ s, 1⁻¹ * (ip (((cr s) (h a_1)) (((an x_4) (p x_3)) …))) (((cr s) (h a_1)) (((an x_4) (p x_3)) …)) = …
    simp only [AB, map_neg, Fintype.sum_bool, mul_sum, ← sum_add_distrib, amp]
    congr! 2 with c _ k _; simp [R.one, ut, ts k]; /-> c : P;  a✝¹ : c ∈ univ;  k : H;  a✝ : k ∈ univ  ⊢ -((t i k c b - t i k b c) * (t j k a c - t j k c a)) + t j k a c * t i k b c + t i k c b * t j k c a + (t i k c b * t j k c a + (t j k a c * t i k b c + -((t i k c b - t i k b c) * (t j k a c - t j k c a)))) = 2 * (t j k a c * (2 * t i k b c - t i k c b) + t j k c a * (2 * t i k c b - t i k b c)) -/ ring
  have n7 (i a b j) : G4 (F+x) (h i) (p a) (p b) (h j) = gK t i a b j := by
    rw [gK, ← n1, ← R.hh]; simp only [G4_def, gam_def, fun s r => an_an s r (p a) (h i), map_neg, LinearMap.neg_apply, Au, hv, neg_sub, sum_sub_distrib]; congr 1; swap; /-> ⊢ ∑ x_1, ∑ x_2, (if x_1 = x_2 then (Sf (h i)) (h j) else 0) * (ip (((an x_2) (p a)) x)) (((an x_1) (p b)) x) = (Sf (h i)) (h j) * ∑ x_1, (ip (((an x_1) (p a)) x)) (((an x_1) (p b)) x) -/ (simp; /-> ⊢ (Sf (h i)) (h j) * (ip (((an true) (p a)) x)) (((an true) (p b)) x) + (Sf (h i)) (h j) * (ip (((an false) (p a)) x)) (((an false) (p b)) x) = (Sf (h i)) (h j) * ((ip (((an true) (p a)) x)) (((an true) (p b)) x) + (ip (((an false) (p a)) x)) (((an false) (p b)) x)) -/ ring)
    --> ⊢ ∑ x_1, ∑ x_2, (ip (((cr x_2) (h j)) (((an x_2) (p a)) x))) (((cr x_1) (h i)) (((an x_1) (p b)) x)) = 2 * ∑ c, ∑ k, ut t j k a c * ut t i k b c
    simp only [i12 (g4 _ _ _ _), i01 (gA0 (g4 _ _ _ _) _ _)]
    --> ⊢ ∑ x_1, ∑ x_2, ∑ x_3, ∑ x_4, 1⁻¹ * ∑ a_1, ∑ s, 1⁻¹ * (ip (((cr s) (h a_1)) (((an x_4) (p x_3)) …))) (((cr s) (h a_1)) (((an x_4) (p x_3)) …)) = …
    simp only [AB, map_neg, Fintype.sum_bool, mul_sum, ← sum_add_distrib, amp]
    congr! 2 with c _ k _; simp [R.one, ut, ts k]; ring
  have o1 (i a) : gam (F+x) (h i) (p a) = 0 := by
    simp only [gam_def, Au, ← ip_cr', odd (R.gB (R.gA g _ _) _ _), sum_const_zero]
  have o2 (i j a k) : G4 (F+x) (h i) (h j) (p a) (h k) = 0 := by
    simp only [G4_def, Au, ← ip_cr', odd (R.gB (R.gB (R.gB' (R.gA g _ _) _ _) _ _) _ _), sum_const_zero]
  have o3 (a i b c) : G4 (F+x) (p a) (h i) (p b) (p c) = 0 := by
    simp only [G4_def, Au, ip0 (R.gB' (g1 _ _) _ _) (g2 _ _ _ _) one_ne_zero, sum_const_zero]
  have fin := from_fock hL u1 u2
  --> fin : L * (ip (F + x)) (F + x) ≤ En (F + x)
  rw [FS_en u1 (Sp_sec u2), n0] at fin
  --> fin : L * cn t ≤ ∑ p_1, ∑ q, (Hf (Sum.elim h p p_1)) (Sum.elim h p q) * ((gam (F + x)) (Sum.elim h p p_1)) (Sum.elim h p q) + 1 / 2 * ∑ p_1, ∑ q, ∑ r, ∑ s, ((Wf Wc_adm) (Sum.elim h p p_1 ⊗ₜ[ℝ] Sum.elim h p q)) (Sum.elim h p r ⊗ₜ[ℝ] Sum.elim h p s) * ((G2 (F + x)) (Sum.elim h p p_1 ⊗ₜ[ℝ] Sum.elim h p q)) (Sum.elim h p r ⊗ₜ[ℝ] Sum.elim h p s) + nuclearRepulsion nuclei * cn t
  refine fin.trans_eq ?_
  --> ⊢ ∑ p_1, ∑ q, (Hf (Sum.elim h p p_1)) (Sum.elim h p q) * ((gam (F + x)) (Sum.elim h p p_1)) (Sum.elim h p q) + 1 / 2 * ∑ p_1, ∑ q, ∑ r, ∑ s, ((Wf Wc_adm) (Sum.elim h p p_1 ⊗ₜ[ℝ] Sum.elim h p q)) (Sum.elim h p r ⊗ₜ[ℝ] Sum.elim h p s) * ((G2 (F + x)) (Sum.elim h p p_1 ⊗ₜ[ℝ] Sum.elim h p q)) (Sum.elim h p r ⊗ₜ[ℝ] Sum.elim h p s) + nuclearRepulsion nuclei * cn t = cE h p t
  clear fin Au Bu Fu odd u1 u2
  generalize F+x = u at *
  --> u : Fk;  n0 : (ip u) u = cn t;  n1 : ∀ (a b : P), ((gam u) (p a)) (p b) = gv t a b
  --> n2 : ∀ (i j : H), ((gam u) (h i)) (h j) = gh t i j
  --> n3 : ∀ (a b c d : P), G4 u (p a) (p b) (p c) (p d) = 2 * ∑ j, ∑ i, t i j a b * ut t i j c d
  --> n4 : ∀ (i j : H) (a b : P), G4 u (h i) (h j) (p a) (p b) = 2 * ut t i j a b
  --> n5 : ∀ (i j k l : H), G4 u (h i) (h j) (h k) (h l) = gH t i j k l
  --> n6 : ∀ (i : H) (a : P) (j : H) (b : P), G4 u (h i) (p a) (h j) (p b) = gJ t i a j b
  --> n7 : ∀ (i : H) (a b : P) (j : H), G4 u (h i) (p a) (p b) (h j) = gK t i a b j
  --> o1 : ∀ (i : H) (a : P), ((gam u) (h i)) (p a) = 0
  --> o2 : ∀ (i j : H) (a : P) (k : H), G4 u (h i) (h j) (p a) (h k) = 0
  --> o3 : ∀ (a : P) (i : H) (b c : P), G4 u (p a) (h i) (p b) (p c) = 0
  --> ⊢ ∑ p_1, ∑ q, … * ((gam u) (Sum.elim h p p_1)) (Sum.elim h p q) + 1 / 2 * ∑ p_1, ∑ q, ∑ r, ∑ s, … * ((G2 u) …) … + nuclearRepulsion nuclei * cn t = cE h p t
  obtain ⟨Z, hZ⟩ : ∃ Z : V → V → V → V → ℝ, ∀ a b c d, Wf Wc_adm (a ⊗ₜ b) (c ⊗ₜ d) * G2 u (a ⊗ₜ b) (c ⊗ₜ d) = Z a b c d := ⟨_, fun _ _ _ _ => rfl⟩
  have zd (a b c d) : Z a b c d = W4 a b c d * G4 u a b c d := (hZ ..).symm
  have z1 (a b c d) : Z a b c d = Z b a d c := by rw [zd, zd, G4_sw, W4, Wf_sw _ Wc_sw]; /-> ⊢ ((Wf Wc_adm) (b ⊗ₜ[ℝ] a)) (d ⊗ₜ[ℝ] c) * G4 u b a d c = W4 b a d c * G4 u b a d c -/ rfl
  have z2 (a b c d) : Z a b c d = Z c d a b := by rw [← hZ, ← hZ, Wf_comm, G2_comm]
  have y1 (i j a k) : Z (h i) (h j) (p a) (h k) = 0 := by rw [zd, o2, mul_zero]
  have y2 (a i b c) : Z (p a) (h i) (p b) (p c) = 0 := by rw [zd, o3, mul_zero]
  have y3 (i j a k) := (z1 ..).trans (y1 i j a k); have y4 (i j a k) := (z1 ..).trans (y2 i j a k)
  --> y3 : ∀ (i j : H) (a : P) (k : H), Z (h j) (h i) (h k) (p a) = 0
  --> y4 : ∀ (i : P) (j : H) (a k : P), Z (h j) (p i) (p k) (p a) = 0
  have y5 (i j a k) := (z2 ..).trans (y1 i j a k); have y6 (i j a k) := (z2 ..).trans (y2 i j a k)
  --> y5 : ∀ (i j : H) (a : P) (k : H), Z (p a) (h k) (h i) (h j) = 0
  --> y6 : ∀ (i : P) (j : H) (a k : P), Z (p a) (p k) (p i) (h j) = 0
  have y7 (i j a k) := (z2 ..).trans (y3 i j a k); have y8 (i j a k) := (z2 ..).trans (y4 i j a k)
  --> y7 : ∀ (i j : H) (a : P) (k : H), Z (h k) (p a) (h j) (h i) = 0
  --> y8 : ∀ (i : P) (j : H) (a k : P), Z (p k) (p a) (h j) (p i) = 0
  have o1' (i a) := (gam_comm ..).trans (o1 i a)
  --> o1' : ∀ (i : H) (a : P), ((gam u) (p a)) (h i) = 0
  have b1 : ∑ a, ∑ b, ∑ i, ∑ j, Z (p a) (p b) (h i) (h j) = ∑ i, ∑ j, ∑ a, ∑ b, Z (h i) (h j) (p a) (p b) := by
    rw [sum_comm_cycle]; congr! 1; rw [sum_comm_cycle]; congr! 3; /-> x✝³ : H;  a✝³ : x✝³ ∈ univ;  x✝² : H;  a✝² : x✝² ∈ univ;  x✝¹ : P;  a✝¹ : x✝¹ ∈ univ;  x✝ : P;  a✝ : x✝ ∈ univ  ⊢ Z (p x✝¹) (p x✝) (h x✝³) (h x✝²) = Z (h x✝³) (h x✝²) (p x✝¹) (p x✝) -/ exact z2 ..
  have b2 : ∑ a, ∑ i, ∑ b, ∑ j, Z (p a) (h i) (p b) (h j) = ∑ i, ∑ a, ∑ j, ∑ b, Z (h i) (p a) (h j) (p b) := by
    rw [sum_comm]; congr! 2; rw [sum_comm]; congr! 2; /-> x✝³ : H;  a✝³ : x✝³ ∈ univ;  x✝² : P;  a✝² : x✝² ∈ univ;  x✝¹ : H;  a✝¹ : x✝¹ ∈ univ;  x✝ : P;  a✝ : x✝ ∈ univ  ⊢ Z (p x✝²) (h x✝³) (p x✝) (h x✝¹) = Z (h x✝³) (p x✝²) (h x✝¹) (p x✝) -/ exact z1 ..
  have b3 : ∑ a, ∑ i, ∑ j, ∑ b, Z (p a) (h i) (h j) (p b) = ∑ i, ∑ a, ∑ b, ∑ j, Z (h i) (p a) (p b) (h j) := by
    rw [sum_comm]; congr! 2; rw [sum_comm]; congr! 2; /-> x✝³ : H;  a✝³ : x✝³ ∈ univ;  x✝² : P;  a✝² : x✝² ∈ univ;  x✝¹ : P;  a✝¹ : x✝¹ ∈ univ;  x✝ : H;  a✝ : x✝ ∈ univ  ⊢ Z (p x✝²) (h x✝³) (h x✝) (p x✝¹) = Z (h x✝³) (p x✝²) (p x✝¹) (h x✝) -/ exact z1 ..
  simp only [hZ]
  --> ⊢ … + 1 / 2 * ∑ x, ∑ x_1, ∑ x_2, ∑ x_3, Z (Sum.elim h p x) (Sum.elim h p x_1) (Sum.elim h p x_2) (Sum.elim h p x_3) + nuclearRepulsion nuclei * cn t = cE h p t
  simp only [Fintype.sum_sum_type, Sum.elim_inl, Sum.elim_inr, y1, y2, y3, y4, y5, y6, y7, y8, o1, o1', mul_zero, sum_const_zero, add_zero, zero_add, sum_add_distrib, b1, b2, b3]
  simp only [zd, n1, n2, n3, n4, n5, n6, n7, cE, mul_left_comm (W4 (p _) _ _ _) 2, ← mul_sum _ _ (2:ℝ)]; ring
end
def slat (ph : ℕ → V) : ℕ → Fk
  | 0 => vac
  | n+1 => cr true (ph n) (cr false (ph n) (slat ph n))
lemma cid_bound {v : ℕ} {ph : ℕ → V} (on : ON ph (5+v)) {t : Fin 5 → Fin 5 → Fin v → Fin v → ℝ} (ts : ∀ i j a b, t i j a b = t j i b a)
    {L : ℝ} (hL : ∀ f, Mol.IsState f → L ≤ Mol.energy f) : L * cn t ≤ cE (fun i : Fin 5 => ph i) (fun a : Fin v => ph (5+a)) t := by
  have hh (i j : Fin 5) : Sf (ph i) (ph j) = if i = j then 1 else 0 := by rw [on _ (by omega) _ (by omega)]; /-> ⊢ (if ↑i = ↑j then 1 else 0) = if i = j then 1 else 0 -/ simp [Fin.val_inj]
  have pp (i j : Fin v) : Sf (ph (5+i)) (ph (5+j)) = if i = j then 1 else 0 := by rw [on _ (by omega) _ (by omega)]; /-> ⊢ (if 5 + ↑i = 5 + ↑j then 1 else 0) = if i = j then 1 else 0 -/ simp [Fin.val_inj]
  have hp (i : Fin 5) (j : Fin v) : Sf (ph i) (ph (5+j)) = 0 := by rw [on _ (by omega) _ (by omega), if_neg (by omega)]
  have hp' (j i) := (Sf_comm ..).trans (hp i j)
  --> hp' : ∀ (j : Fin v) (i : Fin 5), (Sf (ph (5 + ↑j))) (ph ↑i) = 0
  let e := Sum.elim (fun i : Fin 5 => ph i) (fun a : Fin v => ph (5+a))
  have o : ∀ x y, Sf (e x) (e y) = if x = y then 1 else 0 := by rintro (x|x) (y|y) <;> simp [e, hh, pp, hp, hp']
  have (n : ℕ) (hn : n ≤ 5) : slat ph n ∈ FS e ∧ slat ph n ∈ Sp (2*n) n ∧ ip (slat ph n) (slat ph n) = 1 ∧ (∀ s, ∀ a < 5+v, n ≤ a → an s (ph a) (slat ph n) = 0) ∧ ∀ s, ∀ i < n, cr s (ph i) (slat ph n) = 0 := by
    induction n with
    --> hn : 0 ≤ 5
    --> ⊢ slat ph 0 ∈ FS e ∧ slat ph 0 ∈ Sp (2 * ↑0) ↑0 ∧ (ip (slat ph 0)) (slat ph 0) = 1 ∧ (∀ (s : Bool), ∀ a < 5 + v, 0 ≤ a → ((an s) (ph a)) (slat ph 0) = 0) ∧ ∀ (s : Bool), ∀ i < 0, ((cr s) (ph i)) (slat ph 0) = 0
    | zero => exact ⟨FS_vac, Sp_vac, (ip_vac _ Fin.elim0).trans rfl, fun _ _ _ _ => an_vac .., by simp⟩
    | succ n ih =>
      --> ih : n ≤ 5 → slat ph n ∈ FS e ∧ slat ph n ∈ Sp (2 * ↑n) ↑n ∧ (ip (slat ph n)) (slat ph n) = 1 ∧ (∀ (s : Bool), ∀ a < 5 + v, n ≤ a → ((an s) (ph a)) (slat ph n) = 0) ∧ ∀ (s : Bool), ∀ i < n, ((cr s) (ph i)) (slat ph n) = 0
      --> hn : n + 1 ≤ 5
      --> ⊢ slat ph (n + 1) ∈ FS e ∧ slat ph (n + 1) ∈ Sp (2 * ↑(n + 1)) ↑(n + 1) ∧ (ip (slat ph (n + 1))) (slat ph (n + 1)) = 1 ∧ (∀ (s : Bool), ∀ a < 5 + v, n + 1 ≤ a → ((an s) (ph a)) (slat ph (n + 1)) = 0) ∧ ∀ (s : Bool), ∀ i < n + 1, ((cr s) (ph i)) (slat ph (n + 1)) = 0
      obtain ⟨a, b, c, d, f⟩ := ih (by omega)
      --> a : slat ph n ∈ FS e;  b : slat ph n ∈ Sp (2 * ↑n) ↑n;  c : (ip (slat ph n)) (slat ph n) = 1
      --> d : ∀ (s : Bool), ∀ a < 5 + v, n ≤ a → ((an s) (ph a)) (slat ph n) = 0
      --> f : ∀ (s : Bool), ∀ i < n, ((cr s) (ph i)) (slat ph n) = 0
      refine ⟨FS_cr o (FS_cr o a _ (.inl ⟨n, hn⟩)) _ (.inl ⟨n, hn⟩), ?_, ?_, fun s k h1 h2 => ?_, fun s i hi => ?_⟩
      --> ⊢ slat ph (n + 1) ∈ Sp (2 * ↑(n + 1)) ↑(n + 1)
      · have := Sp_cr (Sp_cr b false (ph n)) true (ph n); rw [slat]; convert this using 2 <;> simp; /-> this : ((cr true) (ph n)) (((cr false) (ph n)) (slat ph n)) ∈ Sp (2 * ↑n + 1 + 1) ((↑n + if false = true then 1 else 0) + if true = true then 1 else 0)  ⊢ 2 * (↑n + 1) = 2 * ↑n + 1 + 1 -/ ring
      --> ⊢ (ip (slat ph (n + 1))) (slat ph (n + 1)) = 1
      · simp [slat, ip_cr, an_cr, on n (by omega) n (by omega), d _ n (by omega) le_rfl, c]
      --> s : Bool;  k : ℕ;  h1 : k < 5 + v;  h2 : n + 1 ≤ k  ⊢ ((an s) (ph k)) (slat ph (n + 1)) = 0
      · simp [slat, an_cr, on k h1 n (by omega), d _ k h1 (by omega), show k ≠ n by omega]
      --> s : Bool;  i : ℕ;  hi : i < n + 1
      have z (s f u) : cr s f (cr s f u) = 0 := by
        have := cr_cr s s f f u; /-> this : ((cr s) f) (((cr s) f) u) = -((cr s) f) (((cr s) f) u) -/ linear_combination (norm := module) (1/2:ℝ) • this
      rw [slat]; rcases Nat.lt_succ_iff_lt_or_eq.1 hi with k | rfl
      --> k : i < n  ⊢ ((cr s) (ph i)) (((cr true) (ph n)) (((cr false) (ph n)) (slat ph n))) = 0
      · rw [cr_cr s, cr_cr s, f s i k]; /-> ⊢ -((cr true) (ph n)) (-((cr false) (ph n)) 0) = 0 -/ simp
      --> ih : i ≤ 5 → slat ph i ∈ FS e ∧ slat ph i ∈ Sp (2 * ↑i) ↑i ∧ (ip (slat ph i)) (slat ph i) = 1 ∧ (∀ (s : Bool), ∀ a < 5 + v, i ≤ a → ((an s) (ph a)) (slat ph i) = 0) ∧ ∀ (s : Bool), ∀ i_1 < i, ((cr s) (ph i_1)) (slat ph i) = 0
      --> hn : i + 1 ≤ 5;  a : slat ph i ∈ FS e;  b : slat ph i ∈ Sp (2 * ↑i) ↑i
      --> c : (ip (slat ph i)) (slat ph i) = 1
      --> d : ∀ (s : Bool), ∀ a < 5 + v, i ≤ a → ((an s) (ph a)) (slat ph i) = 0
      --> f : ∀ (s : Bool), ∀ i_1 < i, ((cr s) (ph i_1)) (slat ph i) = 0;  hi : i < i + 1
      --> ⊢ ((cr s) (ph i)) (((cr true) (ph i)) (((cr false) (ph i)) (slat ph i))) = 0
      · cases s; (rw [cr_cr, z]; simp); /-> ⊢ ((cr true) (ph i)) (((cr true) (ph i)) (((cr false) (ph i)) (slat ph i))) = 0 -/ exact z ..
  obtain ⟨a, b, c, d, f⟩ := this 5 le_rfl
  --> a : slat ph 5 ∈ FS e;  b : slat ph 5 ∈ Sp (2 * ↑5) ↑5;  c : (ip (slat ph 5)) (slat ph 5) = 1
  --> d : ∀ (s : Bool), ∀ a < 5 + v, 5 ≤ a → ((an s) (ph a)) (slat ph 5) = 0
  --> f : ∀ (s : Bool), ∀ i < 5, ((cr s) (ph i)) (slat ph 5) = 0
  exact Ref.bound (F := slat ph 5) ⟨hh, pp, hp, hp', fun s a => d s _ (by omega) (by omega), fun s i => f s i i.2, c⟩ ts hL a b
end BH
end
noncomputable section
namespace BH
open MeasureTheory Finset Numerics Real
open scoped TensorProduct
set_option maxHeartbeats 1000000
def GG (t : ℕ) : Gau := ⟨tA t, !₂[tP t 0, tP t 1, tP t 2]⟩
lemma gp (t) : 0 < (GG t).a := by simp only [GG, tA]; /-> ⊢ 0 < 976562500 / ↑(dD t + 1) -/ positivity
lemma gp2 (a b) : 0 < (gm (GG a) (GG b)).a := gm_pos (gp a) (gp b)
lemma trap (w k) : 0 < tra w k := by unfold tra; /-> ⊢ 0 < 976562500 / ↑(drd w k + 1) -/ positivity
def vg (t : ℕ) : V := (GG t).v
def vb (t : ℕ) : V := vg t
def vq (t : ℕ) : V := vg t
def vpa (x : ℕ) : V := ml (vg (nNB+(nNC+x/nN))) (vg (x%nN))
def vpn (m : ℕ) : V := ∑ j ∈ range nNN, tnc j • ml (vg (nNB+(nNC+nNA+j))) (vg m)
def Rn (a : ℕ) : Space := !₂[fpos (fnp a 0), fpos (fnp a 1), fpos (fnp a 2)]
lemma d3 (a b c x y z : ℝ) : ‖(!₂[a,b,c] - !₂[x,y,z] : Space)‖^2 = fsq (a-x) + fsq (b-y) + fsq (c-z) := by rw [nsq]; /-> ⊢ (!₂[a, b, c] - !₂[x, y, z]).ofLp 0 ^ 2 + (!₂[a, b, c] - !₂[x, y, z]).ofLp 1 ^ 2 + (!₂[a, b, c] - !₂[x, y, z]).ofLp 2 ^ 2 = … -/ simp [fsq, sq]
lemma fd_eq (a b) : dd (GG a) (GG b) = fd a b := d3 ..
lemma gmP (a b) : (gm (GG a) (GG b)).P = !₂[tC a b 0, tC a b 1, tC a b 2] := by ext k; /-> k : Fin 3  ⊢ (gm (GG a) (GG b)).P.ofLp k = !₂[tC a b 0, tC a b 1, tC a b 2].ofLp k -/ fin_cases k <;> simp [gm, GG, tC, tI, mul_add]
lemma tS_gs (a b) : tS a b = gk (GG a) (GG b) * (gm (GG a) (GG b)).q := by rw [gk, fd_eq]; /-> ⊢ tS a b = rexp (-mu (GG a) (GG b) * fd a b) * (gm (GG a) (GG b)).q -/ rfl
lemma tS_eq (a b) : Sf (vg a) (vg b) = tS a b := (Sf_g (gp a) (gp b)).trans (tS_gs a b).symm
lemma tK_eq (a b) : Kf (vg a) (vg b) = tK a b := by rw [vg, vg, Kf_g (gp a) (gp b), fd_eq, gs, ← tS_gs]; /-> ⊢ mu (GG a) (GG b) * (6 - 4 * mu (GG a) (GG b) * fd a b) * tS a b = tK a b -/ rfl
lemma fck_eq {m : ℝ} (hm : 0 < m) (d) : cker m d = fck (1/m) d := by
  simp only [fck, cker, one_div_one_div, show d/(1/m) = m*d by field_simp]; split_ifs with h; /-> h : m * d < 1e-9  ⊢ 2 / √π * √m * Fb (m * d) = 2 / √π * √m * boys 0 (m * d) -/ (simp [Fb, boys])
  --> h : ¬m * d < 1e-9  ⊢ 2 / √π * √m * Fb (m * d) = erf √(m * d) / √d
  have p : 0 < m*d := by norm_num at h; /-> h : 1 / 1000000000 ≤ m * d -/ linarith
  have q : 0 < d := pos_of_mul_pos_right p hm.le
  have := intervalIntegral.integral_comp_mul_left (a := 0) (b := 1) (fun t : ℝ => exp (-t^2)) (sqrt_pos.2 p).ne'
  --> this : ∫ (x : ℝ) in 0..1, rexp (-(√(m * d) * x) ^ 2) = (√(m * d))⁻¹ • ∫ (x : ℝ) in √(m * d) * 0..√(m * d) * 1, rexp (-x ^ 2)
  simp only [mul_pow, sq_sqrt p.le, mul_zero, mul_one, smul_eq_mul] at this
  --> this : ∫ (x : ℝ) in 0..1, rexp (-(m * d * x ^ 2)) = (√(m * d))⁻¹ * ∫ (x : ℝ) in 0..√(m * d), rexp (-x ^ 2)
  simp only [Fb, neg_mul, this, Numerics.erf]; rw [sqrt_mul hm.le]; field_simp
lemma mu_inv {g h : Gau} (hg : 0 < g.a) (hh : 0 < h.a) : 1/mu g h = 1/g.a + 1/h.a := by unfold mu; field_simp; /-> ⊢ g.a + h.a = h.a + g.a -/ ring
lemma fck2 {g h : Gau} (hg : 0 < g.a) (hh : 0 < h.a) (d) : cker (mu g h) d = fck (1/g.a+1/h.a) d := by rw [fck_eq (mu_pos hg hh), mu_inv hg hh]
lemma fgk_eq {m c : ℝ} (hm : 0 < m) (hc : 0 ≤ c) (d) : gker m d c = fgk (1/m) (-d) c := by
  rw [gker, show m/(m+c) = (1+c*(1/m))⁻¹ by field_simp]; simp only [fgk, p32, f32, sqrt_inv]
  --> ⊢ (1 + c * (1 / m))⁻¹ * (√(1 + c * (1 / m)))⁻¹ * rexp (-c * (1 + c * (1 / m))⁻¹ * d) = rexp (c * -d / (1 + c * (1 / m))) / ((1 + c * (1 / m)) * √(1 + c * (1 / m)))
  generalize 1+c*(1/m) = t; rw [show -c*t⁻¹*d = c * -d/t by ring]; /-> t : ℝ  ⊢ t⁻¹ * (√t)⁻¹ * rexp (c * -d / t) = rexp (c * -d / t) / (t * √t) -/ ring
lemma tI_eq (a b) : 1/(gm (GG a) (GG b)).a = tI a b := rfl
lemma fD_eq (a b c d) : dd (gm (GG a) (GG b)) (gm (GG c) (GG d)) = fD a b c d := by rw [dd, gmP, gmP, d3]; /-> ⊢ fsq (tC a b 0 - tC c d 0) + fsq (tC a b 1 - tC c d 1) + fsq (tC a b 2 - tC c d 2) = fD a b c d -/ rfl
lemma vml (a b) : ml (vg a) (vg b) = gk (GG a) (GG b) • (gm (GG a) (GG b)).v := ml_g (gp a) (gp b)
lemma vmul (a b x) : vg a x * vg b x = gk (GG a) (GG b) * (gm (GG a) (GG b)).e x := by rw [← ml_apply, vml, ← Gau.ap (gp2 a b)]; /-> ⊢ (gk (GG a) (GG b) • (gm (GG a) (GG b)).v) x = gk (GG a) (GG b) * (gm (GG a) (GG b)).v x -/ rfl
lemma Cb2 (a b) : Cb (vg a) (vg b) = fC2 a b := by rw [vg, vg, Cb_g (gp a) (gp b), fck2 (gp a) (gp b), fd_eq, ← one_div_mul_eq_div]; /-> ⊢ 1 / (4 * π) * ((GG a).q * (GG b).q * fck (1 / (GG a).a + 1 / (GG b).a) (fd a b)) = fC2 a b -/ rfl
lemma Cb3 (a b c) : Cb (ml (vg a) (vg b)) (vg c) = cPi * fC3 a b c := by
  rw [vml]; lin; rw [vg, Cb_g (gp2 a b) (gp c), fck2 (gp2 a b) (gp c), fC3, ← d3, dd, gmP, tS_gs, tI_eq, cPi, show tQ c = (GG c).q from rfl, tJ]; simp only [GG]; ring
lemma Cb4 (a b c d) : Cb (ml (vg a) (vg b)) (ml (vg c) (vg d)) = cPi * fC4 a b c d := by
  rw [vml, vml]; lin; simp only [Cb_g (gp2 a b) (gp2 c d), fck2 (gp2 a b) (gp2 c d), fC4, fD_eq, tS_gs, tI_eq, cPi]; /-> ⊢ gk (GG c) (GG d) * (gk (GG a) (GG b) * ((gm (GG a) (GG b)).q * (gm (GG c) (GG d)).q * fck (tI a b + tI c d) (fD a b c d) / (4 * π))) = 1 / (4 * π) * (gk (GG a) (GG b) * (gm (GG a) (GG b)).q * (gk (GG c) (GG d) * (gm (GG c) (GG d)).q) * fck (tI a b + tI c d) (fD a b c d)) -/ ring
lemma S3 (a b c) : Sf (ml (vg a) (vg b)) (vg c) = fS3 a b c := by
  rw [vml]; lin; simp only [Sf_def, vg, Gau.ap (gp2 a b), Gau.ap (gp c)]
  --> ⊢ gk (GG a) (GG b) * ∫ (x : Space), (gm (GG a) (GG b)).e x * (GG c).e x = fS3 a b c
  rw [fS3, tS_gs, mul_assoc]; congr 1; refine (gpot (gp2 a b) (gp c).le _).trans ?_
  --> ⊢ (gm (GG a) (GG b)).q * gker (gm (GG a) (GG b)).a (‖(gm (GG a) (GG b)).P - (GG c).P‖ ^ 2) (GG c).a = (gm (GG a) (GG b)).q * fgk (tI a b) (-(fsq (tC a b 0 - tP c 0) + fsq (tC a b 1 - tP c 1) + fsq (tC a b 2 - tP c 2))) (tA c)
  rw [fgk_eq (gp2 a b) (gp c).le, gmP, ← d3]; /-> ⊢ (gm (GG a) (GG b)).q * fgk (1 / (gm (GG a) (GG b)).a) (-‖!₂[tC a b 0, tC a b 1, tC a b 2] - (GG c).P‖ ^ 2) (GG c).a = (gm (GG a) (GG b)).q * fgk (tI a b) (-‖!₂[tC a b 0, tC a b 1, tC a b 2] - !₂[tP c 0, tP c 1, tP c 2]‖ ^ 2) (tA c) -/ rfl
lemma hi_nz {α} [MeasureSpace α] {f : α → ℝ} {r} (h : ∫ x, f x = r) (p : 0 < r) : HI f r := ⟨.of_integral_ne_zero (h ▸ p.ne'), h⟩
lemma vnuc_eq (x) : vn nuclei x = ∑ a ∈ range 7, fZ a * (1/‖x - Rn a‖) := by
  simp only [vn, nuclei, sum_range_succ, Rn, fZ, fnp, fpos]; norm_num; ring
lemma Hf_comm (a b) : Hf a b = Hf b a := by simp only [Hf_def, Kf_comm a, Vf_def, mul_comm]
lemma tH_eq (a b) : Hf (vg a) (vg b) = tH a b := by
  rw [Hf_def, tK_eq, tH, Vf_def]; congr 1; /-> ⊢ 1 / 2 * tK a b = tK a b / 2 -/ ring
  --> ⊢ ∫ (x : Space), vn nuclei x * ((vg a) x * (vg b) x) = ∑ n ∈ range 7, fZ n * (tS a b * fck (tI a b) (fsq (tC a b 0 - fpos (fnp n 0)) + fsq (tC a b 1 - fpos (fnp n 1)) + fsq (tC a b 2 - fpos (fnp n 2))))
  have p := gp2 a b
  --> p : 0 < (gm (GG a) (GG b)).a
  refine ((HI.sum (range 7) fun n _ => (hi_nz (coul1 p (Rn n)) (mul_pos (Gau.qpos p) (mul_pos (by positivity) (Fb_pos _)))).mul (fZ n * gk (GG a) (GG b))).cg (fun x => ?_) (sc fun n _ => ?_)).2
  --> x : Space
  --> ⊢ ∑ i ∈ range 7, fZ i * gk (GG a) (GG b) * ((gm (GG a) (GG b)).e x * (1 / ‖x - Rn i‖)) = vn nuclei x * ((vg a) x * (vg b) x)
  · rw [vnuc_eq, vmul, sum_mul]; congr! 1; /-> a✝ : x✝ ∈ range 7  ⊢ fZ x✝ * gk (GG a) (GG b) * ((gm (GG a) (GG b)).e x * (1 / ‖x - Rn x✝‖)) = fZ x✝ * (1 / ‖x - Rn x✝‖) * (gk (GG a) (GG b) * (gm (GG a) (GG b)).e x) -/ ring
  --> n : ℕ;  x✝ : n < 7
  --> ⊢ fZ n * gk (GG a) (GG b) * ((gm (GG a) (GG b)).q * cker (gm (GG a) (GG b)).a (‖(gm (GG a) (GG b)).P - Rn n‖ ^ 2)) = …
  rw [fck_eq p, gmP, Rn, d3, tS_gs, tI_eq]; /-> ⊢ fZ n * gk (GG a) (GG b) * ((gm (GG a) (GG b)).q * …) = fZ n * (gk (GG a) (GG b) * (gm (GG a) (GG b)).q * fck (tI a b) (fsq (tC a b 0 - fpos (fnp n 0)) + fsq (tC a b 1 - fpos (fnp n 1)) + fsq (tC a b 2 - fpos (fnp n 2)))) -/ ring
lemma Wc4 (a b c d) : Wf Wc_adm (vg a ⊗ₜ vg c) (vg b ⊗ₜ vg d) = fC4 a b c d := by
  trans gk (GG a) (GG b) * gk (GG c) (GG d) * ∫ z : Space × Space, (gm (GG a) (GG b)).e z.1 * (gm (GG c) (GG d)).e z.2 * (1/‖z.1-z.2‖)
  --> ⊢ … = gk (GG a) (GG b) * gk (GG c) (GG d) * ∫ (z : Space × Space), (gm (GG a) (GG b)).e z.1 * (gm (GG c) (GG d)).e z.2 * (1 / ‖z.1 - z.2‖)
  · rw [Wf_def, ← integral_const_mul]; congr 1; funext z; rw [ev_t, ev_t, mul_mul_mul_comm, vmul, vmul, Wc]; /-> z : Space × Space  ⊢ 1 / ‖z.1 - z.2‖ * (gk (GG a) (GG b) * (gm (GG a) (GG b)).e z.1 * (gk (GG c) (GG d) * (gm (GG c) (GG d)).e z.2)) = gk (GG a) (GG b) * gk (GG c) (GG d) * (… * (1 / ‖z.1 - z.2‖)) -/ ring
  --> ⊢ gk (GG a) (GG b) * gk (GG c) (GG d) * ∫ (z : Space × Space), (gm (GG a) (GG b)).e z.1 * (gm (GG c) (GG d)).e z.2 * (1 / ‖z.1 - z.2‖) = fC4 a b c d
  simp only [coul2 (gp2 a b) (gp2 c d), fck2 (gp2 a b) (gp2 c d), fC4, fD_eq, tS_gs, tI_eq]; /-> ⊢ gk (GG a) (GG b) * gk (GG c) (GG d) * ((gm (GG a) (GG b)).q * (gm (GG c) (GG d)).q * fck (tI a b + tI c d) (fD a b c d)) = gk (GG a) (GG b) * (gm (GG a) (GG b)).q * (gk (GG c) (GG d) * (gm (GG c) (GG d)).q) * fck (tI a b + tI c d) (fD a b c d) -/ ring
def Wr (z : Space × Space) : ℝ := drk 2 + rad (drn 2) (tra 2) (drc 2) ‖z.1-z.2‖
lemma Wr_adm : Adm Wr := rad_adm _ _ _ (trap 2)
lemma Wr_sw (z : Space × Space) : Wr z.swap = Wr z := by simp [Wr, norm_sub_rev]
lemma Wr4 (a b c d) : Wf Wr_adm (vg a ⊗ₜ vg c) (vg b ⊗ₜ vg d) = fR4 a b c d := by
  have p := gp2 a b; have q := gp2 c d; have m := mu_pos p q
  --> p : 0 < (gm (GG a) (GG b)).a;  q : 0 < (gm (GG c) (GG d)).a
  --> m : 0 < mu (gm (GG a) (GG b)) (gm (GG c) (GG d))
  have H {e : ℝ} (h : 0 ≤ e) := hi_nz (gpot2 p q h) (mul_pos (mul_pos (Gau.qpos p) (Gau.qpos q)) (by unfold gker p32; /-> e : ℝ;  h : 0 ≤ e  ⊢ 0 < mu (gm (GG a) (GG b)) (gm (GG c) (GG d)) / (mu (gm (GG a) (GG b)) (gm (GG c) (GG d)) + e) * √(mu (gm (GG a) (GG b)) (gm (GG c) (GG d)) / (mu (gm (GG a) (GG b)) (gm (GG c) (GG d)) + e)) * rexp (-e * (mu (gm (GG a) (GG b)) (gm (GG c) (GG d)) / (mu (gm (GG a) (GG b)) (gm (GG c) (GG d)) + e)) * dd (gm (GG a) (GG b)) (gm (GG c) (GG d))) -/ positivity))
  --> H : ∀ {e : ℝ}, 0 ≤ e → HI (fun x => (gm (GG a) (GG b)).e x.1 * (gm (GG c) (GG d)).e x.2 * rexp (-e * ‖x.1 - x.2‖ ^ 2)) ((gm (GG a) (GG b)).q * (gm (GG c) (GG d)).q * gker (mu (gm (GG a) (GG b)) (gm (GG c) (GG d))) (dd (gm (GG a) (GG b)) (gm (GG c) (GG d))) e)
  rw [Wf_def]
  --> ⊢ ∫ (z : Space × Space), Wr z * (ev (vg a ⊗ₜ[ℝ] vg c) z * ev (vg b ⊗ₜ[ℝ] vg d) z) = fR4 a b c d
  refine (((((H le_rfl).mul (drk 2)).add (HI.sum (range (drn 2)) fun k _ => (H (trap 2 k).le).mul (drc 2 k))).mul (gk (GG a) (GG b) * gk (GG c) (GG d))).cg (fun z => ?_) ?_).2
  --> z : Space × Space
  --> ⊢ gk (GG a) (GG b) * gk (GG c) (GG d) * (drk 2 * ((gm (GG a) (GG b)).e z.1 * (gm (GG c) (GG d)).e z.2 * rexp (-0 * ‖z.1 - z.2‖ ^ 2)) + ∑ i ∈ range (drn 2), drc 2 i * ((gm (GG a) (GG b)).e z.1 * (gm (GG c) (GG d)).e z.2 * rexp (-tra 2 i * ‖z.1 - z.2‖ ^ 2))) = …
  · rw [ev_t, ev_t, mul_mul_mul_comm (vg a _), vmul, vmul, Wr, rad]; simp only [mul_add, add_mul, mul_sum, sum_mul]; congr 1; (simp; ring); congr! 1; /-> a✝ : x✝ ∈ range (drn 2)  ⊢ gk (GG a) (GG b) * gk (GG c) (GG d) * (drc 2 x✝ * (… * rexp (-tra 2 x✝ * ‖z.1 - z.2‖ ^ 2))) = drc 2 x✝ * rexp (-tra 2 x✝ * ‖z.1 - z.2‖ ^ 2) * (gk (GG a) (GG b) * (gm (GG a) (GG b)).e z.1 * (gk (GG c) (GG d) * (gm (GG c) (GG d)).e z.2)) -/ ring
  --> ⊢ gk (GG a) (GG b) * gk (GG c) (GG d) * (drk 2 * ((gm (GG a) (GG b)).q * (gm (GG c) (GG d)).q * gker (mu (gm (GG a) (GG b)) (gm (GG c) (GG d))) (dd (gm (GG a) (GG b)) (gm (GG c) (GG d))) 0) + ∑ i ∈ range (drn 2), drc 2 i * ((gm (GG a) (GG b)).q * (gm (GG c) (GG d)).q * gker (mu (gm (GG a) (GG b)) (gm (GG c) (GG d))) (dd (gm (GG a) (GG b)) (gm (GG c) (GG d))) (tra 2 i))) = fR4 a b c d
  rw [show gker _ _ 0 = 1 by simp [gker, p32, m.ne']]
  --> ⊢ gk (GG a) (GG b) * gk (GG c) (GG d) * (drk 2 * (… * 1) + …) = fR4 a b c d
  simp only [fR4, fgk_eq m (trap _ _).le, mu_inv p q, tI_eq, fD_eq, tS_gs, mul_add, mul_sum]; congr 1; ring; congr! 1; /-> a✝ : x✝ ∈ range (drn 2)  ⊢ gk (GG a) (GG b) * gk (GG c) (GG d) * (drc 2 x✝ * (… * fgk (tI a b + tI c d) (-fD a b c d) (tra 2 x✝))) = gk (GG a) (GG b) * (gm (GG a) (GG b)).q * (gk (GG c) (GG d) * (gm (GG c) (GG d)).q) * (drc 2 x✝ * fgk (tI a b + tI c d) (-fD a b c d) (tra 2 x✝)) -/ ring
lemma fC4_sw (a b c d) : fC4 a b c d = fC4 c d a b := by rw [← Wc4, ← Wc4, Wf_sw _ Wc_sw]
lemma fR4_sw (a b c d) : fR4 a b c d = fR4 c d a b := by rw [← Wr4, ← Wr4, Wf_sw _ Wr_sw]
lemma of_ite {p : Prop} [Decidable p] (h : (if p then 1 else 0 : ℕ) = 1) : p := by simpa using h
lemma memo_gen {p q r : Prop} [Decidable p] [Decidable q] [Decidable r] {x y : ℝ} (h : r → y = x) : (if p then (if p then x else 0) else if q ∧ r then (if q then y else 0) else x) = x := by grind
section
variable {a b c d a' b' c' d' : ℕ} (h : fm a a' = 1) (k : fm b b' = 1)
include h
lemma m1 : tA a' = tA a ∧ tP a' 0 = tP a 0 ∧ tP a' 1 = tP a 1 ∧ tP a' 2 = - tP a 2 := by
  obtain ⟨p, q, r, s⟩ := of_ite h
  --> p : dD a' = dD a;  q : dP a' 0 = dP a 0;  r : dP a' 1 = dP a 1;  s : dP a' 2 + dP a 2 = 2147483648
  simp only [tA, tP, p, q, r, true_and, fpos]; rify at s; /-> s : ↑(dP a' 2) + ↑(dP a 2) = 2147483648  ⊢ (↑(dP a' 2) - 1073741824) / 1000000 = -((↑(dP a 2) - 1073741824) / 1000000) -/ linarith
omit h in
lemma fsq_neg (x y) : fsq (-x - -y) = fsq (x-y) := by unfold fsq; /-> ⊢ (-x - -y) * (-x - -y) = (x - y) * (x - y) -/ ring
include k
lemma m2 : tS a' b' = tS a b ∧ tI a' b' = tI a b ∧ tC a' b' 0 = tC a b 0 ∧ tC a' b' 1 = tC a b 1 ∧ tC a' b' 2 = - tC a b 2 := by
  simp only [tS, tI, tC, fd, fmu, m1 h, m1 k, fsq_neg, true_and]; /-> ⊢ 1 / (tA a + tA b) * (tA a * -tP a 2 + tA b * -tP b 2) = -(1 / (tA a + tA b) * (tA a * tP a 2 + tA b * tP b 2)) -/ ring
lemma fC3_m (l : fm c c' = 1) : fC3 a' b' c' = fC3 a b c := by simp only [fC3, tQ, tJ, m2 h k, m1 l, fsq_neg]
lemma fC4_m (l : fm c c' = 1) (m : fm d d' = 1) : fC4 a' b' c' d' = fC4 a b c d := by simp only [fC4, fD, m2 h k, m2 l m, fsq_neg]
lemma fR4_m (l : fm c c' = 1) (m : fm d d' = 1) : fR4 a' b' c' d' = fR4 a b c d := by simp only [fR4, fD, m2 h k, m2 l m, fsq_neg]
end
lemma ite_l (B : V →ₗ[ℝ] V →ₗ[ℝ] ℝ) (p : Prop) [Decidable p] (a b c) : B (if p then a else b) c = if p then B a c else B b c := by split_ifs <;> rfl
lemma gs_step (vq : ℕ → V) (n p : ℕ) (C : ℕ → ℕ → ℝ) (v d : ℕ → ℝ) (s : ℝ) (h : ∀ m, C p m = (v m - ∑ q ∈ range p, d q * C q m)/s) :
    ∑ m ∈ range n, C p m • vq m = s⁻¹ • (∑ m ∈ range n, v m • vq m - ∑ q ∈ range p, d q • ∑ m ∈ range n, C q m • vq m) := by
  simp only [smul_sum, smul_smul]; rw [sum_comm]; /-> ⊢ ∑ m ∈ range n, C p m • vq m = s⁻¹ • (∑ m ∈ range n, v m • vq m - ∑ y ∈ range n, ∑ x ∈ range p, (d x * C x y) • vq y) -/ simp only [← sum_smul, ← sum_sub_distrib, ← sub_smul, smul_sum, smul_smul, h, div_eq_inv_mul]
lemma tmul_ex (n : ℕ) (x y : ℕ → ℝ) (v : ℕ → V) : ((∑ a ∈ range n, x a • v a) ⊗ₜ (∑ a ∈ range n, y a • v a) : T2) = ∑ a ∈ range n, x a • ∑ b ∈ range n, y b • (v a ⊗ₜ v b) := by
  rw [TensorProduct.sum_tmul]; simp only [← TensorProduct.smul_tmul']; /-> ⊢ ∑ a ∈ range n, x a • v a ⊗ₜ[ℝ] ∑ a ∈ range n, y a • v a = … -/ simp only [TensorProduct.tmul_sum, TensorProduct.tmul_smul]
lemma to_ao (n k : ℕ) (X C : ℕ → ℕ → ℝ) (v : ℕ → V) : ∑ a ∈ range k, ∑ b ∈ range k, X a b • ((∑ m ∈ range n, C a m • v m) ⊗ₜ (∑ m ∈ range n, C b m • v m) : T2)
    = ∑ m ∈ range n, ∑ l ∈ range n, (∑ a ∈ range k, C a m * ∑ b ∈ range k, X a b * C b l) • (v m ⊗ₜ v l) := by
  simp only [tmul_ex, smul_sum, mul_sum, sum_smul, smul_smul]; rw [sum_comm_cycle]; refine sc fun _ _ => ?_; rw [sum_comm_cycle]
  --> x✝ : x✝¹ < n
  --> ⊢ ∑ z ∈ range n, ∑ x ∈ range k, ∑ y ∈ range k, (X x y * (C x x✝¹ * C y z)) • v x✝¹ ⊗ₜ[ℝ] v z = ∑ x ∈ range n, ∑ x_1 ∈ range k, ∑ i ∈ range k, (C x_1 x✝¹ * (X x_1 i * C i x)) • v x✝¹ ⊗ₜ[ℝ] v x
  exact sc fun _ _ => sc fun _ _ => sc fun _ _ => by rw [mul_left_comm]
lemma tr4 {W} (h : Adm W) (sw : ∀ z, W z.swap = W z) (n : ℕ) (T : R4) (e : ∀ a < n, ∀ b < n, ∀ c < n, ∀ d < n, Wf h (vq a ⊗ₜ vq c) (vq b ⊗ₜ vq d) = T a b c d) (p q r s : ℕ → ℝ) :
    Wf h ((∑ m ∈ range n, p m • vq m) ⊗ₜ (∑ m ∈ range n, q m • vq m)) ((∑ m ∈ range n, r m • vq m) ⊗ₜ (∑ m ∈ range n, s m • vq m)) = ∑ a ∈ range n, q a * ∑ b ∈ range n, s b * ∑ c ∈ range n, p c * ∑ d ∈ range n, r d * T a b c d := by
  rw [Wf_sw h sw, tmul_ex, tmul_ex]; simp only [bil, mul_sum, sum_mul]
  --> ⊢ ∑ x ∈ range n, ∑ x_1 ∈ range n, ∑ x_2 ∈ range n, ∑ i ∈ range n, q x * (p x_2 * ((Wf h) (vq x ⊗ₜ[ℝ] vq x_2)) (vq x_1 ⊗ₜ[ℝ] vq i) * r i) * s x_1 = ∑ x ∈ range n, ∑ x_1 ∈ range n, ∑ x_2 ∈ range n, ∑ i ∈ range n, q x * (s x_1 * (p x_2 * (r i * T x x_1 x_2 i)))
  exact sc fun a i => sc fun b j => sc fun c k => sc fun d l => by rw [e a i b j c k d l]; /-> a : ℕ;  i : a < n;  b : ℕ;  j : b < n;  c : ℕ;  k : c < n;  d : ℕ;  l : d < n  ⊢ q a * (p c * T a b c d * r d) * s b = q a * (s b * (p c * (r d * T a b c d))) -/ ring
def vwf (i : ℕ) : V := (∑ x ∈ range nN, (dCf i x) • vq x)
def vwu (i : ℕ) : V := (∑ x ∈ range nN, (dCu i x) • vq x)
def vou (i : ℕ) : V := (∑ x ∈ range nN, (tCu i x) • vq x)
def vFc (i : ℕ) : V := (∑ x ∈ range (nNA * nN), (tFA i x) • vpa x)
def vd (i : ℕ) : V := (((dkap) - cK0) • vq i) + (∑ x ∈ range nNA, (tcj x) • vpa ((x * nN) + i)) + ((-(1:ℝ)) • vpn i) + (∑ x ∈ range nNC, (tuc i x) • vg (nNB + x))
def vof (i : ℕ) : V := (∑ x ∈ range nN, (tCf i x) • vq x)
def vf (i : ℕ) : V := if i < nN then (vof i) else (vb i) + (∑ x ∈ range nN, (tPn i x) • vof x)
def vh (i : ℕ) : V := if i < nN then (vof i) else (vb i) + (∑ x ∈ range nN, (tPr i x) • vof x)
def vv (i : ℕ) : V := if i < 5 then (∑ x ∈ range ((nN * nN) + nNT), (tvm i x) • vf (dl x)) else 0
def vF (i : ℕ) : V := (((-(1:ℝ)) / 2) • vFc i) + (vv i) + (∑ x ∈ range nM, ((-(dy x i)) / 2) • vof x)
def vu (i : ℕ) : V := if i < nN then (vq i) else 0
def ve (i : ℕ) : V := if i < nN then (vd i) else 0
def vy (i : ℕ) : V := if i < nN then ((-(1:ℝ)) • vd i) else ((-(1:ℝ)) • vF (i - nN)) + (((-(1:ℝ)) / 2) • vof (i - nN))
def vz (i : ℕ) : V := if i < nNB then (vf i) else if i < (nNB + nNC) then (vg i) else (vF (i - (nNB + nNC))) + (((-(1:ℝ)) / 2) • vof (i - (nNB + nNC)))

-- Left out here: 17 repetitive declarations (f_sz, f_mn, f_pk, …, f_onu).
variable [hF : Fact Facts]
lemma f_up : (((0 : ℝ) < Numerics.«cNr») ∧ (((Numerics.«cUp» / Numerics.«cNr»)) < (-(27.967272 : ℝ)))) := hF.out.2.2.2.2.2.2.2.2.2.2.2.2.2.2.2.2.2.1
lemma f_G : (Numerics.psd (Numerics.«nNB») fun «i» «j» : ℕ => ((Numerics.«tG» «i» «j») - (if («i» = «j») then (0.000000000000000000000001 : ℝ) else (0 : ℝ)))) := hF.out.2.2.2.2.2.2.2.2.2.2.2.2.2.2.2.2.2.2.1
lemma f_one : (Numerics.psd (((Numerics.«nNB») + (Numerics.«nNC»)) + (Numerics.«nM»)) fun «i» «j» : ℕ => (((Numerics.«fNm» «i» «j») - ((Numerics.«tCb_z_z» «i» «j») / Numerics.«cTh»)) - (∑ «b» ∈ Finset.range ((Numerics.«nN») + (Numerics.«nM»)), ((Numerics.«tBY» «i» «b») * (Numerics.«dY» «j» «b»))))) := hF.out.2.2.2.2.2.2.2.2.2.2.2.2.2.2.2.2.2.2.2.1
lemma f_rem : (Numerics.psd (Numerics.«nNB») fun «i» «j» : ℕ => ((((((1 : ℝ) - (Numerics.«dae»)) - (Numerics.«dah»)) * (Numerics.«tG» «i» «j»)) + (∑ «a» ∈ Finset.range (Numerics.«nM»), ((Numerics.«tG» «a» «i») * (Numerics.«tRG» «j» «a»)))) - (((53 : ℝ) / (Numerics.«dae»)) * (∑ «m» ∈ Finset.range (Numerics.«nNB»), ((Numerics.«thG» «i» «m») * (Numerics.«tKG» «j» «m»)))))) := hF.out.2.2.2.2.2.2.2.2.2.2.2.2.2.2.2.2.2.2.2.2.1
lemma f_R : (Numerics.psd ((Numerics.«nM») * (Numerics.«nM»)) fun «a» «b» : ℕ => ((Numerics.«fRh» «a» «b») - (Numerics.«fWr» («a» / (Numerics.«nM»)) («a» % (Numerics.«nM»)) («b» / (Numerics.«nM»)) («b» % (Numerics.«nM»))))) := hF.out.2.2.2.2.2.2.2.2.2.2.2.2.2.2.2.2.2.2.2.2.2.1
lemma f_lo : ((-(28.191186 : ℝ)) ≤ (Numerics.«cLo»)) := hF.out.2.2.2.2.2.2.2.2.2.2.2.2.2.2.2.2.2.2.2.2.2.2.1
lemma f_y : (Numerics.psd (Numerics.«nM») fun «a» «b» : ℕ => (Numerics.«ty» «a» «b»)) := hF.out.2.2.2.2.2.2.2.2.2.2.2.2.2.2.2.2.2.2.2.2.2.2.2.1
lemma f_C : (Numerics.psd (Numerics.«nM») fun «a» «b» : ℕ => (Numerics.«dCo» «a» «b»)) := hF.out.2.2.2.2.2.2.2.2.2.2.2.2.2.2.2.2.2.2.2.2.2.2.2.2.1
lemma f_tQd : (Numerics.psd ((Numerics.«nM») * (Numerics.«nM»)) fun «a» «b» : ℕ => (Numerics.«tQd» («a» / (Numerics.«nM»)) («a» % (Numerics.«nM»)) («b» / (Numerics.«nM»)) («b» % (Numerics.«nM»)))) := hF.out.2.2.2.2.2.2.2.2.2.2.2.2.2.2.2.2.2.2.2.2.2.2.2.2.2.1
lemma f_tG1 : (Numerics.psd ((Numerics.«nM») * (Numerics.«nM»)) fun «a» «b» : ℕ => (Numerics.«tG1» («a» / (Numerics.«nM»)) («a» % (Numerics.«nM»)) («b» / (Numerics.«nM»)) («b» % (Numerics.«nM»)))) := hF.out.2.2.2.2.2.2.2.2.2.2.2.2.2.2.2.2.2.2.2.2.2.2.2.2.2.2.1
lemma f_tG3 : (Numerics.psd ((Numerics.«nM») * (Numerics.«nM»)) fun «a» «b» : ℕ => (Numerics.«tG3» («a» / (Numerics.«nM»)) («a» % (Numerics.«nM»)) («b» / (Numerics.«nM»)) («b» % (Numerics.«nM»)))) := hF.out.2.2.2.2.2.2.2.2.2.2.2.2.2.2.2.2.2.2.2.2.2.2.2.2.2.2.2.1
lemma f_D : (Numerics.psd ((Numerics.«nM») * (Numerics.«nM»)) fun «a» «b» : ℕ => ((Numerics.«tW» («a» / (Numerics.«nM»)) («a» % (Numerics.«nM»)) («b» / (Numerics.«nM»)) («b» % (Numerics.«nM»))) + (Numerics.«tW» («a» % (Numerics.«nM»)) («a» / (Numerics.«nM»)) («b» % (Numerics.«nM»)) («b» / (Numerics.«nM»))))) := hF.out.2.2.2.2.2.2.2.2.2.2.2.2.2.2.2.2.2.2.2.2.2.2.2.2.2.2.2.2.1
lemma pk_W {W} (h : Adm W) (a) (i : a < nN) (b) (j : b < nN) (c) (k : c < nN) (d) (l : d < nN) : Wf h (vg a ⊗ₜ vg c) (vg b ⊗ₜ vg d) = Wf h (vg (du (dpk a b)) ⊗ₜ vg (du (dpk c d))) (vg (dv (dpk a b)) ⊗ₜ vg (dv (dpk c d))) := by
  rcases f_pk a i b j with x | x <;> rcases f_pk c k d l with y | y <;> rw [x.1, x.2, y.1, y.2]
  --> x : du (dpk a b) = a ∧ dv (dpk a b) = b;  y : du (dpk c d) = d ∧ dv (dpk c d) = c
  --> ⊢ ((Wf h) (vg a ⊗ₜ[ℝ] vg c)) (vg b ⊗ₜ[ℝ] vg d) = ((Wf h) (vg a ⊗ₜ[ℝ] vg d)) (vg b ⊗ₜ[ℝ] vg c)
  exacts [(Wf_13 ..).trans (Wf_comm ..), Wf_13 .., Wf_comm ..]
lemma nuc_m (F G : ℕ → ℝ) (h : ∀ a b, fm a b = 1 → F b = G a) : ∑ j ∈ range nNN, tnc j * F (nNB+(nNC+nNA+j)) = ∑ j ∈ range nNN, tnc j * G (nNB+(nNC+nNA+j)) := by
  rw [← invol dmn fun j k => (f_mn j k).1]; /-> ⊢ ∑ i ∈ range nNN, tnc (dmn i) * F (nNB + (nNC + nNA + dmn i)) = … -/ exact sc fun j k => by rw [(f_mn j k).2.1, h _ _ (f_mn j k).2.2]
lemma AeC_eq (a b) : AeC a b = FeC a b := by
  unfold AeC TeC; refine memo_gen fun ⟨h, k⟩ => ?_
  --> x✝ : oaeC a = 1 ∧ obeC b = 1;  h : oaeC a = 1;  k : obeC b = 1  ⊢ FeC (maeC a) (mbeC b) = FeC a b
  replace h := of_ite h; replace k := of_ite k; unfold FeC
  --> h : fm (du a) (du (maeC a)) = 1 ∧ fm (dv a) (dv (maeC a)) = 1
  --> k : fm (du b) (du (mbeC b)) = 1 ∧ fm (dv b) (dv (mbeC b)) = 1
  --> ⊢ fC4 (du (maeC a)) (dv (maeC a)) (du (mbeC b)) (dv (mbeC b)) = fC4 (du a) (dv a) (du b) (dv b)
  exact fC4_m h.1 h.2 k.1 k.2
lemma BeC_eq (a b) : BeC a b = FeC a b := by
  simp only [BeC, AeC_eq, ite_eq_left_iff]; intro _; unfold FeC
  --> a✝ : ¬min b (maeC b) ≤ min a (maeC a)
  --> ⊢ fC4 (du b) (dv b) (du a) (dv a) = fC4 (du a) (dv a) (du b) (dv b)
  exact fC4_sw ..
lemma Acaa_eq (a b) : Acaa a b = Fcaa a b := by
  unfold Acaa Tcaa; refine memo_gen fun ⟨h, k⟩ => ?_
  --> x✝ : oacaa a = 1 ∧ obcaa b = 1;  h : oacaa a = 1;  k : obcaa b = 1
  --> ⊢ Fcaa (macaa a) (mbcaa b) = Fcaa a b
  replace h := of_ite h; replace k := of_ite k; unfold Fcaa
  --> h : fm (nNB + (nNC + a / nN)) (nNB + (nNC + macaa a / nN)) = 1 ∧ fm (a % nN) (macaa a % nN) = 1
  --> k : fm (nNB + (nNC + b / nN)) (nNB + (nNC + mbcaa b / nN)) = 1 ∧ fm (b % nN) (mbcaa b % nN) = 1
  --> ⊢ cPi * fC4 (nNB + (nNC + macaa a / nN)) (macaa a % nN) (nNB + (nNC + mbcaa b / nN)) (mbcaa b % nN) = cPi * fC4 (nNB + (nNC + a / nN)) (a % nN) (nNB + (nNC + b / nN)) (b % nN)
  rw [fC4_m h.1 h.2 k.1 k.2]
lemma Bcaa_eq (a b) : Bcaa a b = Fcaa a b := by
  simp only [Bcaa, Acaa_eq, ite_eq_left_iff]; intro _; unfold Fcaa
  --> a✝ : ¬min b (macaa b) ≤ min a (macaa a)
  --> ⊢ cPi * fC4 (nNB + (nNC + b / nN)) (b % nN) (nNB + (nNC + a / nN)) (a % nN) = cPi * fC4 (nNB + (nNC + a / nN)) (a % nN) (nNB + (nNC + b / nN)) (b % nN)
  rw [fC4_sw]
lemma Bcag_eq (a b) : Bcag a b = Fcag a b := by
  unfold Bcag Tcag; refine memo_gen fun ⟨h, k⟩ => ?_
  --> x✝ : oacag a = 1 ∧ obcag b = 1;  h : oacag a = 1;  k : obcag b = 1
  --> ⊢ Fcag (macag a) (mbcag b) = Fcag a b
  replace h := of_ite h; replace k := of_ite k; unfold Fcag
  --> h : fm (nNB + (nNC + a / nN)) (nNB + (nNC + macag a / nN)) = 1 ∧ fm (a % nN) (macag a % nN) = 1
  --> k : fm b (mbcag b) = 1
  --> ⊢ cPi * fC3 (nNB + (nNC + macag a / nN)) (macag a % nN) (mbcag b) = cPi * fC3 (nNB + (nNC + a / nN)) (a % nN) b
  rw [fC3_m h.1 h.2 k]
lemma Bcng_eq (a b) : Bcng a b = Fcng a b := by
  unfold Bcng Tcng; refine memo_gen fun ⟨h, k⟩ => ?_
  --> x✝ : oacng a = 1 ∧ obcng b = 1;  h : oacng a = 1;  k : obcng b = 1
  --> ⊢ Fcng (macng a) (mbcng b) = Fcng a b
  replace h := of_ite h; replace k := of_ite k; unfold Fcng
  --> h : fm a (macng a) = 1;  k : fm b (mbcng b) = 1
  --> ⊢ cPi * ∑ j ∈ range nNN, tnc j * fC3 (nNB + (nNC + nNA + j)) (macng a) (mbcng b) = cPi * ∑ j ∈ range nNN, tnc j * fC3 (nNB + (nNC + nNA + j)) a b
  congr 1; /-> ⊢ ∑ j ∈ range nNN, tnc j * fC3 (nNB + (nNC + nNA + j)) (macng a) (mbcng b) = ∑ j ∈ range nNN, tnc j * fC3 (nNB + (nNC + nNA + j)) a b -/ exact nuc_m (fC3 · _ _) (fC3 · _ _) fun _ _ z => fC3_m z h k
lemma Bcna_eq (a b) : Bcna a b = Fcna a b := by
  unfold Bcna Tcna; refine memo_gen fun ⟨h, k⟩ => ?_
  --> x✝ : oacna a = 1 ∧ obcna b = 1;  h : oacna a = 1;  k : obcna b = 1
  --> ⊢ Fcna (macna a) (mbcna b) = Fcna a b
  replace h := of_ite h; replace k := of_ite k; unfold Fcna
  --> h : fm a (macna a) = 1
  --> k : fm (nNB + (nNC + b / nN)) (nNB + (nNC + mbcna b / nN)) = 1 ∧ fm (b % nN) (mbcna b % nN) = 1
  --> ⊢ cPi * ∑ j ∈ range nNN, tnc j * fC4 (nNB + (nNC + nNA + j)) (macna a) (nNB + (nNC + mbcna b / nN)) (mbcna b % nN) = cPi * ∑ j ∈ range nNN, tnc j * fC4 (nNB + (nNC + nNA + j)) a (nNB + (nNC + b / nN)) (b % nN)
  congr 1; /-> ⊢ ∑ j ∈ range nNN, tnc j * fC4 (nNB + (nNC + nNA + j)) (macna a) (nNB + (nNC + mbcna b / nN)) (mbcna b % nN) = ∑ j ∈ range nNN, tnc j * fC4 (nNB + (nNC + nNA + j)) a (nNB + (nNC + b / nN)) (b % nN) -/ exact nuc_m (fC4 · _ _ _) (fC4 · _ _ _) fun _ _ z => fC4_m z h k.1 k.2
lemma Acnn_eq (a b) : Acnn a b = Fcnn a b := by
  unfold Acnn Tcnn; refine memo_gen fun ⟨h, k⟩ => ?_
  --> x✝ : oacnn a = 1 ∧ obcnn b = 1;  h : oacnn a = 1;  k : obcnn b = 1
  --> ⊢ Fcnn (macnn a) (mbcnn b) = Fcnn a b
  replace h := of_ite h; replace k := of_ite k; unfold Fcnn
  --> h : fm a (macnn a) = 1;  k : fm b (mbcnn b) = 1
  --> ⊢ cPi * ∑ j ∈ range nNN, tnc j * ∑ l ∈ range nNN, tnc l * fC4 (nNB + (nNC + nNA + j)) (macnn a) (nNB + (nNC + nNA + l)) (mbcnn b) = cPi * ∑ j ∈ range nNN, tnc j * ∑ l ∈ range nNN, tnc l * fC4 (nNB + (nNC + nNA + j)) a (nNB + (nNC + nNA + l)) b
  congr 1; /-> ⊢ ∑ j ∈ range nNN, tnc j * ∑ l ∈ range nNN, tnc l * fC4 (nNB + (nNC + nNA + j)) (macnn a) (nNB + (nNC + nNA + l)) (mbcnn b) = ∑ j ∈ range nNN, tnc j * ∑ l ∈ range nNN, tnc l * fC4 (nNB + (nNC + nNA + j)) a (nNB + (nNC + nNA + l)) b -/ exact nuc_m (fun t => ∑ l ∈ range nNN, tnc l * fC4 t _ (nNB+(nNC+nNA+l)) _) (fun t => ∑ l ∈ range nNN, tnc l * fC4 t _ (nNB+(nNC+nNA+l)) _) fun _ _ z => nuc_m (fC4 _ _ · _) (fC4 _ _ · _) fun _ _ y => fC4_m z h y k
lemma Bcnn_eq (a b) : Bcnn a b = Fcnn a b := by
  simp only [Bcnn, Acnn_eq, ite_eq_left_iff]; intro _; unfold Fcnn
  --> a✝ : ¬min b (macnn b) ≤ min a (macnn a)
  --> ⊢ cPi * ∑ j ∈ range nNN, tnc j * ∑ l ∈ range nNN, tnc l * fC4 (nNB + (nNC + nNA + j)) b (nNB + (nNC + nNA + l)) a = cPi * ∑ j ∈ range nNN, tnc j * ∑ l ∈ range nNN, tnc l * fC4 (nNB + (nNC + nNA + j)) a (nNB + (nNC + nNA + l)) b
  congr 1; simp only [mul_sum]; rw [sum_comm]; /-> ⊢ ∑ y ∈ range nNN, ∑ x ∈ range nNN, tnc x * (tnc y * fC4 (nNB + (nNC + nNA + x)) b (nNB + (nNC + nNA + y)) a) = ∑ x ∈ range nNN, ∑ i ∈ range nNN, tnc x * (tnc i * fC4 (nNB + (nNC + nNA + x)) a (nNB + (nNC + nNA + i)) b) -/ exact sc fun _ _ => sc fun _ _ => by rw [fC4_sw]; /-> x✝² : x✝³ < nNN;  x✝ : x✝¹ < nNN  ⊢ tnc x✝¹ * (tnc x✝³ * fC4 (nNB + (nNC + nNA + x✝³)) a (nNB + (nNC + nNA + x✝¹)) b) = tnc x✝³ * (tnc x✝¹ * fC4 (nNB + (nNC + nNA + x✝³)) a (nNB + (nNC + nNA + x✝¹)) b) -/ ring
lemma AeR_eq (a b) : AeR a b = FeR a b := by
  unfold AeR TeR; refine memo_gen fun ⟨h, k⟩ => ?_
  --> x✝ : oaeR a = 1 ∧ obeR b = 1;  h : oaeR a = 1;  k : obeR b = 1  ⊢ FeR (maeR a) (mbeR b) = FeR a b
  replace h := of_ite h; replace k := of_ite k; unfold FeR
  --> h : fm (du a) (du (maeR a)) = 1 ∧ fm (dv a) (dv (maeR a)) = 1
  --> k : fm (du b) (du (mbeR b)) = 1 ∧ fm (dv b) (dv (mbeR b)) = 1
  --> ⊢ fR4 (du (maeR a)) (dv (maeR a)) (du (mbeR b)) (dv (mbeR b)) = fR4 (du a) (dv a) (du b) (dv b)
  exact fR4_m h.1 h.2 k.1 k.2
lemma BeR_eq (a b) : BeR a b = FeR a b := by
  simp only [BeR, AeR_eq, ite_eq_left_iff]; intro _; unfold FeR
  --> a✝ : ¬min b (maeR b) ≤ min a (maeR a)
  --> ⊢ fR4 (du b) (dv b) (du a) (dv a) = fR4 (du a) (dv a) (du b) (dv b)
  exact fR4_sw ..
lemma BeX_eq (a b) : BeX a b = FeX a b := by
  unfold BeX TeX; refine memo_gen fun ⟨h, k⟩ => ?_
  --> x✝ : oaeX a = 1 ∧ obeX b = 1;  h : oaeX a = 1;  k : obeX b = 1  ⊢ FeX (maeX a) (mbeX b) = FeX a b
  replace h := of_ite h; replace k := of_ite k; unfold FeX
  --> h : fm (dl (nN * nN + a)) (dl (nN * nN + maeX a)) = 1 ∧ fm (dr (nN * nN + a)) (dr (nN * nN + maeX a)) = 1
  --> k : fm (b / nN) (mbeX b / nN) = 1 ∧ fm (b % nN) (mbeX b % nN) = 1
  --> ⊢ fR4 (dl (nN * nN + maeX a)) (mbeX b / nN) (dr (nN * nN + maeX a)) (mbeX b % nN) = fR4 (dl (nN * nN + a)) (b / nN) (dr (nN * nN + a)) (b % nN)
  exact fR4_m h.1 k.1 h.2 k.2
lemma BeC_W (a) (i : a < nN) (b) (j : b < nN) (c) (k : c < nN) (d) (l : d < nN) : Wf Wc_adm (vq a ⊗ₜ vq c) (vq b ⊗ₜ vq d) = BeC (dpk a b) (dpk c d) := by
  rw [BeC_eq]; /-> ⊢ ((Wf Wc_adm) (vq a ⊗ₜ[ℝ] vq c)) (vq b ⊗ₜ[ℝ] vq d) = FeC (dpk a b) (dpk c d) -/ exact (pk_W _ a i b j c k d l).trans (Wc4 ..)
lemma BeR_W (a) (i : a < nN) (b) (j : b < nN) (c) (k : c < nN) (d) (l : d < nN) : Wf Wr_adm (vq a ⊗ₜ vq c) (vq b ⊗ₜ vq d) = BeR (dpk a b) (dpk c d) := by
  rw [BeR_eq]; /-> ⊢ ((Wf Wr_adm) (vq a ⊗ₜ[ℝ] vq c)) (vq b ⊗ₜ[ℝ] vq d) = FeR (dpk a b) (dpk c d) -/ exact (pk_W _ a i b j c k d l).trans (Wr4 ..)
lemma Sf_g_n (i j) : Sf (vg i) (vq j) = tS i j := by
  exact tS_eq ..
lemma Sf_n_g (i j) : Sf (vq j) (vg i) = tS i j := by rw [Sf_comm, Sf_g_n]
lemma Sf_b_n (i j) : Sf (vb i) (vq j) = tS i j := by
  exact tS_eq ..
lemma Sf_n_b (i j) : Sf (vq j) (vb i) = tS i j := by rw [Sf_comm, Sf_b_n]
lemma Sf_b_b (i j) : Sf (vb i) (vb j) = tS i j := by
  exact tS_eq ..
lemma Sf_n_n (i j) : Sf (vq i) (vq j) = tS i j := by
  exact tS_eq ..
lemma Kf_n_n (i j) : Kf (vq i) (vq j) = tK i j := by
  exact tK_eq ..
lemma Hf_n_n (i j) : Hf (vq i) (vq j) = tH i j := by
  exact tH_eq ..
lemma Sf_wf_n (i j) : Sf (vwf i) (vq j) = tSf_wf_n i j := by
  rw [vwf, tSf_wf_n]; /-> ⊢ (Sf (∑ x ∈ range nN, dCf i x • vq x)) (vq j) = ∑ x ∈ range nN, dCf i x * tS x j -/ simp only [ite_l, map_add, map_sum, map_smul, map_zero, LinearMap.add_apply, LinearMap.sum_apply, LinearMap.smul_apply, LinearMap.zero_apply, smul_eq_mul, Sf_n_n]
lemma Sf_n_wf (i j) : Sf (vq j) (vwf i) = tSf_wf_n i j := by rw [Sf_comm, Sf_wf_n]
lemma Sf_wf_wf (i j) : Sf (vwf i) (vwf j) = tSf_wf_wf i j := by
  rw [vwf, tSf_wf_wf]; /-> ⊢ (Sf (∑ x ∈ range nN, dCf i x • vq x)) (vwf j) = ∑ x ∈ range nN, dCf i x * tSf_wf_n j x -/ simp only [ite_l, map_add, map_sum, map_smul, map_zero, LinearMap.add_apply, LinearMap.sum_apply, LinearMap.smul_apply, LinearMap.zero_apply, smul_eq_mul, Sf_n_wf]
lemma Sf_wu_n (i j) : Sf (vwu i) (vq j) = tSf_wu_n i j := by
  rw [vwu, tSf_wu_n]; /-> ⊢ (Sf (∑ x ∈ range nN, dCu i x • vq x)) (vq j) = ∑ x ∈ range nN, dCu i x * tS x j -/ simp only [ite_l, map_add, map_sum, map_smul, map_zero, LinearMap.add_apply, LinearMap.sum_apply, LinearMap.smul_apply, LinearMap.zero_apply, smul_eq_mul, Sf_n_n]
lemma Sf_n_wu (i j) : Sf (vq j) (vwu i) = tSf_wu_n i j := by rw [Sf_comm, Sf_wu_n]
lemma Sf_wu_wu (i j) : Sf (vwu i) (vwu j) = tSf_wu_wu i j := by
  rw [vwu, tSf_wu_wu]; /-> ⊢ (Sf (∑ x ∈ range nN, dCu i x • vq x)) (vwu j) = ∑ x ∈ range nN, dCu i x * tSf_wu_n j x -/ simp only [ite_l, map_add, map_sum, map_smul, map_zero, LinearMap.add_apply, LinearMap.sum_apply, LinearMap.smul_apply, LinearMap.zero_apply, smul_eq_mul, Sf_n_wu]
lemma Hf_ou_n (i j) : Hf (vou i) (vq j) = tHf_ou_n i j := by
  rw [vou, tHf_ou_n]; /-> ⊢ (Hf (∑ x ∈ range nN, tCu i x • vq x)) (vq j) = ∑ x ∈ range nN, tCu i x * tH x j -/ simp only [ite_l, map_add, map_sum, map_smul, map_zero, LinearMap.add_apply, LinearMap.sum_apply, LinearMap.smul_apply, LinearMap.zero_apply, smul_eq_mul, Hf_n_n]
lemma Hf_n_ou (i j) : Hf (vq j) (vou i) = tHf_ou_n i j := by rw [Hf_comm, Hf_ou_n]
lemma Hf_ou_ou (i j) : Hf (vou i) (vou j) = tHf_ou_ou i j := by
  rw [vou, tHf_ou_ou]; /-> ⊢ (Hf (∑ x ∈ range nN, tCu i x • vq x)) (vou j) = ∑ x ∈ range nN, tCu i x * tHf_ou_n j x -/ simp only [ite_l, map_add, map_sum, map_smul, map_zero, LinearMap.add_apply, LinearMap.sum_apply, LinearMap.smul_apply, LinearMap.zero_apply, smul_eq_mul, Hf_n_ou]
lemma Cb_pa_pa (i j) : Cb (vpa i) (vpa j) = Bcat i j := by
  rw [Bcat, Cb_comm, Bcaa_eq]; /-> ⊢ (Cb (vpa j)) (vpa i) = Fcaa j i -/ exact Cb4 ..
lemma Cb_pa_g (i j) : Cb (vpa i) (vg j) = Bcag i j := by
  rw [Bcag_eq, Fcag, vpa]; (try rw [LinearMap.map_sum₂]); /-> ⊢ (Cb ((ml (vg (nNB + (nNC + i / nN)))) (vg (i % nN)))) (vg j) = cPi * fC3 (nNB + (nNC + i / nN)) (i % nN) j -/ simp only [vpa, vpn, map_sum, map_smul, LinearMap.smul_apply, smul_eq_mul, Cb4, Cb3, mul_sum, mul_left_comm cPi] <;> (congr! 2; ring)
lemma Cb_g_pa (i j) : Cb (vg j) (vpa i) = Bcag i j := by rw [Cb_comm, Cb_pa_g]
lemma Cb_pn_g (i j) : Cb (vpn i) (vg j) = Bcng i j := by
  rw [Bcng_eq, Fcng, vpn]; (try rw [LinearMap.map_sum₂]); /-> ⊢ ∑ i_1 ∈ range nNN, (Cb (tnc i_1 • (ml (vg (nNB + (nNC + nNA + i_1)))) (vg i))) (vg j) = cPi * ∑ j_1 ∈ range nNN, tnc j_1 * fC3 (nNB + (nNC + nNA + j_1)) i j -/ simp only [vpa, vpn, map_sum, map_smul, LinearMap.smul_apply, smul_eq_mul, Cb4, Cb3, mul_sum, mul_left_comm cPi] <;> (congr! 2; ring)
lemma Cb_g_pn (i j) : Cb (vg j) (vpn i) = Bcng i j := by rw [Cb_comm, Cb_pn_g]
lemma Cb_pn_pa (i j) : Cb (vpn i) (vpa j) = Bcna i j := by
  rw [Bcna_eq, Fcna, vpn]; (try rw [LinearMap.map_sum₂]); /-> ⊢ ∑ i_1 ∈ range nNN, (Cb (tnc i_1 • (ml (vg (nNB + (nNC + nNA + i_1)))) (vg i))) (vpa j) = cPi * ∑ j_1 ∈ range nNN, tnc j_1 * fC4 (nNB + (nNC + nNA + j_1)) i (nNB + (nNC + j / nN)) (j % nN) -/ simp only [vpa, vpn, map_sum, map_smul, LinearMap.smul_apply, smul_eq_mul, Cb4, Cb3, mul_sum, mul_left_comm cPi] <;> (congr! 2; ring)
lemma Cb_pa_pn (i j) : Cb (vpa j) (vpn i) = Bcna i j := by rw [Cb_comm, Cb_pn_pa]
lemma Cb_pn_pn (i j) : Cb (vpn i) (vpn j) = Bcnn i j := by
  rw [Bcnn_eq, Fcnn, vpn]; (try rw [LinearMap.map_sum₂]); /-> ⊢ ∑ i_1 ∈ range nNN, (Cb (tnc i_1 • (ml (vg (nNB + (nNC + nNA + i_1)))) (vg i))) (vpn j) = cPi * ∑ j_1 ∈ range nNN, tnc j_1 * ∑ l ∈ range nNN, tnc l * fC4 (nNB + (nNC + nNA + j_1)) i (nNB + (nNC + nNA + l)) j -/ simp only [vpa, vpn, map_sum, map_smul, LinearMap.smul_apply, smul_eq_mul, Cb4, Cb3, mul_sum, mul_left_comm cPi] <;> (congr! 2; /-> a✝¹ : x✝¹ ∈ range nNN;  a✝ : x✝ ∈ range nNN  ⊢ tnc x✝ * (tnc x✝¹ * (cPi * fC4 (nNB + (nNC + nNA + x✝¹)) i (nNB + (nNC + nNA + x✝)) j)) = tnc x✝¹ * (tnc x✝ * (cPi * fC4 (nNB + (nNC + nNA + x✝¹)) i (nNB + (nNC + nNA + x✝)) j)) -/ ring)
lemma Cb_g_g (i j) : Cb (vg i) (vg j) = fC2 i j := by
  exact Cb2 ..
lemma Cb_pa_b (i j) : Cb (vpa i) (vb j) = Bcag i j := by
  exact Cb_pa_g ..
lemma Cb_b_pa (i j) : Cb (vb j) (vpa i) = Bcag i j := by rw [Cb_comm, Cb_pa_b]
lemma Cb_pn_b (i j) : Cb (vpn i) (vb j) = Bcng i j := by
  exact Cb_pn_g ..
lemma Cb_b_pn (i j) : Cb (vb j) (vpn i) = Bcng i j := by rw [Cb_comm, Cb_pn_b]
lemma Cb_g_b (i j) : Cb (vg i) (vb j) = fC2 i j := by
  exact Cb_g_g ..
lemma Cb_b_g (i j) : Cb (vb j) (vg i) = fC2 i j := by rw [Cb_comm, Cb_g_b]
lemma Cb_b_b (i j) : Cb (vb i) (vb j) = fC2 i j := by
  exact Cb_g_g ..
lemma Cb_pa_n (i j) : Cb (vpa i) (vq j) = Bcag i j := by
  exact Cb_pa_g ..
lemma Cb_n_pa (i j) : Cb (vq j) (vpa i) = Bcag i j := by rw [Cb_comm, Cb_pa_n]
lemma Cb_pn_n (i j) : Cb (vpn i) (vq j) = Bcng i j := by
  exact Cb_pn_g ..
lemma Cb_n_pn (i j) : Cb (vq j) (vpn i) = Bcng i j := by rw [Cb_comm, Cb_pn_n]
lemma Cb_g_n (i j) : Cb (vg i) (vq j) = fC2 i j := by
  exact Cb_g_g ..
lemma Cb_n_g (i j) : Cb (vq j) (vg i) = fC2 i j := by rw [Cb_comm, Cb_g_n]
lemma Cb_b_n (i j) : Cb (vb i) (vq j) = fC2 i j := by
  exact Cb_g_g ..
lemma Cb_n_b (i j) : Cb (vq j) (vb i) = fC2 i j := by rw [Cb_comm, Cb_b_n]
lemma Cb_n_n (i j) : Cb (vq i) (vq j) = fC2 i j := by
  exact Cb_g_g ..
lemma Sf_pa_n (i j) : Sf (vpa i) (vq j) = tSa i j := by
  exact S3 ..
lemma Sf_n_pa (i j) : Sf (vq j) (vpa i) = tSa i j := by rw [Sf_comm, Sf_pa_n]
lemma Sf_pn_n (i j) : Sf (vpn i) (vq j) = tSn i j := by
  rw [vpn, tSn]; lin; /-> ⊢ ∑ x ∈ range nNN, tnc x * (Sf ((ml (vg (nNB + (nNC + nNA + x)))) (vg i))) (vq j) = ∑ j_1 ∈ range nNN, tnc j_1 * fS3 (nNB + (nNC + nNA + j_1)) i j -/ simp only [vq, S3]
lemma Sf_n_pn (i j) : Sf (vq j) (vpn i) = tSn i j := by rw [Sf_comm, Sf_pn_n]
lemma Sf_of_n (i j) : Sf (vof i) (vq j) = tSf_of_n i j := by
  rw [vof, tSf_of_n]; /-> ⊢ (Sf (∑ x ∈ range nN, tCf i x • vq x)) (vq j) = ∑ x ∈ range nN, tCf i x * tS x j -/ simp only [ite_l, map_add, map_sum, map_smul, map_zero, LinearMap.add_apply, LinearMap.sum_apply, LinearMap.smul_apply, LinearMap.zero_apply, smul_eq_mul, Sf_n_n]
lemma Sf_n_of (i j) : Sf (vq j) (vof i) = tSf_of_n i j := by rw [Sf_comm, Sf_of_n]
lemma Sf_of_of (i j) : Sf (vof i) (vof j) = tSf_of_of i j := by
  rw [vof, tSf_of_of]; /-> ⊢ (Sf (∑ x ∈ range nN, tCf i x • vq x)) (vof j) = ∑ x ∈ range nN, tCf i x * tSf_of_n j x -/ simp only [ite_l, map_add, map_sum, map_smul, map_zero, LinearMap.add_apply, LinearMap.sum_apply, LinearMap.smul_apply, LinearMap.zero_apply, smul_eq_mul, Sf_n_of]
lemma Sf_of_b (i j) : Sf (vof i) (vb j) = tSf_of_b i j := by
  rw [vof, tSf_of_b]; /-> ⊢ (Sf (∑ x ∈ range nN, tCf i x • vq x)) (vb j) = ∑ x ∈ range nN, tCf i x * tS j x -/ simp only [ite_l, map_add, map_sum, map_smul, map_zero, LinearMap.add_apply, LinearMap.sum_apply, LinearMap.smul_apply, LinearMap.zero_apply, smul_eq_mul, Sf_n_b]
lemma Sf_b_of (i j) : Sf (vb j) (vof i) = tSf_of_b i j := by rw [Sf_comm, Sf_of_b]
lemma Sf_h_of (i j) : Sf (vh i) (vof j) = tSf_h_of i j := by
  rw [vh, tSf_h_of]; /-> ⊢ (Sf (if i < nN then vof i else vb i + ∑ x ∈ range nN, tPr i x • vof x)) (vof j) = if i < nN then tSf_of_of i j else tSf_of_b j i + ∑ x ∈ range nN, tPr i x * tSf_of_of x j -/ simp only [ite_l, map_add, map_sum, map_smul, map_zero, LinearMap.add_apply, LinearMap.sum_apply, LinearMap.smul_apply, LinearMap.zero_apply, smul_eq_mul, Sf_b_of, Sf_of_of]
lemma Sf_of_h (i j) : Sf (vof j) (vh i) = tSf_h_of i j := by rw [Sf_comm, Sf_h_of]
lemma Cb_d_n (i j) : Cb (vd i) (vq j) = tCb_d_n i j := by
  rw [vd, tCb_d_n]; /-> ⊢ (Cb ((dkap - cK0) • vq i + ∑ x ∈ range nNA, tcj x • vpa (x * nN + i) + -1 • vpn i + ∑ x ∈ range nNC, tuc i x • vg (nNB + x))) (vq j) = (dkap - cK0) * fC2 i j + ∑ x ∈ range nNA, tcj x * Bcag (x * nN + i) j + -1 * Bcng i j + ∑ x ∈ range nNC, tuc i x * fC2 (nNB + x) j -/ simp only [ite_l, map_add, map_sum, map_smul, map_zero, LinearMap.add_apply, LinearMap.sum_apply, LinearMap.smul_apply, LinearMap.zero_apply, smul_eq_mul, Cb_g_n, Cb_n_n, Cb_pa_n, Cb_pn_n]
lemma Cb_n_d (i j) : Cb (vq j) (vd i) = tCb_d_n i j := by rw [Cb_comm, Cb_d_n]
lemma Cb_of_d (i j) : Cb (vof i) (vd j) = tCb_of_d i j := by
  rw [vof, tCb_of_d]; /-> ⊢ (Cb (∑ x ∈ range nN, tCf i x • vq x)) (vd j) = ∑ x ∈ range nN, tCf i x * tCb_d_n j x -/ simp only [ite_l, map_add, map_sum, map_smul, map_zero, LinearMap.add_apply, LinearMap.sum_apply, LinearMap.smul_apply, LinearMap.zero_apply, smul_eq_mul, Cb_n_d]
lemma Cb_d_of (i j) : Cb (vd j) (vof i) = tCb_of_d i j := by rw [Cb_comm, Cb_of_d]
lemma Cb_d_b (i j) : Cb (vd i) (vb j) = tCb_d_b i j := by
  rw [vd, tCb_d_b]; /-> ⊢ (Cb ((dkap - cK0) • vq i + ∑ x ∈ range nNA, tcj x • vpa (x * nN + i) + -1 • vpn i + ∑ x ∈ range nNC, tuc i x • vg (nNB + x))) (vb j) = (dkap - cK0) * fC2 j i + ∑ x ∈ range nNA, tcj x * Bcag (x * nN + i) j + -1 * Bcng i j + ∑ x ∈ range nNC, tuc i x * fC2 (nNB + x) j -/ simp only [ite_l, map_add, map_sum, map_smul, map_zero, LinearMap.add_apply, LinearMap.sum_apply, LinearMap.smul_apply, LinearMap.zero_apply, smul_eq_mul, Cb_g_b, Cb_n_b, Cb_pa_b, Cb_pn_b]
lemma Cb_b_d (i j) : Cb (vb j) (vd i) = tCb_d_b i j := by rw [Cb_comm, Cb_d_b]
lemma Cb_f_d (i j) : Cb (vf i) (vd j) = tCb_f_d i j := by
  rw [vf, tCb_f_d]; /-> ⊢ (Cb (if i < nN then vof i else vb i + ∑ x ∈ range nN, tPn i x • vof x)) (vd j) = if i < nN then tCb_of_d i j else tCb_d_b j i + ∑ x ∈ range nN, tPn i x * tCb_of_d x j -/ simp only [ite_l, map_add, map_sum, map_smul, map_zero, LinearMap.add_apply, LinearMap.sum_apply, LinearMap.smul_apply, LinearMap.zero_apply, smul_eq_mul, Cb_b_d, Cb_of_d]
lemma Cb_d_f (i j) : Cb (vd j) (vf i) = tCb_f_d i j := by rw [Cb_comm, Cb_f_d]
lemma Cb_Fc_n (i j) : Cb (vFc i) (vq j) = tCb_Fc_n i j := by
  rw [vFc, tCb_Fc_n]; /-> ⊢ (Cb (∑ x ∈ range (nNA * nN), tFA i x • vpa x)) (vq j) = ∑ x ∈ range (nNA * nN), tFA i x * Bcag x j -/ simp only [ite_l, map_add, map_sum, map_smul, map_zero, LinearMap.add_apply, LinearMap.sum_apply, LinearMap.smul_apply, LinearMap.zero_apply, smul_eq_mul, Cb_pa_n]
lemma Cb_n_Fc (i j) : Cb (vq j) (vFc i) = tCb_Fc_n i j := by rw [Cb_comm, Cb_Fc_n]
lemma Cb_of_Fc (i j) : Cb (vof i) (vFc j) = tCb_of_Fc i j := by
  rw [vof, tCb_of_Fc]; /-> ⊢ (Cb (∑ x ∈ range nN, tCf i x • vq x)) (vFc j) = ∑ x ∈ range nN, tCf i x * tCb_Fc_n j x -/ simp only [ite_l, map_add, map_sum, map_smul, map_zero, LinearMap.add_apply, LinearMap.sum_apply, LinearMap.smul_apply, LinearMap.zero_apply, smul_eq_mul, Cb_n_Fc]
lemma Cb_Fc_of (i j) : Cb (vFc j) (vof i) = tCb_of_Fc i j := by rw [Cb_comm, Cb_of_Fc]
lemma Cb_Fc_b (i j) : Cb (vFc i) (vb j) = tCb_Fc_b i j := …  -- left out, as it's much like another proof
lemma Cb_b_Fc (i j) : Cb (vb j) (vFc i) = tCb_Fc_b i j := by rw [Cb_comm, Cb_Fc_b]
lemma Cb_f_Fc (i j) : Cb (vf i) (vFc j) = tCb_f_Fc i j := by
  rw [vf, tCb_f_Fc]; /-> ⊢ (Cb (if i < nN then vof i else vb i + ∑ x ∈ range nN, tPn i x • vof x)) (vFc j) = if i < nN then tCb_of_Fc i j else tCb_Fc_b j i + ∑ x ∈ range nN, tPn i x * tCb_of_Fc x j -/ simp only [ite_l, map_add, map_sum, map_smul, map_zero, LinearMap.add_apply, LinearMap.sum_apply, LinearMap.smul_apply, LinearMap.zero_apply, smul_eq_mul, Cb_b_Fc, Cb_of_Fc]
lemma Cb_Fc_f (i j) : Cb (vFc j) (vf i) = tCb_f_Fc i j := by rw [Cb_comm, Cb_f_Fc]
lemma Cb_of_n (i j) : Cb (vof i) (vq j) = tCb_of_n i j := …  -- left out, as it's much like another proof
lemma Cb_n_of (i j) : Cb (vq j) (vof i) = tCb_of_n i j := by rw [Cb_comm, Cb_of_n]
lemma Cb_of_of (i j) : Cb (vof i) (vof j) = tCb_of_of i j := by
  rw [vof, tCb_of_of]; /-> ⊢ (Cb (∑ x ∈ range nN, tCf i x • vq x)) (vof j) = ∑ x ∈ range nN, tCf i x * tCb_of_n j x -/ simp only [ite_l, map_add, map_sum, map_smul, map_zero, LinearMap.add_apply, LinearMap.sum_apply, LinearMap.smul_apply, LinearMap.zero_apply, smul_eq_mul, Cb_n_of]
lemma Cb_of_b (i j) : Cb (vof i) (vb j) = tCb_of_b i j := …  -- left out, as it's much like another proof
lemma Cb_b_of (i j) : Cb (vb j) (vof i) = tCb_of_b i j := by rw [Cb_comm, Cb_of_b]
lemma Cb_f_of (i j) : Cb (vf i) (vof j) = tCb_f_of i j := by
  rw [vf, tCb_f_of]; /-> ⊢ (Cb (if i < nN then vof i else vb i + ∑ x ∈ range nN, tPn i x • vof x)) (vof j) = if i < nN then tCb_of_of i j else tCb_of_b j i + ∑ x ∈ range nN, tPn i x * tCb_of_of x j -/ simp only [ite_l, map_add, map_sum, map_smul, map_zero, LinearMap.add_apply, LinearMap.sum_apply, LinearMap.smul_apply, LinearMap.zero_apply, smul_eq_mul, Cb_b_of, Cb_of_of]
lemma Cb_of_f (i j) : Cb (vof j) (vf i) = tCb_f_of i j := by rw [Cb_comm, Cb_f_of]
lemma Cb_f_b (i j) : Cb (vf i) (vb j) = tCb_f_b i j := by
  rw [vf, tCb_f_b]; /-> ⊢ (Cb (if i < nN then vof i else vb i + ∑ x ∈ range nN, tPn i x • vof x)) (vb j) = if i < nN then tCb_of_b i j else fC2 i j + ∑ x ∈ range nN, tPn i x * tCb_of_b x j -/ simp only [ite_l, map_add, map_sum, map_smul, map_zero, LinearMap.add_apply, LinearMap.sum_apply, LinearMap.smul_apply, LinearMap.zero_apply, smul_eq_mul, Cb_b_b, Cb_of_b]
lemma Cb_b_f (i j) : Cb (vb j) (vf i) = tCb_f_b i j := by rw [Cb_comm, Cb_f_b]
lemma Cb_f_f (i j) : Cb (vf i) (vf j) = tCb_f_f i j := by
  rw [vf, tCb_f_f]; /-> ⊢ (Cb (if i < nN then vof i else vb i + ∑ x ∈ range nN, tPn i x • vof x)) (vf j) = if i < nN then tCb_f_of j i else tCb_f_b j i + ∑ x ∈ range nN, tPn i x * tCb_f_of j x -/ simp only [ite_l, map_add, map_sum, map_smul, map_zero, LinearMap.add_apply, LinearMap.sum_apply, LinearMap.smul_apply, LinearMap.zero_apply, smul_eq_mul, Cb_b_f, Cb_of_f]
lemma Cb_v_f (i j) : Cb (vv i) (vf j) = tCb_v_f i j := …  -- left out, as it's much like another proof
lemma Cb_f_v (i j) : Cb (vf j) (vv i) = tCb_v_f i j := by rw [Cb_comm, Cb_v_f]
lemma Cb_F_f (i j) : Cb (vF i) (vf j) = tCb_F_f i j := by
  rw [vF, tCb_F_f]; /-> ⊢ (Cb ((-1 / 2) • vFc i + vv i + ∑ x ∈ range nM, (-dy x i / 2) • vof x)) (vf j) = -1 / 2 * tCb_f_Fc j i + tCb_v_f i j + ∑ x ∈ range nM, -dy x i / 2 * tCb_f_of j x -/ simp only [ite_l, map_add, map_sum, map_smul, map_zero, LinearMap.add_apply, LinearMap.sum_apply, LinearMap.smul_apply, LinearMap.zero_apply, smul_eq_mul, Cb_Fc_f, Cb_of_f, Cb_v_f]
lemma Cb_f_F (i j) : Cb (vf j) (vF i) = tCb_F_f i j := by rw [Cb_comm, Cb_F_f]
lemma Cb_y_f (i j) : Cb (vy i) (vf j) = tCb_y_f i j := by
  rw [vy, tCb_y_f]; /-> ⊢ (Cb (if i < nN then -1 • vd i else -1 • vF (i - nN) + (-1 / 2) • vof (i - nN))) (vf j) = if i < nN then -1 * tCb_f_d j i else -1 * tCb_F_f (i - nN) j + -1 / 2 * tCb_f_of j (i - nN) -/ simp only [ite_l, map_add, map_sum, map_smul, map_zero, LinearMap.add_apply, LinearMap.sum_apply, LinearMap.smul_apply, LinearMap.zero_apply, smul_eq_mul, Cb_F_f, Cb_d_f, Cb_of_f]
lemma Cb_f_y (i j) : Cb (vf j) (vy i) = tCb_y_f i j := by rw [Cb_comm, Cb_y_f]
lemma Cb_d_g (i j) : Cb (vd i) (vg j) = tCb_d_g i j := by
  rw [vd, tCb_d_g]; /-> ⊢ (Cb ((dkap - cK0) • vq i + ∑ x ∈ range nNA, tcj x • vpa (x * nN + i) + -1 • vpn i + ∑ x ∈ range nNC, tuc i x • vg (nNB + x))) (vg j) = (dkap - cK0) * fC2 j i + ∑ x ∈ range nNA, tcj x * Bcag (x * nN + i) j + -1 * Bcng i j + ∑ x ∈ range nNC, tuc i x * fC2 (nNB + x) j -/ simp only [ite_l, map_add, map_sum, map_smul, map_zero, LinearMap.add_apply, LinearMap.sum_apply, LinearMap.smul_apply, LinearMap.zero_apply, smul_eq_mul, Cb_g_g, Cb_n_g, Cb_pa_g, Cb_pn_g]
lemma Cb_g_d (i j) : Cb (vg j) (vd i) = tCb_d_g i j := by rw [Cb_comm, Cb_d_g]
lemma Cb_Fc_g (i j) : Cb (vFc i) (vg j) = tCb_Fc_g i j := …  -- left out, as it's much like another proof
lemma Cb_g_Fc (i j) : Cb (vg j) (vFc i) = tCb_Fc_g i j := by rw [Cb_comm, Cb_Fc_g]
lemma Cb_of_g (i j) : Cb (vof i) (vg j) = tCb_of_g i j := …  -- left out, as it's much like another proof
lemma Cb_g_of (i j) : Cb (vg j) (vof i) = tCb_of_g i j := by rw [Cb_comm, Cb_of_g]
lemma Cb_f_g (i j) : Cb (vf i) (vg j) = tCb_f_g i j := by
  rw [vf, tCb_f_g]; /-> ⊢ (Cb (if i < nN then vof i else vb i + ∑ x ∈ range nN, tPn i x • vof x)) (vg j) = if i < nN then tCb_of_g i j else fC2 j i + ∑ x ∈ range nN, tPn i x * tCb_of_g x j -/ simp only [ite_l, map_add, map_sum, map_smul, map_zero, LinearMap.add_apply, LinearMap.sum_apply, LinearMap.smul_apply, LinearMap.zero_apply, smul_eq_mul, Cb_b_g, Cb_of_g]
lemma Cb_g_f (i j) : Cb (vg j) (vf i) = tCb_f_g i j := by rw [Cb_comm, Cb_f_g]
lemma Cb_v_g (i j) : Cb (vv i) (vg j) = tCb_v_g i j := …  -- left out, as it's much like another proof
lemma Cb_g_v (i j) : Cb (vg j) (vv i) = tCb_v_g i j := by rw [Cb_comm, Cb_v_g]
lemma Cb_F_g (i j) : Cb (vF i) (vg j) = tCb_F_g i j := by
  rw [vF, tCb_F_g]; /-> ⊢ (Cb ((-1 / 2) • vFc i + vv i + ∑ x ∈ range nM, (-dy x i / 2) • vof x)) (vg j) = -1 / 2 * tCb_Fc_g i j + tCb_v_g i j + ∑ x ∈ range nM, -dy x i / 2 * tCb_of_g x j -/ simp only [ite_l, map_add, map_sum, map_smul, map_zero, LinearMap.add_apply, LinearMap.sum_apply, LinearMap.smul_apply, LinearMap.zero_apply, smul_eq_mul, Cb_Fc_g, Cb_of_g, Cb_v_g]
lemma Cb_g_F (i j) : Cb (vg j) (vF i) = tCb_F_g i j := by rw [Cb_comm, Cb_F_g]
lemma Cb_y_g (i j) : Cb (vy i) (vg j) = tCb_y_g i j := by
  rw [vy, tCb_y_g]; /-> ⊢ (Cb (if i < nN then -1 • vd i else -1 • vF (i - nN) + (-1 / 2) • vof (i - nN))) (vg j) = if i < nN then -1 * tCb_d_g i j else -1 * tCb_F_g (i - nN) j + -1 / 2 * tCb_of_g (i - nN) j -/ simp only [ite_l, map_add, map_sum, map_smul, map_zero, LinearMap.add_apply, LinearMap.sum_apply, LinearMap.smul_apply, LinearMap.zero_apply, smul_eq_mul, Cb_F_g, Cb_d_g, Cb_of_g]
lemma Cb_g_y (i j) : Cb (vg j) (vy i) = tCb_y_g i j := by rw [Cb_comm, Cb_y_g]
lemma Cb_Fc_pa (i j) : Cb (vFc i) (vpa j) = tCb_Fc_pa i j := …  -- left out, as it's much like another proof
lemma Cb_pa_Fc (i j) : Cb (vpa j) (vFc i) = tCb_Fc_pa i j := by rw [Cb_comm, Cb_Fc_pa]
lemma Cb_Fc_pn (i j) : Cb (vFc i) (vpn j) = tCb_Fc_pn i j := …  -- left out, as it's much like another proof
lemma Cb_pn_Fc (i j) : Cb (vpn j) (vFc i) = tCb_Fc_pn i j := by rw [Cb_comm, Cb_Fc_pn]
lemma Cb_d_Fc (i j) : Cb (vd i) (vFc j) = tCb_d_Fc i j := by
  rw [vd, tCb_d_Fc]; /-> ⊢ (Cb ((dkap - cK0) • vq i + ∑ x ∈ range nNA, tcj x • vpa (x * nN + i) + -1 • vpn i + ∑ x ∈ range nNC, tuc i x • vg (nNB + x))) (vFc j) = (dkap - cK0) * tCb_Fc_n j i + ∑ x ∈ range nNA, tcj x * tCb_Fc_pa j (x * nN + i) + -1 * tCb_Fc_pn j i + ∑ x ∈ range nNC, tuc i x * tCb_Fc_g j (nNB + x) -/ simp only [ite_l, map_add, map_sum, map_smul, map_zero, LinearMap.add_apply, LinearMap.sum_apply, LinearMap.smul_apply, LinearMap.zero_apply, smul_eq_mul, Cb_g_Fc, Cb_n_Fc, Cb_pa_Fc, Cb_pn_Fc]
lemma Cb_Fc_d (i j) : Cb (vFc j) (vd i) = tCb_d_Fc i j := by rw [Cb_comm, Cb_d_Fc]
lemma Cb_v_d (i j) : Cb (vv i) (vd j) = tCb_v_d i j := …  -- left out, as it's much like another proof
lemma Cb_d_v (i j) : Cb (vd j) (vv i) = tCb_v_d i j := by rw [Cb_comm, Cb_v_d]
lemma Cb_F_d (i j) : Cb (vF i) (vd j) = tCb_F_d i j := by
  rw [vF, tCb_F_d]; /-> ⊢ (Cb ((-1 / 2) • vFc i + vv i + ∑ x ∈ range nM, (-dy x i / 2) • vof x)) (vd j) = -1 / 2 * tCb_d_Fc j i + tCb_v_d i j + ∑ x ∈ range nM, -dy x i / 2 * tCb_of_d x j -/ simp only [ite_l, map_add, map_sum, map_smul, map_zero, LinearMap.add_apply, LinearMap.sum_apply, LinearMap.smul_apply, LinearMap.zero_apply, smul_eq_mul, Cb_Fc_d, Cb_of_d, Cb_v_d]
lemma Cb_d_F (i j) : Cb (vd j) (vF i) = tCb_F_d i j := by rw [Cb_comm, Cb_F_d]
lemma Cb_Fc_Fc (i j) : Cb (vFc i) (vFc j) = tCb_Fc_Fc i j := by
  rw [vFc, tCb_Fc_Fc]; /-> ⊢ (Cb (∑ x ∈ range (nNA * nN), tFA i x • vpa x)) (vFc j) = ∑ x ∈ range (nNA * nN), tFA i x * tCb_Fc_pa j x -/ simp only [ite_l, map_add, map_sum, map_smul, map_zero, LinearMap.add_apply, LinearMap.sum_apply, LinearMap.smul_apply, LinearMap.zero_apply, smul_eq_mul, Cb_pa_Fc]
lemma Cb_v_Fc (i j) : Cb (vv i) (vFc j) = tCb_v_Fc i j := …  -- left out, as it's much like another proof
lemma Cb_Fc_v (i j) : Cb (vFc j) (vv i) = tCb_v_Fc i j := by rw [Cb_comm, Cb_v_Fc]
lemma Cb_F_Fc (i j) : Cb (vF i) (vFc j) = tCb_F_Fc i j := by
  rw [vF, tCb_F_Fc]; /-> ⊢ (Cb ((-1 / 2) • vFc i + vv i + ∑ x ∈ range nM, (-dy x i / 2) • vof x)) (vFc j) = -1 / 2 * tCb_Fc_Fc i j + tCb_v_Fc i j + ∑ x ∈ range nM, -dy x i / 2 * tCb_of_Fc x j -/ simp only [ite_l, map_add, map_sum, map_smul, map_zero, LinearMap.add_apply, LinearMap.sum_apply, LinearMap.smul_apply, LinearMap.zero_apply, smul_eq_mul, Cb_Fc_Fc, Cb_of_Fc, Cb_v_Fc]
lemma Cb_Fc_F (i j) : Cb (vFc j) (vF i) = tCb_F_Fc i j := by rw [Cb_comm, Cb_F_Fc]
lemma Cb_v_v (i j) : Cb (vv i) (vv j) = tCb_v_v i j := by
  rw [vv, tCb_v_v]; /-> ⊢ (Cb (if i < 5 then ∑ x ∈ range (nN * nN + nNT), tvm i x • vf (dl x) else 0)) (vv j) = if i < 5 then ∑ x ∈ range (nN * nN + nNT), tvm i x * tCb_v_f j (dl x) else 0 -/ simp only [ite_l, map_add, map_sum, map_smul, map_zero, LinearMap.add_apply, LinearMap.sum_apply, LinearMap.smul_apply, LinearMap.zero_apply, smul_eq_mul, Cb_f_v]
lemma Cb_v_of (i j) : Cb (vv i) (vof j) = tCb_v_of i j := …  -- left out, as it's much like another proof
lemma Cb_of_v (i j) : Cb (vof j) (vv i) = tCb_v_of i j := by rw [Cb_comm, Cb_v_of]
lemma Cb_F_v (i j) : Cb (vF i) (vv j) = tCb_F_v i j := by
  rw [vF, tCb_F_v]; /-> ⊢ (Cb ((-1 / 2) • vFc i + vv i + ∑ x ∈ range nM, (-dy x i / 2) • vof x)) (vv j) = -1 / 2 * tCb_v_Fc j i + tCb_v_v i j + ∑ x ∈ range nM, -dy x i / 2 * tCb_v_of j x -/ simp only [ite_l, map_add, map_sum, map_smul, map_zero, LinearMap.add_apply, LinearMap.sum_apply, LinearMap.smul_apply, LinearMap.zero_apply, smul_eq_mul, Cb_Fc_v, Cb_of_v, Cb_v_v]
lemma Cb_v_F (i j) : Cb (vv j) (vF i) = tCb_F_v i j := by rw [Cb_comm, Cb_F_v]
lemma Cb_F_of (i j) : Cb (vF i) (vof j) = tCb_F_of i j := by
  rw [vF, tCb_F_of]; /-> ⊢ (Cb ((-1 / 2) • vFc i + vv i + ∑ x ∈ range nM, (-dy x i / 2) • vof x)) (vof j) = -1 / 2 * tCb_of_Fc j i + tCb_v_of i j + ∑ x ∈ range nM, -dy x i / 2 * tCb_of_of x j -/ simp only [ite_l, map_add, map_sum, map_smul, map_zero, LinearMap.add_apply, LinearMap.sum_apply, LinearMap.smul_apply, LinearMap.zero_apply, smul_eq_mul, Cb_Fc_of, Cb_of_of, Cb_v_of]
lemma Cb_of_F (i j) : Cb (vof j) (vF i) = tCb_F_of i j := by rw [Cb_comm, Cb_F_of]
lemma Cb_F_F (i j) : Cb (vF i) (vF j) = tCb_F_F i j := by
  rw [vF, tCb_F_F]; /-> ⊢ (Cb ((-1 / 2) • vFc i + vv i + ∑ x ∈ range nM, (-dy x i / 2) • vof x)) (vF j) = -1 / 2 * tCb_F_Fc j i + tCb_F_v j i + ∑ x ∈ range nM, -dy x i / 2 * tCb_F_of j x -/ simp only [ite_l, map_add, map_sum, map_smul, map_zero, LinearMap.add_apply, LinearMap.sum_apply, LinearMap.smul_apply, LinearMap.zero_apply, smul_eq_mul, Cb_Fc_F, Cb_of_F, Cb_v_F]
lemma Cb_y_F (i j) : Cb (vy i) (vF j) = tCb_y_F i j := …  -- left out, as it's much like another proof
lemma Cb_F_y (i j) : Cb (vF j) (vy i) = tCb_y_F i j := by rw [Cb_comm, Cb_y_F]
lemma Cb_y_of (i j) : Cb (vy i) (vof j) = tCb_y_of i j := …  -- left out, as it's much like another proof
lemma Cb_of_y (i j) : Cb (vof j) (vy i) = tCb_y_of i j := by rw [Cb_comm, Cb_y_of]
lemma Cb_z_y (i j) : Cb (vz i) (vy j) = tCb_z_y i j := by
  rw [vz, tCb_z_y]; /-> ⊢ (Cb (if i < nNB then vf i else if i < nNB + nNC then vg i else vF (i - (nNB + nNC)) + (-1 / 2) • vof (i - (nNB + nNC)))) (vy j) = if i < nNB then tCb_y_f j i else if i < nNB + nNC then tCb_y_g j i else tCb_y_F j (i - (nNB + nNC)) + -1 / 2 * tCb_y_of j (i - (nNB + nNC)) -/ simp only [ite_l, map_add, map_sum, map_smul, map_zero, LinearMap.add_apply, LinearMap.sum_apply, LinearMap.smul_apply, LinearMap.zero_apply, smul_eq_mul, Cb_F_y, Cb_f_y, Cb_g_y, Cb_of_y]
lemma Cb_y_z (i j) : Cb (vy j) (vz i) = tCb_z_y i j := by rw [Cb_comm, Cb_z_y]
lemma Sf_f_n (i j) : Sf (vf i) (vq j) = tSf_f_n i j := by
  rw [vf, tSf_f_n]; /-> ⊢ (Sf (if i < nN then vof i else vb i + ∑ x ∈ range nN, tPn i x • vof x)) (vq j) = if i < nN then tSf_of_n i j else tS i j + ∑ x ∈ range nN, tPn i x * tSf_of_n x j -/ simp only [ite_l, map_add, map_sum, map_smul, map_zero, LinearMap.add_apply, LinearMap.sum_apply, LinearMap.smul_apply, LinearMap.zero_apply, smul_eq_mul, Sf_b_n, Sf_of_n]
lemma Sf_n_f (i j) : Sf (vq j) (vf i) = tSf_f_n i j := by rw [Sf_comm, Sf_f_n]
lemma Sf_u_f (i j) : Sf (vu i) (vf j) = tSf_u_f i j := …  -- left out, as it's much like another proof
lemma Sf_f_u (i j) : Sf (vf j) (vu i) = tSf_u_f i j := by rw [Sf_comm, Sf_u_f]
lemma Sf_u_g (i j) : Sf (vu i) (vg j) = tSf_u_g i j := …  -- left out, as it's much like another proof
lemma Sf_g_u (i j) : Sf (vg j) (vu i) = tSf_u_g i j := by rw [Sf_comm, Sf_u_g]
lemma Sf_Fc_n (i j) : Sf (vFc i) (vq j) = tSf_Fc_n i j := …  -- left out, as it's much like another proof
lemma Sf_n_Fc (i j) : Sf (vq j) (vFc i) = tSf_Fc_n i j := by rw [Sf_comm, Sf_Fc_n]
lemma Sf_v_n (i j) : Sf (vv i) (vq j) = tSf_v_n i j := …  -- left out, as it's much like another proof
lemma Sf_n_v (i j) : Sf (vq j) (vv i) = tSf_v_n i j := by rw [Sf_comm, Sf_v_n]
lemma Sf_F_n (i j) : Sf (vF i) (vq j) = tSf_F_n i j := …  -- left out, as it's much like another proof
lemma Sf_n_F (i j) : Sf (vq j) (vF i) = tSf_F_n i j := by rw [Sf_comm, Sf_F_n]
lemma Sf_u_F (i j) : Sf (vu i) (vF j) = tSf_u_F i j := …  -- left out, as it's much like another proof
lemma Sf_F_u (i j) : Sf (vF j) (vu i) = tSf_u_F i j := by rw [Sf_comm, Sf_u_F]
lemma Sf_u_of (i j) : Sf (vu i) (vof j) = tSf_u_of i j := …  -- left out, as it's much like another proof
lemma Sf_of_u (i j) : Sf (vof j) (vu i) = tSf_u_of i j := by rw [Sf_comm, Sf_u_of]
lemma Sf_z_u (i j) : Sf (vz i) (vu j) = tSf_z_u i j := by
  rw [vz, tSf_z_u]; /-> ⊢ (Sf (if i < nNB then vf i else if i < nNB + nNC then vg i else vF (i - (nNB + nNC)) + (-1 / 2) • vof (i - (nNB + nNC)))) (vu j) = if i < nNB then tSf_u_f j i else if i < nNB + nNC then tSf_u_g j i else tSf_u_F j (i - (nNB + nNC)) + -1 / 2 * tSf_u_of j (i - (nNB + nNC)) -/ simp only [ite_l, map_add, map_sum, map_smul, map_zero, LinearMap.add_apply, LinearMap.sum_apply, LinearMap.smul_apply, LinearMap.zero_apply, smul_eq_mul, Sf_F_u, Sf_f_u, Sf_g_u, Sf_of_u]
lemma Sf_u_z (i j) : Sf (vu j) (vz i) = tSf_z_u i j := by rw [Sf_comm, Sf_z_u]
lemma Cb_d_pa (i j) : Cb (vd i) (vpa j) = tCb_d_pa i j := by
  rw [vd, tCb_d_pa]; /-> ⊢ (Cb ((dkap - cK0) • vq i + ∑ x ∈ range nNA, tcj x • vpa (x * nN + i) + -1 • vpn i + ∑ x ∈ range nNC, tuc i x • vg (nNB + x))) (vpa j) = (dkap - cK0) * Bcag j i + ∑ x ∈ range nNA, tcj x * Bcat (x * nN + i) j + -1 * Bcna i j + ∑ x ∈ range nNC, tuc i x * Bcag j (nNB + x) -/ simp only [ite_l, map_add, map_sum, map_smul, map_zero, LinearMap.add_apply, LinearMap.sum_apply, LinearMap.smul_apply, LinearMap.zero_apply, smul_eq_mul, Cb_g_pa, Cb_n_pa, Cb_pa_pa, Cb_pn_pa]
lemma Cb_pa_d (i j) : Cb (vpa j) (vd i) = tCb_d_pa i j := by rw [Cb_comm, Cb_d_pa]
lemma Cb_d_pn (i j) : Cb (vd i) (vpn j) = tCb_d_pn i j := by
  rw [vd, tCb_d_pn]; /-> ⊢ (Cb ((dkap - cK0) • vq i + ∑ x ∈ range nNA, tcj x • vpa (x * nN + i) + -1 • vpn i + ∑ x ∈ range nNC, tuc i x • vg (nNB + x))) (vpn j) = (dkap - cK0) * Bcng j i + ∑ x ∈ range nNA, tcj x * Bcna j (x * nN + i) + -1 * Bcnn i j + ∑ x ∈ range nNC, tuc i x * Bcng j (nNB + x) -/ simp only [ite_l, map_add, map_sum, map_smul, map_zero, LinearMap.add_apply, LinearMap.sum_apply, LinearMap.smul_apply, LinearMap.zero_apply, smul_eq_mul, Cb_g_pn, Cb_n_pn, Cb_pa_pn, Cb_pn_pn]
lemma Cb_pn_d (i j) : Cb (vpn j) (vd i) = tCb_d_pn i j := by rw [Cb_comm, Cb_d_pn]
lemma Cb_d_d (i j) : Cb (vd i) (vd j) = tCb_d_d i j := by
  rw [vd, tCb_d_d]; /-> ⊢ (Cb ((dkap - cK0) • vq i + ∑ x ∈ range nNA, tcj x • vpa (x * nN + i) + -1 • vpn i + ∑ x ∈ range nNC, tuc i x • vg (nNB + x))) (vd j) = (dkap - cK0) * tCb_d_n j i + ∑ x ∈ range nNA, tcj x * tCb_d_pa j (x * nN + i) + -1 * tCb_d_pn j i + ∑ x ∈ range nNC, tuc i x * tCb_d_g j (nNB + x) -/ simp only [ite_l, map_add, map_sum, map_smul, map_zero, LinearMap.add_apply, LinearMap.sum_apply, LinearMap.smul_apply, LinearMap.zero_apply, smul_eq_mul, Cb_g_d, Cb_n_d, Cb_pa_d, Cb_pn_d]
lemma Cb_y_d (i j) : Cb (vy i) (vd j) = tCb_y_d i j := …  -- left out, as it's much like another proof
lemma Cb_d_y (i j) : Cb (vd j) (vy i) = tCb_y_d i j := by rw [Cb_comm, Cb_y_d]
lemma Cb_y_y (i j) : Cb (vy i) (vy j) = tCb_y_y i j := by
  rw [vy, tCb_y_y]; /-> ⊢ (Cb (if i < nN then -1 • vd i else -1 • vF (i - nN) + (-1 / 2) • vof (i - nN))) (vy j) = if i < nN then -1 * tCb_y_d j i else -1 * tCb_y_F j (i - nN) + -1 / 2 * tCb_y_of j (i - nN) -/ simp only [ite_l, map_add, map_sum, map_smul, map_zero, LinearMap.add_apply, LinearMap.sum_apply, LinearMap.smul_apply, LinearMap.zero_apply, smul_eq_mul, Cb_F_y, Cb_d_y, Cb_of_y]
lemma Sf_d_n (i j) : Sf (vd i) (vq j) = tSf_d_n i j := …  -- left out, as it's much like another proof
lemma Sf_n_d (i j) : Sf (vq j) (vd i) = tSf_d_n i j := by rw [Sf_comm, Sf_d_n]
lemma Sf_u_d (i j) : Sf (vu i) (vd j) = tSf_u_d i j := …  -- left out, as it's much like another proof
lemma Sf_d_u (i j) : Sf (vd j) (vu i) = tSf_u_d i j := by rw [Sf_comm, Sf_u_d]
lemma Sf_y_u (i j) : Sf (vy i) (vu j) = tSf_y_u i j := …  -- left out, as it's much like another proof
lemma Sf_u_y (i j) : Sf (vu j) (vy i) = tSf_y_u i j := by rw [Sf_comm, Sf_y_u]
lemma Kf_u_n (i j) : Kf (vu i) (vq j) = tKf_u_n i j := …  -- left out, as it's much like another proof
lemma Kf_n_u (i j) : Kf (vq j) (vu i) = tKf_u_n i j := by rw [Kf_comm, Kf_u_n]
lemma Kf_u_u (i j) : Kf (vu i) (vu j) = tKf_u_u i j := by
  rw [vu, tKf_u_u]; /-> ⊢ (Kf (if i < nN then vq i else 0)) (vu j) = if i < nN then tKf_u_n j i else 0 -/ simp only [ite_l, map_add, map_sum, map_smul, map_zero, LinearMap.add_apply, LinearMap.sum_apply, LinearMap.smul_apply, LinearMap.zero_apply, smul_eq_mul, Kf_n_u]
lemma Sf_e_u (i j) : Sf (ve i) (vu j) = tSf_e_u i j := …  -- left out, as it's much like another proof
lemma Sf_u_e (i j) : Sf (vu j) (ve i) = tSf_e_u i j := by rw [Sf_comm, Sf_e_u]
lemma Cb_z_f (i j) : Cb (vz i) (vf j) = tCb_z_f i j := …  -- left out, as it's much like another proof
lemma Cb_f_z (i j) : Cb (vf j) (vz i) = tCb_z_f i j := by rw [Cb_comm, Cb_z_f]
lemma Cb_z_g (i j) : Cb (vz i) (vg j) = tCb_z_g i j := …  -- left out, as it's much like another proof
lemma Cb_g_z (i j) : Cb (vg j) (vz i) = tCb_z_g i j := by rw [Cb_comm, Cb_z_g]
lemma Cb_z_F (i j) : Cb (vz i) (vF j) = tCb_z_F i j := …  -- left out, as it's much like another proof
lemma Cb_F_z (i j) : Cb (vF j) (vz i) = tCb_z_F i j := by rw [Cb_comm, Cb_z_F]
lemma Cb_z_of (i j) : Cb (vz i) (vof j) = tCb_z_of i j := …  -- left out, as it's much like another proof
lemma Cb_of_z (i j) : Cb (vof j) (vz i) = tCb_z_of i j := by rw [Cb_comm, Cb_z_of]
lemma Cb_z_z (i j) : Cb (vz i) (vz j) = tCb_z_z i j := by
  rw [vz, tCb_z_z]; /-> ⊢ (Cb (if i < nNB then vf i else if i < nNB + nNC then vg i else vF (i - (nNB + nNC)) + (-1 / 2) • vof (i - (nNB + nNC)))) (vz j) = if i < nNB then tCb_z_f j i else if i < nNB + nNC then tCb_z_g j i else tCb_z_F j (i - (nNB + nNC)) + -1 / 2 * tCb_z_of j (i - (nNB + nNC)) -/ simp only [ite_l, map_add, map_sum, map_smul, map_zero, LinearMap.add_apply, LinearMap.sum_apply, LinearMap.smul_apply, LinearMap.zero_apply, smul_eq_mul, Cb_F_z, Cb_f_z, Cb_g_z, Cb_of_z]
lemma Sf_h_b (i j) : Sf (vh i) (vb j) = tSf_h_b i j := by
  rw [vh, tSf_h_b]; /-> ⊢ (Sf (if i < nN then vof i else vb i + ∑ x ∈ range nN, tPr i x • vof x)) (vb j) = if i < nN then tSf_of_b i j else tS i j + ∑ x ∈ range nN, tPr i x * tSf_of_b x j -/ simp only [ite_l, map_add, map_sum, map_smul, map_zero, LinearMap.add_apply, LinearMap.sum_apply, LinearMap.smul_apply, LinearMap.zero_apply, smul_eq_mul, Sf_b_b, Sf_of_b]
lemma Sf_b_h (i j) : Sf (vb j) (vh i) = tSf_h_b i j := by rw [Sf_comm, Sf_h_b]
lemma Sf_h_h (i j) : Sf (vh i) (vh j) = tSf_h_h i j := by
  rw [vh, tSf_h_h]; /-> ⊢ (Sf (if i < nN then vof i else vb i + ∑ x ∈ range nN, tPr i x • vof x)) (vh j) = if i < nN then tSf_h_of j i else tSf_h_b j i + ∑ x ∈ range nN, tPr i x * tSf_h_of j x -/ simp only [ite_l, map_add, map_sum, map_smul, map_zero, LinearMap.add_apply, LinearMap.sum_apply, LinearMap.smul_apply, LinearMap.zero_apply, smul_eq_mul, Sf_b_h, Sf_of_h]
lemma onf : ON vof nN := by
  have e (p : ℕ) : vof p = ∑ n ∈ range nN, tBf p n • vwf n := by simp only [vof, vwf, tCf, smul_sum, sum_smul, smul_smul]; /-> ⊢ ∑ x ∈ range nN, ∑ i ∈ range nN, (tBf p i * dCf i x) • vq x = ∑ n ∈ range nN, ∑ x ∈ range nN, (tBf p n * dCf n x) • vq x -/ exact sum_comm
  have k (p q : ℕ) : Sf (vwf p) (vof q) = ∑ n ∈ range nN, tBf q n * tSf_wf_wf p n := by rw [e]; lin; /-> ⊢ ∑ x ∈ range nN, tBf q x * (Sf (vwf p)) (vwf x) = ∑ n ∈ range nN, tBf q n * tSf_wf_wf p n -/ simp only [Sf_wf_wf]
  refine gram_schmidt vwf _ _ (fun p => tSf_wf_wf p p - ∑ q ∈ range p, (∑ n ∈ range nN, tBf q n * tSf_wf_wf p n)^2) fun p hp => ⟨f_onf p hp, ?_, ?_⟩
  --> p : ℕ;  hp : p < nN
  --> ⊢ tSf_wf_wf p p - ∑ q ∈ range p, (∑ n ∈ range nN, tBf q n * tSf_wf_wf p n) ^ 2 = (Sf (vwf p)) (vwf p) - ∑ q ∈ range p, (Sf (vwf p)) (vof q) ^ 2
  · simp only [k, Sf_wf_wf]
  --> p : ℕ;  hp : p < nN
  --> ⊢ vof p = (√(tSf_wf_wf p p - ∑ q ∈ range p, (∑ n ∈ range nN, tBf q n * tSf_wf_wf p n) ^ 2))⁻¹ • (vwf p - ∑ q ∈ range p, (Sf (vwf p)) (vof q) • vof q)
  simp only [k]; simp only [e]; rw [gs_step vwf nN p tBf (fdl p) _ _ (fun m => by rw [tBf])]; congr 2; /-> ⊢ ∑ m ∈ range nN, fdl p m • vwf m = vwf p -/ simp [fdl, hp]
lemma onu : ON vou nN := by
  have e (p : ℕ) : vou p = ∑ n ∈ range nN, tBu p n • vwu n := by simp only [vou, vwu, tCu, smul_sum, sum_smul, smul_smul]; /-> ⊢ ∑ x ∈ range nN, ∑ i ∈ range nN, (tBu p i * dCu i x) • vq x = ∑ n ∈ range nN, ∑ x ∈ range nN, (tBu p n * dCu n x) • vq x -/ exact sum_comm
  have k (p q : ℕ) : Sf (vwu p) (vou q) = ∑ n ∈ range nN, tBu q n * tSf_wu_wu p n := by rw [e]; lin; /-> ⊢ ∑ x ∈ range nN, tBu q x * (Sf (vwu p)) (vwu x) = ∑ n ∈ range nN, tBu q n * tSf_wu_wu p n -/ simp only [Sf_wu_wu]
  refine gram_schmidt vwu _ _ (fun p => tSf_wu_wu p p - ∑ q ∈ range p, (∑ n ∈ range nN, tBu q n * tSf_wu_wu p n)^2) fun p hp => ⟨f_onu p hp, ?_, ?_⟩
  --> p : ℕ;  hp : p < nN
  --> ⊢ tSf_wu_wu p p - ∑ q ∈ range p, (∑ n ∈ range nN, tBu q n * tSf_wu_wu p n) ^ 2 = (Sf (vwu p)) (vwu p) - ∑ q ∈ range p, (Sf (vwu p)) (vou q) ^ 2
  · simp only [k, Sf_wu_wu]
  --> p : ℕ;  hp : p < nN
  --> ⊢ vou p = (√(tSf_wu_wu p p - ∑ q ∈ range p, (∑ n ∈ range nN, tBu q n * tSf_wu_wu p n) ^ 2))⁻¹ • (vwu p - ∑ q ∈ range p, (Sf (vwu p)) (vou q) • vou q)
  simp only [k]; simp only [e]; rw [gs_step vwu nN p tBu (fdl p) _ _ (fun m => by rw [tBu])]; congr 2; /-> ⊢ ∑ m ∈ range nN, fdl p m • vwu m = vwu p -/ simp [fdl, hp]
lemma tt_sw (i j a b) : tt i j a b = tt j i b a := add_comm ..
lemma tu_sw (i j a b) : tu i j a b = tu j i b a := by simp only [tu, tt_sw i j]
lemma tX_sw (i j a b) : tX i j a b = tX j i b a := add_comm ..
lemma fWa_eq (p q r s) : Wf Wc_adm (vou p ⊗ₜ vou q) (vou r ⊗ₜ vou s) = fWa p q r s := by
  have (p r : ℕ) (h : r ≤ p) : Wf Wc_adm (vou p ⊗ₜ vou q) (vou r ⊗ₜ vou s) = h4a p r q s := by
    simp only [h4a, h3a, h2u, h1u, if_pos h]; /-> ⊢ … = ∑ x ∈ range nN, tCu q x * ∑ x_1 ∈ range nN, tCu s x_1 * ∑ n ∈ range nN, tCu p n * ∑ m ∈ range nN, tCu r m * BeC (dpk x x_1) (dpk n m) -/ exact tr4 _ Wc_sw _ _ BeC_W ..
  unfold fWa; split_ifs with h; exact this _ _ h; /-> h : ¬r ≤ p  ⊢ ((Wf Wc_adm) (vou p ⊗ₜ[ℝ] vou q)) (vou r ⊗ₜ[ℝ] vou s) = h4a r p q s -/ rw [Wf_13, this _ _ (by omega)]
lemma fWb_eq (p q r s) : Wf Wc_adm (vou p ⊗ₜ vou q) (vou r ⊗ₜ vou s) = fWb p q r s := by
  have (p r : ℕ) (h : r ≤ p) : Wf Wc_adm (vou p ⊗ₜ vou q) (vou r ⊗ₜ vou s) = h4b p r q s := by
    simp only [h4b, h3b, h2u, h1u, if_pos h]; exact tr4 _ Wc_sw _ _ BeC_W ..
  unfold fWb; split_ifs with h; exact this _ _ h; rw [Wf_13, this _ _ (by omega)]
def xdu (i j : ℕ) : T2 := ∑ a ∈ range nNV, ∑ b ∈ range nNV, tu i j a b • (vou (5+a) ⊗ₜ vou (5+b))
lemma xdu_ao (i j) : xdu i j = ∑ a ∈ range nN, ∑ b ∈ range nN, l2u i j a b • (vq a ⊗ₜ vq b) := to_ao _ _ _ (fun a => tCu (5+a)) vq
lemma l4u_eq (i j) (m) (hm : m < nN) (n) (hn : n < nN) : Wf Wc_adm (vq m ⊗ₜ vq n) (xdu i j) = l4u m n i j := by
  have (i j m n : ℕ) (hm : m < nN) (h : n ≤ m) : Wf Wc_adm (vq m ⊗ₜ vq n) (xdu i j) = l3u m n i j := by
    rw [xdu_ao, l3u, if_pos h]; lin; /-> ⊢ ∑ x ∈ range nN, ∑ x_1 ∈ range nN, l2u i j x x_1 * ((Wf Wc_adm) (vq m ⊗ₜ[ℝ] vq n)) (vq x ⊗ₜ[ℝ] vq x_1) = ∑ a ∈ range nN, ∑ b ∈ range nN, l2u i j a b * BeC (dpk m a) (dpk n b) -/ exact sc fun a ha => sc fun b hb => by rw [BeC_W m hm a ha n (by omega) b hb]
  unfold l4u; split_ifs with h; /-> h : n ≤ m  ⊢ ((Wf Wc_adm) (vq m ⊗ₜ[ℝ] vq n)) (xdu i j) = l3u m n i j -/ exact this _ _ _ _ hm h
  --> h : ¬n ≤ m  ⊢ ((Wf Wc_adm) (vq m ⊗ₜ[ℝ] vq n)) (xdu i j) = l3u n m j i
  rw [← this _ _ _ _ hn (by omega)]; unfold xdu; lin; rw [sum_comm]; /-> ⊢ ∑ y ∈ range nNV, ∑ x ∈ range nNV, tu i j x y * ((Wf Wc_adm) (vq m ⊗ₜ[ℝ] vq n)) (vou (5 + x) ⊗ₜ[ℝ] vou (5 + y)) = ∑ x ∈ range nNV, ∑ x_1 ∈ range nNV, tu j i x x_1 * ((Wf Wc_adm) (vq n ⊗ₜ[ℝ] vq m)) (vou (5 + x) ⊗ₜ[ℝ] vou (5 + x_1)) -/ exact sc fun a _ => sc fun b _ => by rw [Wf_sw _ Wc_sw, tu_sw]
lemma fWr_eq (p q r s) : Wf Wr_adm (vof p ⊗ₜ vof q) (vof r ⊗ₜ vof s) = fWr p q r s := by
  have (p r : ℕ) (h : r ≤ p) : Wf Wr_adm (vof p ⊗ₜ vof q) (vof r ⊗ₜ vof s) = h4r p r q s := by
    simp only [h4r, h3r, h2f, h1f, if_pos h]; /-> ⊢ … = ∑ x ∈ range nN, tCf q x * ∑ x_1 ∈ range nN, tCf s x_1 * ∑ n ∈ range nN, tCf p n * ∑ m ∈ range nN, tCf r m * BeR (dpk x x_1) (dpk n m) -/ exact tr4 _ Wr_sw _ _ BeR_W ..
  unfold fWr; split_ifs with h; exact this _ _ h; /-> h : ¬r ≤ p  ⊢ ((Wf Wr_adm) (vof p ⊗ₜ[ℝ] vof q)) (vof r ⊗ₜ[ℝ] vof s) = h4r r p q s -/ rw [Wf_13, this _ _ (by omega)]
def xdf (i j : ℕ) : T2 := ∑ a ∈ range nN, ∑ b ∈ range nN, tX i j a b • (vof (a) ⊗ₜ vof (b))
lemma xdf_ao (i j) : xdf i j = ∑ a ∈ range nN, ∑ b ∈ range nN, l2f i j a b • (vq a ⊗ₜ vq b) := to_ao _ _ _ (fun a => tCf (a)) vq
lemma l4f_eq (i j) (m) (hm : m < nN) (n) (hn : n < nN) : Wf Wr_adm (vq m ⊗ₜ vq n) (xdf i j) = l4f m n i j := by
  have (i j m n : ℕ) (hm : m < nN) (h : n ≤ m) : Wf Wr_adm (vq m ⊗ₜ vq n) (xdf i j) = l3f m n i j := by
    rw [xdf_ao, l3f, if_pos h]; lin; /-> ⊢ ∑ x ∈ range nN, ∑ x_1 ∈ range nN, l2f i j x x_1 * ((Wf Wr_adm) (vq m ⊗ₜ[ℝ] vq n)) (vq x ⊗ₜ[ℝ] vq x_1) = ∑ a ∈ range nN, ∑ b ∈ range nN, l2f i j a b * BeR (dpk m a) (dpk n b) -/ exact sc fun a ha => sc fun b hb => by rw [BeR_W m hm a ha n (by omega) b hb]
  unfold l4f; split_ifs with h; /-> h : n ≤ m  ⊢ ((Wf Wr_adm) (vq m ⊗ₜ[ℝ] vq n)) (xdf i j) = l3f m n i j -/ exact this _ _ _ _ hm h
  --> h : ¬n ≤ m  ⊢ ((Wf Wr_adm) (vq m ⊗ₜ[ℝ] vq n)) (xdf i j) = l3f n m j i
  rw [← this _ _ _ _ hn (by omega)]; unfold xdf; lin; rw [sum_comm]; /-> ⊢ ∑ y ∈ range nN, ∑ x ∈ range nN, tX i j x y * ((Wf Wr_adm) (vq m ⊗ₜ[ℝ] vq n)) (vof x ⊗ₜ[ℝ] vof y) = ∑ x ∈ range nN, ∑ x_1 ∈ range nN, tX j i x x_1 * ((Wf Wr_adm) (vq n ⊗ₜ[ℝ] vq m)) (vof x ⊗ₜ[ℝ] vof x_1) -/ exact sc fun a _ => sc fun b _ => by rw [Wf_sw _ Wr_sw, tX_sw]
omit hF in
lemma sum_cut {K : Type} [AddCommMonoid K] {a b : ℕ} (h : a ≤ b) (F : ℕ → K) : ∑ i ∈ range b, (if i < a then F i else 0) = ∑ i ∈ range a, F i := by
  rw [← sum_filter]; congr 1; ext; simp; omega
omit hF in
lemma cEN_eq : nuclearRepulsion nuclei = cEN := by
  have (a b c x y z : ℝ) : ‖(!₂[a,b,c] - !₂[x,y,z] : Space)‖ = √(fsq (a-x) + fsq (b-y) + fsq (c-z)) := by rw [← d3, sqrt_sq (norm_nonneg _)]
  simp only [nuclei, nuclearRepulsion, List.map, List.sum_cons, List.sum_nil, this, fsq, cEN]
  generalize Real.sqrt = f; norm_num; /-> f : ℝ → ℝ  ⊢ (long) -/ ring
lemma upper {L : ℝ} (hL : ∀ f, Mol.IsState f → L ≤ Mol.energy f) : L ≤ cUp/cNr := by
  let t := fun (i j : Fin 5) (a b : Fin nNV) => tt i j a b
  have := cid_bound (f_sz.1 ▸ onu) (t := t) (fun _ _ _ _ => tt_sw ..) hL
  --> this : L * cn t ≤ cE (fun i => vou ↑i) (fun a => vou (5 + ↑a)) t
  have e0 (i j a b) : t i j a b = tt i j a b := rfl
  clear_value t
  have e1 (i j a b) : ut t i j a b = tu i j a b := by simp only [ut, e0, tu]
  have dl (i j : Fin 5) : (if i = j then 1 else 0 : ℝ) = fdl i j := by simp [fdl, Fin.val_inj]
  have e2 : cn t = cNr := by simp only [cn, cNr, sum_range, e0, e1]
  have e3 (a b) : gv t a b = tgv a b := by simp only [gv, tgv, sum_range, e0, e1]
  have e4 (a b) : gh t a b = tgh a b := by simp only [gh, tgh, sum_range, e0, e1, e2, dl]
  have e5 (a b c d) : gJ t a b c d = tgJ a b c d := by simp only [gJ, tgJ, sum_range, e0, e1, e3, dl]
  have e6 (a b c d) : gK t a b c d = tgK a b c d := by simp only [gK, tgK, sum_range, e0, e1, e3, dl]
  have e7 (a b c d) : gH t a b c d = tgH a b c d := by simp only [gH, tgH, sum_range, e0, e1, e2, e4, dl]
  have e8 (i j a b : ℕ) : l6u i j a b = ∑ c ∈ range nNV, ∑ d ∈ range nNV, tu i j c d * W4 (vou (5+a)) (vou (5+b)) (vou (5+c)) (vou (5+d)) := by
    trans Wf Wc_adm (vou (5+a) ⊗ₜ vou (5+b)) (xdu i j)
    --> ⊢ l6u i j a b = ((Wf Wc_adm) (vou (5 + a) ⊗ₜ[ℝ] vou (5 + b))) (xdu i j)
    · rw [vou, vou, tmul_ex]; lin; /-> ⊢ l6u i j a b = ∑ x ∈ range nN, tCu (5 + a) x * ∑ x_1 ∈ range nN, tCu (5 + b) x_1 * ((Wf Wc_adm) (vq x ⊗ₜ[ℝ] vq x_1)) (xdu i j) -/ exact sc fun m hm => congrArg _ (sc fun n hn => by rw [l4u_eq i j m hm n hn])
    --> ⊢ ((Wf Wc_adm) (vou (5 + a) ⊗ₜ[ℝ] vou (5 + b))) (xdu i j) = …
    · rw [xdu]; lin; /-> ⊢ ∑ x ∈ range nNV, ∑ x_1 ∈ range nNV, tu i j x x_1 * … (vou (5 + x) ⊗ₜ[ℝ] vou (5 + x_1)) = … -/ rfl
  rw [le_div_iff₀ f_up.1, ← e2]; refine this.trans_eq ?_
  --> ⊢ cE (fun i => vou ↑i) (fun a => vou (5 + ↑a)) t = cUp
  simp only [cE, cUp, e8]; simp only [sum_range, e0, e1, e2, e3, e4, e5, e6, e7, cEN_eq, Hf_ou_ou, ← fWa_eq, ← fWb_eq, W4]
  refine congrArg₂ _ (congrArg₂ _ (congrArg₂ _ (congrArg₂ _ (congrArg _ ?_) ?_) rfl) rfl) rfl <;> refine sum_congr rfl fun a _ => sum_congr rfl fun b _ => ?_
  --> a : Fin nNV;  x✝¹ : a ∈ univ;  b : Fin nNV;  x✝ : b ∈ univ
  --> ⊢ ∑ x, ∑ x_1, ((Wf Wc_adm) (vou (5 + ↑a) ⊗ₜ[ℝ] vou (5 + ↑b))) (vou (5 + ↑x) ⊗ₜ[ℝ] vou (5 + ↑x_1)) * ∑ x_2, ∑ x_3, tt ↑x_3 ↑x_2 ↑a ↑b * tu ↑x_3 ↑x_2 ↑x ↑x_1 = ∑ i, ∑ i_1, tt ↑i_1 ↑i ↑a ↑b * ∑ i_2, ∑ i_3, tu ↑i_1 ↑i ↑i_2 ↑i_3 * ((Wf Wc_adm) (vou (5 + ↑a) ⊗ₜ[ℝ] vou (5 + ↑b))) (vou (5 + ↑i_2) ⊗ₜ[ℝ] vou (5 + ↑i_3))
  · simp only [mul_sum]; rw [sum_comm_cycle]; refine sum_congr rfl fun _ _ => ?_; rw [sum_comm_cycle]
    --> x✝¹ : Fin 5;  x✝ : x✝¹ ∈ univ
    --> ⊢ ∑ z, ∑ x, ∑ y, … (vou (5 + ↑x) ⊗ₜ[ℝ] vou (5 + ↑y)) * (tt ↑z ↑x✝¹ ↑a ↑b * tu ↑z ↑x✝¹ ↑x ↑y) = ∑ x, ∑ x_1, ∑ i, tt ↑x ↑x✝¹ ↑a ↑b * (tu ↑x ↑x✝¹ ↑x_1 ↑i * … (vou (5 + ↑x_1) ⊗ₜ[ℝ] vou (5 + ↑i)))
    exact sum_congr rfl fun _ _ => sum_congr rfl fun _ _ => sum_congr rfl fun _ _ => by ring
  --> a : Fin 5;  x✝¹ : a ∈ univ;  b : Fin 5;  x✝ : b ∈ univ
  --> ⊢ ∑ x, ∑ x_1, ((Wf Wc_adm) (vou ↑a ⊗ₜ[ℝ] vou ↑b)) (vou (5 + ↑x) ⊗ₜ[ℝ] vou (5 + ↑x_1)) * (2 * tu ↑a ↑b ↑x ↑x_1) = ∑ i, ∑ i_1, ((Wf Wc_adm) (vou (5 + ↑i) ⊗ₜ[ℝ] vou (5 + ↑i_1))) (vou ↑a ⊗ₜ[ℝ] vou ↑b) * (2 * tu ↑a ↑b ↑i ↑i_1)
  · exact sum_congr rfl fun _ _ => sum_congr rfl fun _ _ => by rw [Wf_comm]
end BH
end
noncomputable section
namespace BH
open MeasureTheory Finset Numerics Real
open scoped TensorProduct
set_option maxHeartbeats 1000000
def rv (w : ℕ) (r : ℝ) : ℝ := drk w + rad (drn w) (tra w) (drc w) r
lemma flo_le (w) {x y r : ℝ} (h0 : 0 ≤ x) (h1 : x ≤ r) (h2 : r ≤ y) : flo w x y ≤ rv w r := by
  refine add_le_add le_rfl (sle fun k _ => ?_)
  --> k : ℕ;  x✝ : k < drn w
  --> ⊢ drc w k * rexp (tra w k * if drc w k < 0 then -(x * x) else -(y * y)) ≤ drc w k * rexp (-tra w k * r ^ 2)
  have := (trap w k).le
  --> this : 0 ≤ tra w k
  split_ifs with h
  --> h : drc w k < 0  ⊢ drc w k * rexp (tra w k * -(x * x)) ≤ drc w k * rexp (-tra w k * r ^ 2)
  · exact mul_le_mul_of_nonpos_left (exp_le_exp.2 (by nlinarith [mul_le_mul_of_nonneg_left (mul_self_le_mul_self h0 h1) this])) h.le
  --> h : ¬drc w k < 0  ⊢ drc w k * rexp (tra w k * -(y * y)) ≤ drc w k * rexp (-tra w k * r ^ 2)
  · exact mul_le_mul_of_nonneg_left (exp_le_exp.2 (by nlinarith [mul_le_mul_of_nonneg_left (mul_self_le_mul_self (h0.trans h1) h2) this])) (not_lt.1 h)
lemma ftail_le (w) {r : ℝ} (h1 : 4096 ≤ r) : ftail w ≤ rv w r := by
  refine add_le_add le_rfl (sle fun k _ => ?_)
  --> k : ℕ;  x✝ : k < drn w
  --> ⊢ (if drc w k < 0 then drc w k * rexp (tra w k * -16777216) else 0) ≤ drc w k * rexp (-tra w k * r ^ 2)
  have := (trap w k).le
  --> this : 0 ≤ tra w k
  split_ifs with h
  --> h : drc w k < 0  ⊢ drc w k * rexp (tra w k * -16777216) ≤ drc w k * rexp (-tra w k * r ^ 2)
  · exact mul_le_mul_of_nonpos_left (exp_le_exp.2 (by nlinarith [mul_le_mul_of_nonneg_left (mul_self_le_mul_self (by norm_num) h1) this])) h.le
  --> h : ¬drc w k < 0  ⊢ 0 ≤ drc w k * rexp (-tra w k * r ^ 2)
  · exact mul_nonneg (not_lt.1 h) (exp_pos _).le
def Good (w : ℕ) (r : ℝ) : Prop := 0 < rv w r ∧ (0 < r → if w = 2 then 1 ≤ rv w r * (1/r + rv 3 r) else 1/r ≤ rv w r + deps w/r^2)
lemma fq_ge (a b h : ℕ) {x : ℝ} (k : |x - a| ≤ h) : (fq a b h : ℝ) ≤ (x-b)^2 := by
  have : ((a-b+(b-a)-h : ℕ) : ℝ) ≤ |x-b| := by
    rw [abs_le] at k
    --> k : -↑h ≤ x - ↑a ∧ x - ↑a ≤ ↑h
    generalize he : a-b+(b-a)-h = e
    --> e : ℕ;  he : a - b + (b - a) - h = e  ⊢ ↑e ≤ |x - ↑b|
    rcases (by omega : e = 0 ∨ e+h+b = a ∨ e+h+a = b) with z | z | z <;> rify at z <;> linarith [abs_nonneg (x-b), le_abs_self (x-b), neg_abs_le (x-b)]
  rw [← sq_abs, sq]; simp only [fq]; rw [Nat.cast_mul]; /-> ⊢ ↑(a - b + (b - a) - h) * ↑(a - b + (b - a) - h) ≤ |x - ↑b| * |x - ↑b| -/ exact mul_self_le_mul_self (by positivity) this
lemma fq_eq (a b : ℕ) : (fq a b 0 : ℝ) = (a-b)^2 := by
  rcases le_total a b with h | h <;> simp [fq, Nat.sub_eq_zero_of_le h, Nat.cast_sub h] <;> ring
def rE (s t : ℕ) (x y z : ℝ) : ℝ := dbi s t + ((x - dP (nNB+t) 0)^2 + (y - dP (nNB+t) 1)^2 + (z - dP (nNB+t) 2)^2)
def rT (s t : ℕ) (x y z : ℝ) : ℝ := (if dsg s t = 1 then 1024 else -1024) * fex (rE s t x y z/(dD (nNB+t)+1))
lemma fex_pos (x) : 0 < fex x := by unfold fex; /-> ⊢ 0 < 4194304 * rexp (16 - x / 1024) -/ positivity
lemma fex_le {x y} (h : x ≤ y) : fex y ≤ fex x := by unfold fex; /-> ⊢ 4194304 * rexp (16 - y / 1024) ≤ 4194304 * rexp (16 - x / 1024) -/ gcongr
lemma fex_tan (x y) : fex x * (1024+x-y) ≤ 1024 * fex y := by
  rw [show fex y = fex x * exp ((x-y)/1024) by simp only [fex, mul_assoc, ← exp_add]; /-> ⊢ 4194304 * rexp (16 - y / 1024) = 4194304 * rexp (16 - x / 1024 + (x - y) / 1024) -/ ring_nf]
  --> ⊢ fex x * (1024 + x - y) ≤ 1024 * (fex x * rexp ((x - y) / 1024))
  nlinarith [add_one_le_exp ((x-y)/1024), fex_pos x]
def Box (s x y z h : ℕ) : Prop := ∀ a b c : ℝ, (x ≤ a ∧ a ≤ x+2*h) → (y ≤ b ∧ b ≤ y+2*h) → (z ≤ c ∧ c ≤ z+2*h) → ∑ t ∈ range (nNC+nNA+nNN), rT s t a b c ≤ dK s
variable [hF : Fact Facts]
lemma good (w) (hw : w < 3) {r} (hr : 0 ≤ r) : Good w r := by
  have ep (h : w ≠ 2) := f_pos.2.2.2.1 w (by omega)
  --> ep : w ≠ 2 → 0 < deps w
  have T (x y) (h : ftest w x y = 1) (h0 : 0 ≤ x) (h1 : x ≤ r) (h2 : r ≤ y) : Good w r := by
    have a := flo_le w h0 h1 h2; have b := flo_le 3 h0 h1 h2
    --> a : flo w x y ≤ rv w r;  b : flo 3 x y ≤ rv 3 r
    unfold Good; by_cases e : w = 2
    --> e : w = 2
    --> ⊢ 0 < rv w r ∧ (0 < r → if w = 2 then 1 ≤ rv w r * (1 / r + rv 3 r) else 1 / r ≤ rv w r + deps w / r ^ 2)
    · simp only [ftest, if_pos e] at h ⊢; obtain ⟨p, q⟩ := of_ite h
      --> h : (if 0 < flo w x y ∧ 1 ≤ flo w x y * (1 / y + flo 3 x y) then 1 else 0) = 1;  p : 0 < flo w x y
      --> q : 1 ≤ flo w x y * (1 / y + flo 3 x y)  ⊢ 0 < rv w r ∧ (0 < r → 1 ≤ rv w r * (1 / r + rv 3 r))
      refine ⟨p.trans_le a, fun z => q.trans (mul_le_mul a (by gcongr) (by nlinarith) (by linarith))⟩
    --> e : ¬w = 2
    --> ⊢ 0 < rv w r ∧ (0 < r → if w = 2 then 1 ≤ rv w r * (1 / r + rv 3 r) else 1 / r ≤ rv w r + deps w / r ^ 2)
    simp only [ftest, if_neg e] at h ⊢; obtain ⟨p, q⟩ := of_ite h
    --> h : (if 0 < flo w x y ∧ (y ≤ deps w ∨ 0 < x ∧ 1 / x - deps w / (y * y) ≤ flo w x y) then 1 else 0) = 1
    --> p : 0 < flo w x y;  q : y ≤ deps w ∨ 0 < x ∧ 1 / x - deps w / (y * y) ≤ flo w x y
    --> ⊢ 0 < rv w r ∧ (0 < r → 1 / r ≤ rv w r + deps w / r ^ 2)
    refine ⟨p.trans_le a, fun z => ?_⟩
    --> z : 0 < r  ⊢ 1 / r ≤ rv w r + deps w / r ^ 2
    have := ep e
    --> this : 0 < deps w
    rcases q with q | ⟨q, s⟩
    --> q : y ≤ deps w
    · have : 1/r ≤ deps w/r^2 := by field_simp; /-> ⊢ r ≤ deps w -/ linarith
      linarith
    --> q : 0 < x;  s : 1 / x - deps w / (y * y) ≤ flo w x y
    · have : 1/r - deps w/r^2 ≤ 1/x - deps w/(y*y) := by rw [sq]; gcongr; /-> ⊢ 0 ≤ y -/ linarith
      linarith
  have B (d : ℕ) : ∀ x y, fbis d w x y = 1 → 0 ≤ x → x ≤ r → r ≤ y → Good w r := by
    induction d using Nat.strong_induction_on with | _ d ih =>
    --> ih : ∀ m < d, ∀ (x y : ℝ), fbis m w x y = 1 → 0 ≤ x → x ≤ r → r ≤ y → Good w r
    intro x y h h0 h1 h2
    --> x y : ℝ;  h : fbis d w x y = 1;  h0 : 0 ≤ x;  h1 : x ≤ r;  h2 : r ≤ y
    rw [fbis] at h; split_ifs at h with a b c
    --> a : ftest w x y = 1;  h : 1 = 1
    · exact T x y a h0 h1 h2
    --> a : ¬ftest w x y = 1;  b : ¬d = 0;  c : fbis (d - 1) w x ((x + y) / 2) = 1
    --> h : fbis (d - 1) w ((x + y) / 2) y = 1
    rcases le_total r ((x+y)/2) with k | k
    --> k : r ≤ (x + y) / 2
    exacts [ih _ (by omega) _ _ c h0 h1 k, ih _ (by omega) _ _ h (by linarith) k h2]
  have C (n : ℕ) (hn : n ≤ 1024) : r < fseg n → Good w r := by
    induction n with
    --> hn : 0 ≤ 1024  ⊢ r < fseg 0 → Good w r
    | zero => intro h; simp [fseg] at h; /-> h : r < 0 -/ linarith
    --> ih : n ≤ 1024 → r < fseg n → Good w r;  hn : n + 1 ≤ 1024  ⊢ r < fseg (n + 1) → Good w r
    | succ n ih => intro h; /-> h : r < fseg (n + 1) -/ exact (lt_or_ge r (fseg n)).elim (ih (by omega)) fun k => B _ _ _ (f_bis w hw n hn) (by unfold fseg; positivity) k h.le
  rcases lt_or_ge r 4096 with h | h
  --> h : r < 4096
  · exact C 1024 le_rfl (by norm_num [fseg]; /-> ⊢ r < 4096 -/ exact h)
  --> h : 4096 ≤ r
  have a := ftail_le w h; have b := ftail_le 3 h
  --> a : ftail w ≤ rv w r;  b : ftail 3 ≤ rv 3 r
  obtain ⟨p, q, s⟩ := f_tail
  --> p : ∀ w < 2, 1 / 4096 ≤ ftail w;  q : 0 < ftail 2;  s : 1 ≤ ftail 2 * ftail 3
  unfold Good; split_ifs with e
  --> e : w = 2  ⊢ 0 < rv w r ∧ (0 < r → 1 ≤ rv w r * (1 / r + rv 3 r))
  · subst e; /-> hw : 2 < 3;  ep : 2 ≠ 2 → 0 < deps 2;  T : ∀ (x y : ℝ), ftest 2 x y = 1 → 0 ≤ x → x ≤ r → r ≤ y → Good 2 r;  B : ∀ (d : ℕ) (x y : ℝ), fbis d 2 x y = 1 → 0 ≤ x → x ≤ r → r ≤ y → Good 2 r;  C : ∀ n ≤ 1024, r < fseg n → Good 2 r;  a : ftail 2 ≤ rv 2 r  ⊢ 0 < rv 2 r ∧ (0 < r → 1 ≤ rv 2 r * (1 / r + rv 3 r)) -/ exact ⟨by linarith, fun _ => s.trans (mul_le_mul a (le_add_of_nonneg_of_le (by positivity) b) (by nlinarith) (by linarith))⟩
  --> e : ¬w = 2  ⊢ 0 < rv w r ∧ (0 < r → 1 / r ≤ rv w r + deps w / r ^ 2)
  have := ep e; have := p w (by omega)
  --> this✝ : 0 < deps w;  this : 1 / 4096 ≤ ftail w
  exact ⟨by linarith, fun _ => le_add_of_le_of_nonneg ((one_div_le_one_div_of_le (by norm_num) h).trans (by linarith)) (by positivity)⟩
lemma term_le {ι : Type} [Fintype ι] (w : ι → ℝ) (w0 : ∀ v, 0 ≤ w v) (w1 : ∑ v, w v = 1) (X Y Z : ι → ℕ) (s t x y z h : ℕ) (a b c : ℝ)
    (h0 : (fE s t x y z h : ℝ) ≤ rE s t a b c) (h1 : rE s t a b c ≤ ∑ v, w v * fE s t (X v) (Y v) (Z v) 0) (h2 : ∑ v, w v * fE s t (X v) (Y v) (Z v) 0 ≤ rE s t a b c + 3*h*h)
    (big : ∀ v, fterm (fkind s t x y z h) s t (X v) (Y v) (Z v) h ≤ (dK (s+2))) :
    rT s t a b c + fneg (fkind s t x y z h) ≤ ∑ v, w v * fterm (fkind s t x y z h) s t (X v) (Y v) (Z v) h := by
  have aff (p q : ℝ) (T : ι → ℝ) (k : ∀ v, p + q * fE s t (X v) (Y v) (Z v) 0 ≤ T v) : p + q * ∑ v, w v * fE s t (X v) (Y v) (Z v) 0 ≤ ∑ v, w v * T v := by
    refine le_trans (le_of_eq ?_) (sum_le_sum fun v _ => mul_le_mul_of_nonneg_left (k v) (w0 v))
    --> ⊢ p + q * ∑ v, w v * ↑(fE s t (X v) (Y v) (Z v) 0) = ∑ i, w i * (p + q * ↑(fE s t (X i) (Y i) (Z i) 0))
    simp only [mul_add, sum_add_distrib, ← sum_mul, w1, one_mul, mul_sum, mul_left_comm]
  have cases : (dsg s t = 1 ∧ (fkind s t x y z h = 1 ∧ 32000*(dD (nNB+t)+1) ≤ fE s t x y z h ∨ fkind s t x y z h = 2)) ∨ (dsg s t ≠ 1 ∧ (fkind s t x y z h = 0 ∨ 3 ≤ fkind s t x y z h ∧ fkind s t x y z h < 32001)) := by
    unfold fkind; split_ifs <;> omega
  generalize fkind s t x y z h = k at *
  --> k : ℕ;  big : ∀ (v : ι), fterm k s t (X v) (Y v) (Z v) h ≤ dK (s + 2)
  --> cases : dsg s t = 1 ∧ (k = 1 ∧ … ∨ k = 2) ∨ dsg s t ≠ 1 ∧ (k = 0 ∨ 3 ≤ k ∧ k < 32001)
  --> ⊢ rT s t a b c + ↑(fneg k) ≤ ∑ v, w v * ↑(fterm k s t (X v) (Y v) (Z v) h)
  unfold rT; unfold fterm at *; rw [← Nat.cast_add_one]
  --> big : ∀ (v : ι), (if k = 0 then 0 else if k = 1 then 1024 * dhi 32000 else if k = 2 then if fE s t (X v) (Y v) (Z v) 0 < 3 * h * h then dK (s + 2) + 1 else 1024 * dhi (min 32000 ((fE s t (X v) (Y v) (Z v) 0 - 3 * h * h) / (dD (nNB + t) + 1))) else dlo k * (fE s t (X v) (Y v) (Z v) 0 / (dD (nNB + t) + 1) + 1)) ≤ dK (s + 2)
  --> ⊢ (if dsg s t = 1 then 1024 else -1024) * fex (rE s t a b c / ↑(dD (nNB + t) + 1)) + ↑(fneg k) ≤ ∑ v, w v * ↑(if k = 0 then 0 else if k = 1 then 1024 * dhi 32000 else if k = 2 then if fE s t (X v) (Y v) (Z v) 0 < 3 * h * h then dK (s + 2) + 1 else 1024 * dhi (min 32000 ((fE s t (X v) (Y v) (Z v) 0 - 3 * h * h) / (dD (nNB + t) + 1))) else dlo k * (fE s t (X v) (Y v) (Z v) 0 / (dD (nNB + t) + 1) + 1))
  have dp : 0 < dD (nNB+t)+1 := by omega
  generalize dD (nNB+t)+1 = d at *; generalize rE s t a b c = E at *
  --> d : ℕ
  --> big : ∀ (v : ι), (if k = 0 then 0 else if k = 1 then 1024 * dhi 32000 else if k = 2 then if … then dK (s + 2) + 1 else 1024 * dhi (min 32000 (… / d)) else dlo k * (fE s t (X v) (Y v) (Z v) 0 / d + 1)) ≤ dK (s + 2)
  --> cases : dsg s t = 1 ∧ (k = 1 ∧ 32000 * d ≤ fE s t x y z h ∨ k = 2) ∨ dsg s t ≠ 1 ∧ (k = 0 ∨ 3 ≤ k ∧ k < 32001)
  --> dp : 0 < d;  E : ℝ;  h0 : ↑(fE s t x y z h) ≤ E;  h1 : E ≤ ∑ v, w v * ↑(fE s t (X v) (Y v) (Z v) 0)
  --> h2 : ∑ v, w v * ↑(fE s t (X v) (Y v) (Z v) 0) ≤ E + 3 * ↑h * ↑h
  --> ⊢ … * fex (E / ↑d) + ↑(fneg k) ≤ ∑ v, w v * ↑(if k = 0 then 0 else if k = 1 then 1024 * dhi 32000 else if k = 2 then if … then dK (s + 2) + 1 else 1024 * dhi (min 32000 (… / d)) else dlo k * (fE s t (X v) (Y v) (Z v) 0 / d + 1))
  have dr : (0:ℝ) < d := by positivity
  rcases cases with ⟨e, ⟨rfl, f⟩ | rfl⟩ | ⟨e, rfl | ⟨f, g⟩⟩
  --> e : dsg s t = 1;  f : 32000 * d ≤ fE s t x y z h
  --> big : ∀ (v : ι), (if 1 = 0 then 0 else if 1 = 1 then 1024 * dhi 32000 else if 1 = 2 then … else dlo 1 * …) ≤ dK (s + 2)
  --> ⊢ … + ↑(fneg 1) ≤ ∑ v, w v * ↑(if 1 = 0 then 0 else if 1 = 1 then 1024 * dhi 32000 else if 1 = 2 then … else dlo 1 * …)
  · simp [e, fneg, ← sum_mul, w1]; refine (fex_le ?_).trans (f_tab 32000 (by omega)).1
    --> ⊢ ↑32000 ≤ E / ↑d
    rify at f; rw [le_div_iff₀ dr]; push_cast; /-> f : 32000 * ↑d ≤ ↑(fE s t x y z h)  ⊢ 32000 * ↑d ≤ E -/ linarith
  --> e : dsg s t = 1
  --> big : ∀ (v : ι), (if 2 = 0 then 0 else if 2 = 1 then 1024 * dhi 32000 else if 2 = 2 then … else dlo 2 * …) ≤ dK (s + 2)
  --> ⊢ … + ↑(fneg 2) ≤ ∑ v, w v * ↑(if 2 = 0 then 0 else if 2 = 1 then 1024 * dhi 32000 else if 2 = 2 then … else dlo 2 * …)
  · have p := fex_pos (E/d)
    --> p : 0 < fex (E / ↑d)
    refine le_trans ?_ (aff (fex (E/d) * (1024+(E+3*h*h)/d)) (-fex (E/d)/d) _ fun v => ?_)
    --> ⊢ … ≤ fex (E / ↑d) * (1024 + (E + 3 * ↑h * ↑h) / ↑d) + -fex (E / ↑d) / ↑d * ∑ v, w v * ↑(fE s t (X v) (Y v) (Z v) 0)
    · simp only [e, fneg]; norm_num; /-> ⊢ 1024 * fex (E / ↑d) ≤ … -/ linear_combination fex (E/d)/d * h2
    --> v : ι
    --> ⊢ fex (E / ↑d) * (1024 + (E + 3 * ↑h * ↑h) / ↑d) + -fex (E / ↑d) / ↑d * ↑(fE s t (X v) (Y v) (Z v) 0) ≤ …
    have := big v; generalize fE s t (X v) (Y v) (Z v) 0 = F at *
    --> F : ℕ
    --> this : (if 2 = 0 then 0 else if 2 = 1 then 1024 * dhi 32000 else if 2 = 2 then if F < 3 * h * h then dK (s + 2) + 1 else 1024 * dhi (min 32000 ((F - 3 * h * h) / d)) else dlo 2 * (F / d + 1)) ≤ dK (s + 2)
    --> ⊢ … + -fex (E / ↑d) / ↑d * ↑F ≤ ↑(if 2 = 0 then 0 else if 2 = 1 then 1024 * dhi 32000 else if 2 = 2 then if F < 3 * h * h then dK (s + 2) + 1 else 1024 * dhi (min 32000 ((F - 3 * h * h) / d)) else dlo 2 * (F / d + 1))
    simp only [OfNat.ofNat_ne_zero, OfNat.ofNat_ne_one, if_false, if_true] at this ⊢
    --> this : (if F < 3 * h * h then dK (s + 2) + 1 else 1024 * dhi (min 32000 ((F - 3 * h * h) / d))) ≤ dK (s + 2)
    --> ⊢ … ≤ ↑(if F < 3 * h * h then dK (s + 2) + 1 else …)
    split_ifs at this ⊢ with q; /-> q : F < 3 * h * h;  this : dK (s + 2) + 1 ≤ dK (s + 2)  ⊢ fex (E / ↑d) * (1024 + (E + 3 * ↑h * ↑h) / ↑d) + -fex (E / ↑d) / ↑d * ↑F ≤ ↑(dK (s + 2) + 1) -/ omega
    --> q : ¬F < 3 * h * h;  this : 1024 * dhi (min 32000 ((F - 3 * h * h) / d)) ≤ dK (s + 2)
    --> ⊢ … ≤ ↑(1024 * …)
    have r : ((min 32000 ((F-3*h*h)/d) : ℕ) : ℝ) ≤ (F-3*h*h)/d := (Nat.cast_le.2 (min_le_right _ _)).trans (Nat.cast_div_le.trans (by rw [Nat.cast_sub (not_lt.1 q)]; /-> ⊢ (↑F - ↑(3 * h * h)) / ↑d ≤ (↑F - 3 * ↑h * ↑h) / ↑d -/ simp))
    have := (fex_le r).trans (f_tab _ (by omega)).1
    --> this : fex ((↑F - 3 * ↑h * ↑h) / ↑d) ≤ ↑(dhi (min 32000 ((F - 3 * h * h) / d)))
    rw [Nat.cast_mul, Nat.cast_ofNat]; /-> ⊢ … ≤ 1024 * ↑(dhi (min 32000 ((F - 3 * h * h) / d))) -/ linear_combination 1024*this + fex_tan (E/d) ((F-3*h*h)/d)
  --> e : dsg s t ≠ 1
  --> big : ∀ (v : ι), (if 0 = 0 then 0 else if 0 = 1 then 1024 * dhi 32000 else if 0 = 2 then … else dlo 0 * …) ≤ dK (s + 2)
  --> ⊢ … + ↑(fneg 0) ≤ ∑ v, w v * ↑(if 0 = 0 then 0 else if 0 = 1 then 1024 * dhi 32000 else if 0 = 2 then … else dlo 0 * …)
  · simp [e, fneg]; /-> ⊢ 0 ≤ fex (E / ↑d) -/ exact (fex_pos _).le
  --> e : dsg s t ≠ 1;  f : 3 ≤ k;  g : k < 32001
  refine le_trans ?_ (aff 0 (dlo k/d) _ fun v => ?_)
  --> ⊢ … ≤ 0 + ↑(dlo k) / ↑d * ∑ v, w v * ↑(fE s t (X v) (Y v) (Z v) 0)
  · rw [if_neg e, fneg, if_neg (by omega)]; push_cast
    --> ⊢ -1024 * fex (E / ↑d) + ↑(dlo k) * (1024 + ↑k) ≤ 0 + ↑(dlo k) / ↑d * ∑ v, w v * ↑(fE s t (X v) (Y v) (Z v) 0)
    have : dlo k * (1024+k-E/d) ≤ 1024 * fex (E/d) := by
      rcases le_total 0 (1024+k-E/d) with q | q
      --> q : 0 ≤ 1024 + ↑k - E / ↑d
      · exact (mul_le_mul_of_nonneg_right (f_tab k g).2 q).trans (fex_tan _ _)
      --> q : 1024 + ↑k - E / ↑d ≤ 0
      · nlinarith [fex_pos (E/d), Nat.cast_nonneg (α := ℝ) (dlo k)]
    linear_combination this + (dlo k : ℝ)/d * h1
  --> v : ι  ⊢ 0 + ↑(dlo k) / ↑d * ↑(fE s t (X v) (Y v) (Z v) 0) ≤ …
  rw [if_neg (by omega), if_neg (by omega), if_neg (by omega), Nat.cast_mul, zero_add, div_mul_eq_mul_div, mul_div_assoc]; gcongr
  --> ⊢ ↑(fE s t (X v) (Y v) (Z v) 0) / ↑d ≤ ↑(fE s t (X v) (Y v) (Z v) 0 / d + 1)
  rw [div_le_iff₀' dr]; /-> ⊢ ↑(fE s t (X v) (Y v) (Z v) 0) ≤ ↑d * ↑(fE s t (X v) (Y v) (Z v) 0 / d + 1) -/ exact_mod_cast (Nat.lt_mul_div_succ _ dp).le
lemma cell_ok {s x y z h} (k : fcell s x y z h = 1) : Box s x y z h := by
  intro a b c ha hb hc
  --> a b c : ℝ;  ha : ↑x ≤ a ∧ a ≤ ↑x + 2 * ↑h;  hb : ↑y ≤ b ∧ b ≤ ↑y + 2 * ↑h
  --> hc : ↑z ≤ c ∧ c ≤ ↑z + 2 * ↑h  ⊢ ∑ t ∈ range (nNC + nNA + nNN), rT s t a b c ≤ ↑(dK s)
  have par {x : ℕ} {a : ℝ} (k : x ≤ a ∧ a ≤ x+2*h) : ∃ p : ℝ, 0 ≤ p ∧ 0 ≤ 1-p ∧ a = x+2*h*p := by
    obtain ⟨q, p, q0, p0, e, f⟩ := Icc_subset_segment (𝕜 := ℝ) k
    --> q p : ℝ;  q0 : 0 ≤ q;  p0 : 0 ≤ p;  e : q + p = 1;  f : q • ↑x + p • (↑x + 2 * ↑h) = a
    exact ⟨p, p0, by linarith, by simp only [smul_eq_mul] at f; /-> f : q * ↑x + p * (↑x + 2 * ↑h) = a  ⊢ a = ↑x + 2 * ↑h * p -/ linear_combination -f + x*e⟩
  have ab {x : ℕ} {a : ℝ} (k : x ≤ a ∧ a ≤ x+2*h) : |a - (x+h : ℕ)| ≤ h := by rw [abs_le]; push_cast; /-> ⊢ -↑h ≤ a - (↑x + ↑h) ∧ a - (↑x + ↑h) ≤ ↑h -/ constructor <;> linarith [k.1, k.2]
  obtain ⟨p, p0, p1, ea⟩ := par ha; obtain ⟨q, q0, q1, eb⟩ := par hb; obtain ⟨r, r0, r1, ec⟩ := par hc
  --> p : ℝ;  p0 : 0 ≤ p;  p1 : 0 ≤ 1 - p;  ea : a = ↑x + 2 * ↑h * p;  q : ℝ;  q0 : 0 ≤ q;  q1 : 0 ≤ 1 - q
  --> eb : b = ↑y + 2 * ↑h * q;  r : ℝ;  r0 : 0 ≤ r;  r1 : 0 ≤ 1 - r;  ec : c = ↑z + 2 * ↑h * r
  let w := fun v : Bool × Bool × Bool => cond v.1 p (1-p) * cond v.2.1 q (1-q) * cond v.2.2 r (1-r)
  have w0 : ∀ v, 0 ≤ w v := by rintro ⟨_|_, _|_, _|_⟩ <;> simp only [w, cond] <;> positivity
  have w1 : ∑ v, w v = 1 := by simp only [w, Fintype.sum_prod_type, Fintype.sum_bool, cond]; /-> ⊢ p * q * r + p * q * (1 - r) + (p * (1 - q) * r + p * (1 - q) * (1 - r)) + ((1 - p) * q * r + (1 - p) * q * (1 - r) + ((1 - p) * (1 - q) * r + (1 - p) * (1 - q) * (1 - r))) = 1 -/ ring
  have K : ∀ v : Bool × Bool × Bool, ∑ t ∈ range (nNC+nNA+nNN), fterm (fkind s t (x+h) (y+h) (z+h) h) s t (x+cond v.1 2 0*h) (y+cond v.2.1 2 0*h) (z+cond v.2.2 2 0*h) h ≤ min (dK (s+2)) (dK s + ∑ t ∈ range (nNC+nNA+nNN), fneg (fkind s t (x+h) (y+h) (z+h) h)) := by
    obtain ⟨k0, k1, k2, k3, k4, k5, k6, k7⟩ := of_ite k
    --> k0 : ∑ t ∈ range (nNC + nNA + nNN), fterm ((fun t => fkind s t (x + h) (y + h) (z + h) h) t) s t (x + 0 * h) (y + 0 * h) (z + 0 * h) h ≤ min (dK (s + 2)) (dK s + ∑ t ∈ range (nNC + nNA + nNN), fneg ((fun t => fkind s t (x + h) (y + h) (z + h) h) t))
    --> k1 : ∑ t ∈ range (nNC + nNA + nNN), fterm ((fun t => fkind s t (x + h) (y + h) (z + h) h) t) s t (x + 0 * h) (y + 0 * h) (z + 2 * h) h ≤ min (dK (s + 2)) (dK s + ∑ t ∈ range (nNC + nNA + nNN), fneg ((fun t => fkind s t (x + h) (y + h) (z + h) h) t))
    --> k2 : ∑ t ∈ range (nNC + nNA + nNN), fterm ((fun t => fkind s t (x + h) (y + h) (z + h) h) t) s t (x + 0 * h) (y + 2 * h) (z + 0 * h) h ≤ min (dK (s + 2)) (dK s + ∑ t ∈ range (nNC + nNA + nNN), fneg ((fun t => fkind s t (x + h) (y + h) (z + h) h) t))
    --> k3 : ∑ t ∈ range (nNC + nNA + nNN), fterm ((fun t => fkind s t (x + h) (y + h) (z + h) h) t) s t (x + 0 * h) (y + 2 * h) (z + 2 * h) h ≤ min (dK (s + 2)) (dK s + ∑ t ∈ range (nNC + nNA + nNN), fneg ((fun t => fkind s t (x + h) (y + h) (z + h) h) t))
    --> k4 : ∑ t ∈ range (nNC + nNA + nNN), fterm ((fun t => fkind s t (x + h) (y + h) (z + h) h) t) s t (x + 2 * h) (y + 0 * h) (z + 0 * h) h ≤ min (dK (s + 2)) (dK s + ∑ t ∈ range (nNC + nNA + nNN), fneg ((fun t => fkind s t (x + h) (y + h) (z + h) h) t))
    --> k5 : ∑ t ∈ range (nNC + nNA + nNN), fterm ((fun t => fkind s t (x + h) (y + h) (z + h) h) t) s t (x + 2 * h) (y + 0 * h) (z + 2 * h) h ≤ min (dK (s + 2)) (dK s + ∑ t ∈ range (nNC + nNA + nNN), fneg ((fun t => fkind s t (x + h) (y + h) (z + h) h) t))
    --> k6 : ∑ t ∈ range (nNC + nNA + nNN), fterm ((fun t => fkind s t (x + h) (y + h) (z + h) h) t) s t (x + 2 * h) (y + 2 * h) (z + 0 * h) h ≤ min (dK (s + 2)) (dK s + ∑ t ∈ range (nNC + nNA + nNN), fneg ((fun t => fkind s t (x + h) (y + h) (z + h) h) t))
    --> k7 : ∑ t ∈ range (nNC + nNA + nNN), fterm ((fun t => fkind s t (x + h) (y + h) (z + h) h) t) s t (x + 2 * h) (y + 2 * h) (z + 2 * h) h ≤ min (dK (s + 2)) (dK s + ∑ t ∈ range (nNC + nNA + nNN), fneg ((fun t => fkind s t (x + h) (y + h) (z + h) h) t))
    rintro ⟨_|_, _|_, _|_⟩; /-> ⊢ ∑ t ∈ range (nNC + nNA + nNN), fterm … s t (x + (bif (false, false, false).1 then 2 else 0) * h) (y + (bif (false, false, false).2.1 then 2 else 0) * h) (z + (bif (false, false, false).2.2 then 2 else 0) * h) h ≤ … -/ exacts [k0, k1, k2, k3, k4, k5, k6, k7]
  have e (t : ℕ) : ∑ v, w v * fE s t (x+cond v.1 2 0*h) (y+cond v.2.1 2 0*h) (z+cond v.2.2 2 0*h) 0 = rE s t a b c + 4*h^2*(p*(1-p)+q*(1-q)+r*(1-r)) := by
    simp only [fE, fdist]; push_cast; simp only [fq_eq, rE, ea, eb, ec, w, Fintype.sum_prod_type, Fintype.sum_bool, cond]; push_cast; ring
  have A := sle (n := nNC+nNA+nNN) fun t ht => term_le w w0 w1 (fun v => x+cond v.1 2 0*h) (fun v => y+cond v.2.1 2 0*h) (fun v => z+cond v.2.2 2 0*h) s t (x+h) (y+h) (z+h) h a b c
    (by simp only [fE, fdist, rE]; push_cast; /-> t : ℕ;  ht : t < nNC + nNA + nNN  ⊢ ↑(dbi s t) + (↑(fq (x + h) (dP (nNB + t) 0) h) + ↑(fq (y + h) (dP (nNB + t) 1) h) + ↑(fq (z + h) (dP (nNB + t) 2) h)) ≤ ↑(dbi s t) + ((a - ↑(dP (nNB + t) 0)) ^ 2 + (b - ↑(dP (nNB + t) 1)) ^ 2 + (c - ↑(dP (nNB + t) 2)) ^ 2) -/ grw [fq_ge _ _ _ (ab ha), fq_ge _ _ _ (ab hb), fq_ge _ _ _ (ab hc)])
    (by rw [e]; /-> t : ℕ;  ht : t < nNC + nNA + nNN  ⊢ rE s t a b c ≤ rE s t a b c + 4 * ↑h ^ 2 * (p * (1 - p) + q * (1 - q) + r * (1 - r)) -/ exact le_add_of_nonneg_right (by positivity))
    (by rw [e]; /-> t : ℕ;  ht : t < nNC + nNA + nNN  ⊢ rE s t a b c + 4 * ↑h ^ 2 * (p * (1 - p) + q * (1 - q) + r * (1 - r)) ≤ rE s t a b c + 3 * ↑h * ↑h -/ linear_combination sq_nonneg (h*(2*p-1)) + sq_nonneg (h*(2*q-1)) + sq_nonneg (h*(2*r-1)))
    fun v => le_trans (by apply single_le_sum (fun _ _ => Nat.zero_le _) (mem_range.2 ht)) (le_min_iff.1 (K v)).1
  --> A : ∑ i ∈ range (nNC + nNA + nNN), (rT s i a b c + ↑(fneg (fkind s i (x + h) (y + h) (z + h) h))) ≤ ∑ i ∈ range (nNC + nNA + nNN), ∑ v, w v * ↑(fterm (fkind s i (x + h) (y + h) (z + h) h) s i (x + (bif v.1 then 2 else 0) * h) (y + (bif v.2.1 then 2 else 0) * h) (z + (bif v.2.2 then 2 else 0) * h) h)
  have B := sum_le_sum fun v (_ : v ∈ univ) => mul_le_mul_of_nonneg_left (Nat.cast_le (α := ℝ).2 (le_min_iff.1 (K v)).2) (w0 v)
  --> B : ∑ i, w i * ↑(∑ t ∈ range (nNC + nNA + nNN), fterm (fkind s t (x + h) (y + h) (z + h) h) s t (x + (bif i.1 then 2 else 0) * h) (y + (bif i.2.1 then 2 else 0) * h) (z + (bif i.2.2 then 2 else 0) * h) h) ≤ ∑ i, w i * ↑(dK s + ∑ t ∈ range (nNC + nNA + nNN), fneg (fkind s t (x + h) (y + h) (z + h) h))
  rw [← sum_mul, w1] at B; push_cast at B; rw [sum_add_distrib, sum_comm] at A; simp only [← mul_sum] at A; linarith
lemma oct_ok (s d) : ∀ x y z h, foct d s x y z h = 1 → Box s x y z h := by
  induction d using Nat.strong_induction_on with | _ d ih =>
  --> ih : ∀ m < d, ∀ (x y z h : ℕ), foct m s x y z h = 1 → Box s x y z h
  intro x y z h k
  --> x y z h : ℕ;  k : foct d s x y z h = 1
  rw [foct] at k; split_ifs at k with p q r
  --> p : fcell s x y z h = 1;  k : 1 = 1
  · exact cell_ok p
  --> p : ¬fcell s x y z h = 1;  q : ¬d = 0;  k : 1 = 1
  obtain ⟨e, k0, k1, k2, k3, k4, k5, k6, k7⟩ := r
  --> e : h % 2 = 0;  k0 : foct (d - 1) s (x + 0 * h) (y + 0 * h) (z + 0 * h) (h / 2) = 1
  --> k1 : foct (d - 1) s (x + 0 * h) (y + 0 * h) (z + 1 * h) (h / 2) = 1
  --> k2 : foct (d - 1) s (x + 0 * h) (y + 1 * h) (z + 0 * h) (h / 2) = 1
  --> k3 : foct (d - 1) s (x + 0 * h) (y + 1 * h) (z + 1 * h) (h / 2) = 1
  --> k4 : foct (d - 1) s (x + 1 * h) (y + 0 * h) (z + 0 * h) (h / 2) = 1
  --> k5 : foct (d - 1) s (x + 1 * h) (y + 0 * h) (z + 1 * h) (h / 2) = 1
  --> k6 : foct (d - 1) s (x + 1 * h) (y + 1 * h) (z + 0 * h) (h / 2) = 1
  --> k7 : foct (d - 1) s (x + 1 * h) (y + 1 * h) (z + 1 * h) (h / 2) = 1
  have e : 2 * ((h/2 : ℕ) : ℝ) = h := by norm_cast; /-> ⊢ 2 * (h / 2) = h -/ omega
  intro a b c ⟨_, _⟩ ⟨_, _⟩ ⟨_, _⟩
  --> a b c : ℝ;  left✝² : ↑x ≤ a;  right✝² : a ≤ ↑x + 2 * ↑h;  left✝¹ : ↑y ≤ b;  right✝¹ : b ≤ ↑y + 2 * ↑h
  --> left✝ : ↑z ≤ c;  right✝ : c ≤ ↑z + 2 * ↑h  ⊢ ∑ t ∈ range (nNC + nNA + nNN), rT s t a b c ≤ ↑(dK s)
  have I := ih (d-1) (by omega)
  --> I : ∀ (x y z h : ℕ), foct (d - 1) s x y z h = 1 → Box s x y z h
  rcases le_total a (x+h) with i | i <;> rcases le_total b (y+h) with j | j <;> rcases le_total c (z+h) with l | l <;>
    [have := k0; have := k1; have := k2; have := k3; have := k4; have := k5; have := k6; have := k7] <;>
    refine I _ _ _ _ this a b c ?_ ?_ ?_ <;> rw [e] <;> push_cast <;> constructor <;> linarith
lemma cover (s) (hs : s < 2) (x : Space) : (∑ t ∈ range (nNC+nNA+nNN), fcf s t • vg (nNB+t)) x ≤ fbd s := by
  obtain ⟨k1, k2, k3⟩ := f_cf s hs
  --> k1 : ↑(dK s) ≤ 4294967296 * fbd s
  --> k2 : ∑ t ∈ range (nNC + nNA + nNN), |fcf s t| * rexp (-tA (nNB + t) * 1000000) ≤ fbd s
  --> k3 : ∀ t < nNC + nNA + nNN, 4194304 * fcf s t ≤ if dsg s t = 1 then fex (↑(dbi s t) / (↑(dD (nNB + t)) + 1)) else -fex (↑(dbi s t) / (↑(dD (nNB + t)) + 1))
  simp only [SchwartzMap.sum_apply, SchwartzMap.smul_apply, smul_eq_mul, vg, Gau.ap (gp _), Gau.e]
  --> ⊢ ∑ x_1 ∈ range (nNC + nNA + nNN), fcf s x_1 * rexp (-(GG (nNB + x_1)).a * ‖x - (GG (nNB + x_1)).P‖ ^ 2) ≤ fbd s
  by_cases h : ∀ k, |x k| ≤ 1073.741824
  --> h : ∀ (k : Fin 3), |x.ofLp k| ≤ 1073.741824
  · let y := fun k => x k * 1000000 + 1073741824
    have (k : Fin 3) : ∃ i < 2, ((i*1073741824 : ℕ) : ℝ) ≤ y k ∧ y k ≤ (i*1073741824 : ℕ) + 2*(536870912 : ℕ) := by
      have := abs_le.1 (h k)
      --> this : -1073.741824 ≤ x.ofLp k ∧ x.ofLp k ≤ 1073.741824
      rcases le_total (x k) 0 with z | z <;> [use 0; use 1] <;> refine ⟨by omega, ?_, ?_⟩ <;> simp only [y] <;> push_cast <;> linarith [this.1, this.2]
    obtain ⟨i, hi, a⟩ := this 0; obtain ⟨j, hj, b⟩ := this 1; obtain ⟨l, hl, c⟩ := this 2
    --> i : ℕ;  hi : i < 2;  a : ↑(i * 1073741824) ≤ y 0 ∧ y 0 ≤ ↑(i * 1073741824) + 2 * ↑536870912;  j : ℕ
    --> hj : j < 2;  b : ↑(j * 1073741824) ≤ y 1 ∧ y 1 ≤ ↑(j * 1073741824) + 2 * ↑536870912;  l : ℕ
    --> hl : l < 2;  c : ↑(l * 1073741824) ≤ y 2 ∧ y 2 ≤ ↑(l * 1073741824) + 2 * ↑536870912
    obtain ⟨v, v0, v1, v2, v3, v4⟩ : ∃ v < 16, v/8 = s ∧ v%2 = i ∧ v/2%2 = j ∧ v/4%2 = l := ⟨8*s+i+2*j+4*l, by omega⟩
    have B := oct_ok _ _ _ _ _ _ (f_oct v v0); rw [v1, v2, v3, v4] at B
    --> B : Box s (i * 1073741824) (j * 1073741824) (l * 1073741824) 536870912
    refine le_of_mul_le_mul_left (le_trans ?_ ((B _ _ _ a b c).trans k1)) (by norm_num)
    --> ⊢ 4294967296 * … ≤ ∑ t ∈ range (nNC + nNA + nNN), rT s t (y 0) (y 1) (y 2)
    rw [mul_sum]; refine sle fun t ht => ?_
    --> t : ℕ;  ht : t < nNC + nNA + nNN
    --> ⊢ 4294967296 * (fcf s t * rexp (-(GG (nNB + t)).a * ‖x - (GG (nNB + t)).P‖ ^ 2)) ≤ rT s t (y 0) (y 1) (y 2)
    have : fex (rE s t (y 0) (y 1) (y 2)/(dD (nNB+t)+1)) = fex (dbi s t/(dD (nNB+t)+1)) * exp (-(GG (nNB+t)).a * ‖x-(GG (nNB+t)).P‖^2) := by
      simp only [fex, mul_assoc, ← exp_add, nsq]; congr 2; simp [GG, tA, tP, fpos, rE, y]; field_simp; ring
    have z := mul_le_mul_of_nonneg_right (k3 t ht) (exp_pos (-(GG (nNB+t)).a * ‖x-(GG (nNB+t)).P‖^2)).le
    --> z : 4194304 * fcf s t * rexp (-(GG (nNB + t)).a * ‖x - (GG (nNB + t)).P‖ ^ 2) ≤ (if dsg s t = 1 then fex (↑(dbi s t) / (↑(dD (nNB + t)) + 1)) else -fex (↑(dbi s t) / (↑(dD (nNB + t)) + 1))) * rexp (-(GG (nNB + t)).a * ‖x - (GG (nNB + t)).P‖ ^ 2)
    rw [rT, this]; /-> ⊢ … ≤ (if dsg s t = 1 then 1024 else -1024) * (fex (↑(dbi s t) / (↑(dD (nNB + t)) + 1)) * rexp (-(GG (nNB + t)).a * ‖x - (GG (nNB + t)).P‖ ^ 2)) -/ split_ifs at z ⊢ <;> linarith
  --> h : ¬∀ (k : Fin 3), |x.ofLp k| ≤ 1073.741824
  push Not at h; obtain ⟨k, h⟩ := h
  --> k : Fin 3;  h : 1073.741824 < |x.ofLp k|
  refine le_trans (sle fun t ht => mul_le_mul (le_abs_self _) (exp_le_exp.2 (mul_le_mul_of_nonpos_left ?_ (neg_nonpos.2 (gp _).le))) (exp_pos _).le (abs_nonneg _)) k2
  --> t : ℕ;  ht : t < nNC + nNA + nNN  ⊢ 1000000 ≤ ‖x - (GG (nNB + t)).P‖ ^ 2
  have a := PiLp.norm_apply_le (x-(GG (nNB+t)).P) k
  --> a : ‖(x - (GG (nNB + t)).P).ofLp k‖ ≤ ‖x - (GG (nNB + t)).P‖
  have b : |(GG (nNB+t)).P k| ≤ 73.741824 := by
    rw [show (GG (nNB+t)).P k = tP (nNB+t) k by fin_cases k <;> rfl, abs_le, tP, fpos]
    --> ⊢ -73.741824 ≤ (↑(dP (nNB + t) ↑k) - 1073741824) / 1000000 ∧ (↑(dP (nNB + t) ↑k) - 1073741824) / 1000000 ≤ 73.741824
    obtain ⟨p, q⟩ := f_in t ht k k.2; rify at p q; /-> p : 1000000000 ≤ ↑(dP (nNB + t) ↑k);  q : ↑(dP (nNB + t) ↑k) ≤ 1147483648 -/ constructor <;> linarith
  rw [norm_eq_abs, PiLp.sub_apply] at a
  --> a : |x.ofLp k - (GG (nNB + t)).P.ofLp k| ≤ ‖x - (GG (nNB + t)).P‖
  have : 1000 ≤ ‖x-(GG (nNB+t)).P‖ := by linarith [abs_sub_abs_le_abs_sub (x k) ((GG (nNB+t)).P k)]
  nlinarith
def Un : V := ∑ j ∈ range nNN, tnc j • vg (nNB+(nNC+nNA+j))
def Ua : V := ∑ j ∈ range nNA, tcj j • vg (nNB+(nNC+j))
lemma prior (w : V) : Sf (Un - Ua) (ml w w) ≤ (dkap - cK0) * Sf w w + dtc * Kf w w + ∑ c ∈ range nNC, dcc c/tQ (nNB+c) * Sf (vg (nNB+c)) w^2 := by
  refine apriori nNC (fun c => GG (nNB+c)) dcc _ _ _ (fun _ => gp _) (fun c h => (f_pos.2.2.2.2.1 c h).le) (fun x => le_trans (le_of_eq ?_) (cover 0 (by omega) x)) (fun x => le_trans (le_of_eq ?_) (cover 1 (by omega) x)) w <;> congr 1
  --> x : Space
  --> ⊢ Un - Ua - ∑ i ∈ range nNC, dcc i • (GG (nNB + i)).v = ∑ t ∈ range (nNC + nNA + nNN), fcf 0 t • vg (nNB + t)
  · rw [sum_range_add, sum_range_add, sub_sub, sub_eq_neg_add, neg_add_rev, Ua, ← sum_neg_distrib, ← sum_neg_distrib]
    --> ⊢ ∑ x ∈ range nNC, -(dcc x • (GG (nNB + x)).v) + ∑ x ∈ range nNA, -(tcj x • vg (nNB + (nNC + x))) + Un = ∑ x ∈ range nNC, fcf 0 x • vg (nNB + x) + ∑ x ∈ range nNA, fcf 0 (nNC + x) • vg (nNB + (nNC + x)) + ∑ x ∈ range nNN, fcf 0 (nNC + nNA + x) • vg (nNB + (nNC + nNA + x))
    congr 1; congr 1
    --> ⊢ ∑ x ∈ range nNC, -(dcc x • (GG (nNB + x)).v) = ∑ x ∈ range nNC, fcf 0 x • vg (nNB + x)
    exacts [sc fun i h => by simp [fcf, h, vg], sc fun i h => by simp [fcf, h], sc fun i h => by simp [fcf, show ¬ nNC+nNA+i < nNC by omega]]
  --> x : Space
  --> ⊢ ∑ i ∈ range nNC, (dcc i * (π ^ 2 / (16 * (GG (nNB + i)).a))) • (GG (nNB + i)).v = ∑ t ∈ range (nNC + nNA + nNN), fcf 1 t • vg (nNB + t)
  · rw [add_assoc, sum_range_add, sum_eq_zero (s := range (nNA+nNN)) (by simp [fcf]), add_zero]; /-> ⊢ … = ∑ x ∈ range nNC, fcf 1 x • vg (nNB + x) -/ exact sc fun i h => by simp [fcf, h]; /-> i : ℕ;  h : i < nNC  ⊢ … = (dcc i * (π ^ 2 / (16 * tA (nNB + i)))) • vg (nNB + i) -/ rfl
lemma vf_le (w : V) (hw : HasCompactSupport w) : Vf w w ≤ Sf Un (ml w w) + cK0 * Sf w w + (1/2 - cTh - dtc) * Kf w w := by
  obtain ⟨a, b, c, d⟩ := f_nuc
  --> a : dno 0 = 0;  b : dno 7 = nNN;  c : ∀ a < 7, dno (a + 1) = dno a + drn (fty a)
  --> d : ∀ a < 7, ∀ k < drn (fty a), dca (dno a + k) = a ∧ dnc (dno a + k) = drc (fty a) k ∧ dD (nNB + (nNC + nNA + (dno a + k))) = drd (fty a) k ∧ dP (nNB + (nNC + nNA + (dno a + k))) 0 = fnp a 0 ∧ dP (nNB + (nNC + nNA + (dno a + k))) 1 = fnp a 1 ∧ dP (nNB + (nNC + nNA + (dno a + k))) 2 = fnp a 2
  have Z (a) : 0 < fZ a := by unfold fZ; /-> ⊢ 0 < if a = 0 then 5.0 else 1.0 -/ positivity
  have e (x : Space) : Un x + cK0 = ∑ a ∈ range 7, fZ a * rv (fty a) ‖x - Rn a‖ := by
    simp only [Un, SchwartzMap.sum_apply]; rw [← b, offs dno _ a 7 c, cK0, ← sum_add_distrib]
    --> ⊢ ∑ x_1 ∈ range 7, (∑ x_2 ∈ range (drn (fty x_1)), (tnc (dno x_1 + x_2) • vg (nNB + (nNC + nNA + (dno x_1 + x_2)))) x + fZ x_1 * drk (fty x_1)) = …
    refine sc fun n hn => ?_; rw [rv, mul_add, add_comm, rad, mul_sum]; congr 1; refine sc fun k hk => ?_
    --> n : ℕ;  hn : n < 7;  k : ℕ;  hk : k < drn (fty n)
    --> ⊢ (tnc (dno n + k) • vg (nNB + (nNC + nNA + (dno n + k)))) x = fZ n * (drc (fty n) k * rexp (-tra (fty n) k * ‖x - Rn n‖ ^ 2))
    simp only [SchwartzMap.smul_apply, vg, Gau.ap (gp _)]; /-> ⊢ tnc (dno n + k) • (GG (nNB + (nNC + nNA + (dno n + k)))).e x = … -/ simp only [Gau.e, GG, tA, tP, tnc, d n hn k hk, tra, Rn, smul_eq_mul, mul_assoc]
  have := HI.le ⟨(vn_adm nuclei).int w w, (Vf_def ..).symm⟩ ((HI.add ⟨V_int Un (ml w w), (Sf_def ..).symm⟩ (HI.mul ⟨V_int w w, (Sf_def ..).symm⟩ cK0)).add
    (HI.sum (range 7) fun a _ => HI.mul ⟨V_sing (ml w w) (Rn a) 2 (by omega), rfl⟩ (fZ a * deps (fty a)))) fun x => by
      --> x : Space
      --> ⊢ vn nuclei x * (w x * w x) ≤ Un x * ((ml w) w) x + cK0 * (w x * w x) + ∑ i ∈ range 7, fZ i * deps (fty i) * (((ml w) w) x / ‖x - Rn i‖ ^ 2)
      simp only [ml_apply]; rw [← add_mul, e, vnuc_eq, sum_mul, sum_mul, ← sum_add_distrib]; refine sle fun a _ => ?_
      --> a : ℕ;  x✝ : a < 7
      --> ⊢ fZ a * (1 / ‖x - Rn a‖) * (w x * w x) ≤ fZ a * rv (fty a) ‖x - Rn a‖ * (w x * w x) + fZ a * deps (fty a) * (w x * w x / ‖x - Rn a‖ ^ 2)
      have t : fty a < 2 := by unfold fty; /-> ⊢ (if a = 0 then 0 else 1) < 2 -/ split_ifs <;> omega
      obtain ⟨p, q⟩ := good (fty a) (by omega) (norm_nonneg (x - Rn a)); rw [if_neg t.ne] at q
      --> p : 0 < rv (fty a) ‖x - Rn a‖
      --> q : 0 < ‖x - Rn a‖ → 1 / ‖x - Rn a‖ ≤ rv (fty a) ‖x - Rn a‖ + deps (fty a) / ‖x - Rn a‖ ^ 2
      have : 1/‖x - Rn a‖ ≤ rv (fty a) ‖x - Rn a‖ + deps (fty a)/‖x - Rn a‖^2 := (norm_nonneg _).lt_or_eq.elim q fun z => by rw [← z] at p ⊢; /-> p : 0 < rv (fty a) 0;  z : 0 = ‖x - Rn a‖  ⊢ 1 / 0 ≤ rv (fty a) 0 + deps (fty a) / 0 ^ 2 -/ simpa using p.le
      linear_combination mul_le_mul_of_nonneg_left this (mul_nonneg (Z a).le (sq_nonneg (w x)))
  --> this : (Vf w) w ≤ (Sf Un) ((ml w) w) + cK0 * (Sf w) w + ∑ i ∈ range 7, fZ i * deps (fty i) * ∫ (x : Space), ((ml w) w) x / ‖x - Rn i‖ ^ 2
  refine this.trans (add_le_add le_rfl ((sle fun a _ => mul_le_mul_of_nonneg_left (hardy w hw _) (mul_pos (Z a) (f_pos.2.2.2.1 _ (by unfold fty; split_ifs <;> omega))).le).trans_eq ?_))
  --> ⊢ ∑ i ∈ range 7, fZ i * deps (fty i) * (4 * (Kf w) w) = (1 / 2 - cTh - dtc) * (Kf w) w
  rw [← sum_mul, cTh]; /-> ⊢ (∑ i ∈ range 7, fZ i * deps (fty i)) * (4 * (Kf w) w) = (1 / 2 - (1 / 2 - 4 * ∑ a ∈ range 7, fZ a * deps (fty a) - dtc) - dtc) * (Kf w) w -/ ring
lemma Sf_ml (a b c : V) : Sf a (ml b c) = Sf (ml a b) c := by simp only [Sf_def, ml_apply, mul_assoc]
lemma onebody (zf : ℕ → V) (hz : ∀ i < nNB, vf i = ∑ j ∈ range nNB, tG i j • zf j) (w : V) (hw : HasCompactSupport w) :
    ∑ i ∈ range nNB, ∑ j ∈ range nNB, tG i j * (Sf (zf i) w * Sf (zf j) w) ≤ Hf w w + dkap * Sf w w + Sf Ua (ml w w) + 2 * ∑ s ∈ range nM, Sf (vF s) w * Sf (vof s) w := by
  have th := f_pos.1
  --> th : 0 < cTh
  have tl : cTh * cLa = dtc := by rw [cLa]; /-> ⊢ cTh * (dtc / cTh) = dtc -/ field_simp
  obtain ⟨D, hD⟩ : ∃ D : V →ₗ[ℝ] V →ₗ[ℝ] ℝ, ∀ a b, D a b = dtc * Kf a b + (dkap - cK0) * Sf a b - Sf (Un - Ua) (ml a b) + ∑ c ∈ range nNC, dcc c/tQ (nNB+c) * (Sf (vg (nNB+c)) a * Sf (vg (nNB+c)) b) :=
    ⟨dtc • Kf + (dkap - cK0) • Sf - Sf ∘ₗ (ml (Un - Ua)).toLinearMap + ∑ c ∈ range nNC, (dcc c/tQ (nNB+c)) • (LinearMap.mul ℝ ℝ).compl₁₂ (Sf (vg (nNB+c))) (Sf (vg (nNB+c))), fun a b => by rw [Sf_ml]; /-> a b : V  ⊢ ((dtc • Kf + (dkap - cK0) • Sf - Sf ∘ₗ ↑(ml (Un - Ua)) + ∑ c ∈ range nNC, (dcc c / tQ (nNB + c)) • (LinearMap.mul ℝ ℝ).compl₁₂ (Sf (vg (nNB + c))) (Sf (vg (nNB + c)))) a) b = dtc * (Kf a) b + (dkap - cK0) * (Sf a) b - (Sf ((ml (Un - Ua)) a)) b + ∑ c ∈ range nNC, dcc c / tQ (nNB + c) * ((Sf (vg (nNB + c))) a * (Sf (vg (nNB + c))) b) -/ simp⟩
  let z := fun i => if i < nNB then Sf (zf i) w else Sf (vz i) w / fdg i
  have := goerisch D (fun a b => by simp only [hD, Kf_comm a, Sf_comm a, mul_comm (Sf _ a), show ml a b = ml b a by ext; /-> a b : V;  x✝ : Space  ⊢ ((ml a) b) x✝ = ((ml b) a) x✝ -/ simp [mul_comm]])
    (fun a => by rw [hD]; simp only [← sq]; linarith [prior a]) cTh cLa th (nNB+nNC+nM) (nN+nM) vz vy vu ve (fun j => vF (j-nN) + (1/2:ℝ) • vof (j-nN)) fey
    (fun j _ => by
      --> j : ℕ;  x✝ : j < nN + nM
      --> ⊢ 0 ≤ fey j ∧ vy j = -ve j - fey j • (vF (j - nN) + (1 / 2) • vof (j - nN)) ∧ ∀ (w : V), (D (vu j)) w = cTh * cLa * (Kf (vu j)) w + (Sf (ve j)) w
      unfold vy vu ve fey; split_ifs
      --> h✝ : j < nN
      --> ⊢ 0 ≤ 0 ∧ -1 • vd j = -vd j - 0 • … ∧ ∀ (w : V), (D (vq j)) w = cTh * cLa * (Kf (vq j)) w + (Sf (vd j)) w
      · refine ⟨le_rfl, by simp, fun w => ?_⟩
        --> hw : HasCompactSupport ⇑w✝
        rw [hD, tl, Sf_ml]; simp only [vd, vpa, dm ‹j < nN›, vpn, Un, Ua, vq, tuc, tS_eq]; simp [mul_assoc]; ring
      --> h✝ : ¬j < nN
      --> ⊢ 0 ≤ 1 ∧ -1 • vF (j - nN) + (-1 / 2) • vof (j - nN) = -0 - 1 • … ∧ ∀ (w : V), (D 0) w = cTh * cLa * (Kf 0) w + (Sf 0) w
      · exact ⟨zero_le_one, by module, by simp⟩)
    fNm (fun a i => dY i a) tBzy tByy (fun i b => by rw [tBzy, Cb_z_y, Sf_z_u]) (fun a b => by rw [tByy, Cb_y_y, Sf_y_u, Kf_u_u, Sf_e_u])
    (by simp only [Cb_z_z]; exact f_one) z w
  --> this : 2 * ∑ i ∈ range (nNB + nNC + nM), z i * (Sf (vz i)) w ≤ (D w) w + cTh * (Kf w) w + ∑ j ∈ range (nN + nM), fey j * (Sf (vF (j - nN) + (1 / 2) • vof (j - nN))) w ^ 2 + quad (nNB + nNC + nM) fNm z z
  set Q := ∑ i ∈ range nNB, ∑ j ∈ range nNB, tG i j * (Sf (zf i) w * Sf (zf j) w)
  --> ⊢ Q ≤ (Hf w) w + dkap * (Sf w) w + (Sf Ua) ((ml w) w) + 2 * ∑ s ∈ range nM, (Sf (vF s)) w * (Sf (vof s)) w
  set R := ∑ c ∈ range nNC, dcc c/tQ (nNB+c) * (Sf (vg (nNB+c)) w * Sf (vg (nNB+c)) w)
  have n1 (i : ℕ) : ¬ nNB+nNC+i < nNB := by omega
  have A : ∑ i ∈ range (nNB+nNC+nM), z i * Sf (vz i) w = Q + R + ∑ s ∈ range nM, (Sf (vF s) w - Sf (vof s) w/2)^2 := by
    rw [sum_range_add, sum_range_add]; refine congrArg₂ _ (congrArg₂ _ (sc fun i h => ?_) (sc fun i h => ?_)) (sc fun i h => ?_)
    --> i : ℕ;  h : i < nNB
    --> ⊢ z i * (Sf (vz i)) w = ∑ j ∈ range nNB, tG i j * ((Sf (zf i)) w * (Sf (zf j)) w)
    · simp only [z, vz, if_pos h, hz i h]; lin; /-> ⊢ (Sf (zf i)) w * ∑ x ∈ range nNB, tG i x * (Sf (zf x)) w = … -/ simp only [mul_sum, mul_left_comm]
    --> i : ℕ;  h : i < nNC
    --> ⊢ z (nNB + i) * (Sf (vz (nNB + i))) w = dcc i / tQ (nNB + i) * ((Sf (vg (nNB + i))) w * (Sf (vg (nNB + i))) w)
    · simp [z, vz, fdg, h, div_div_eq_mul_div]; /-> ⊢ (Sf (vg (nNB + i))) w * dcc i / tQ (nNB + i) * (Sf (vg (nNB + i))) w = … -/ ring
    --> i : ℕ;  h : i < nM
    --> ⊢ z (nNB + nNC + i) * (Sf (vz (nNB + nNC + i))) w = ((Sf (vF i)) w - (Sf (vof i)) w / 2) ^ 2
    · simp [z, vz, fdg, n1]; /-> ⊢ ((Sf (vF i)) w + -1 / 2 * (Sf (vof i)) w) * ((Sf (vF i)) w + -1 / 2 * (Sf (vof i)) w) = … -/ ring
  have B : quad (nNB+nNC+nM) fNm z z = Q + (0 + R + ∑ s ∈ range nM, (Sf (vF s) w - Sf (vof s) w/2)^2) := by
    simp only [quad, fNm, mul_add, add_mul, sum_add_distrib]; congr 1
    --> ⊢ ∑ x ∈ range (nNB + nNC + nM), ∑ x_1 ∈ range (nNB + nNC + nM), (z x * if x < nNB then if x_1 < nNB then tG x x_1 else 0 else 0) * z x_1 = Q
    · dlt; simp only [sum_cut (show nNB ≤ nNB+nNC+nM by omega)]; /-> ⊢ ∑ i ∈ range nNB, ∑ i_1 ∈ range nNB, z i * tG i i_1 * z i_1 = Q -/ exact sc fun i h => sc fun j k => by simp only [z, if_pos h, if_pos k]; /-> i : ℕ;  h : i < nNB;  j : ℕ;  k : j < nNB  ⊢ (Sf (zf i)) w * tG i j * (Sf (zf j)) w = tG i j * ((Sf (zf i)) w * (Sf (zf j)) w) -/ ring
    --> ⊢ ∑ x ∈ range (nNB + nNC + nM), ∑ x_1 ∈ range (nNB + nNC + nM), (z x * if x = x_1 then fdg x else 0) * z x_1 = 0 + R + …
    dlt; rw [sum_range_add, sum_range_add]; refine congrArg₂ _ (congrArg₂ _ (sum_eq_zero fun i h => ?_) (sc fun i h => ?_)) (sc fun i h => ?_)
    --> i : ℕ;  h : i ∈ range nNB  ⊢ z i * fdg i * z i = 0
    · simp [fdg, mem_range.1 h]
    --> i : ℕ;  h : i < nNC
    --> ⊢ z (nNB + i) * fdg (nNB + i) * z (nNB + i) = dcc i / tQ (nNB + i) * ((Sf (vg (nNB + i))) w * (Sf (vg (nNB + i))) w)
    · simp [z, vz, fdg, h]; /-> ⊢ (Sf (vg (nNB + i))) w / (tQ (nNB + i) / dcc i) * (tQ (nNB + i) / dcc i) * ((Sf (vg (nNB + i))) w / (tQ (nNB + i) / dcc i)) = … -/ field_simp
    --> i : ℕ;  h : i < nM
    --> ⊢ z (nNB + nNC + i) * fdg (nNB + nNC + i) * z (nNB + nNC + i) = ((Sf (vF i)) w - (Sf (vof i)) w / 2) ^ 2
    · simp [z, vz, fdg, n1]; ring
  have C : ∑ j ∈ range (nN+nM), fey j * Sf (vF (j-nN) + (1/2:ℝ) • vof (j-nN)) w^2 = ∑ s ∈ range nM, (Sf (vF s) w - Sf (vof s) w/2)^2 + 2 * ∑ s ∈ range nM, Sf (vF s) w * Sf (vof s) w := by
    rw [sum_range_add, sum_eq_zero (s := range nN) (by simp +contextual [fey]), zero_add, mul_sum, ← sum_add_distrib]; /-> ⊢ ∑ x ∈ range nM, fey (nN + x) * (Sf (vF (nN + x - nN) + (1 / 2) • vof (nN + x - nN))) w ^ 2 = ∑ x ∈ range nM, (((Sf (vF x)) w - (Sf (vof x)) w / 2) ^ 2 + 2 * ((Sf (vF x)) w * (Sf (vof x)) w)) -/ exact sc fun i _ => by simp [fey]; /-> i : ℕ;  x✝ : i < nM  ⊢ ((Sf (vF i)) w + 2⁻¹ * (Sf (vof i)) w) ^ 2 = ((Sf (vF i)) w - (Sf (vof i)) w / 2) ^ 2 + 2 * ((Sf (vF i)) w * (Sf (vof i)) w) -/ ring
  rw [A, B, C, hD, map_sub, LinearMap.sub_apply] at this; rw [Hf_def]; /-> ⊢ Q ≤ 1 / 2 * (Kf w) w - (Vf w) w + dkap * (Sf w) w + (Sf Ua) ((ml w) w) + … -/ linarith [vf_le w hw]
end BH
end
noncomputable section
namespace BH
open MeasureTheory Finset Numerics Real
open scoped TensorProduct
set_option maxHeartbeats 1000000
def Lam (u : Fk) (F : ℕ → ℕ → T2) : ℝ := ∑ i ∈ range 5, ∑ j ∈ range 5, G2 u (vof i ⊗ₜ vof j) (F i j)
def xt (i j : ℕ) : T2 := ∑ m ∈ range (nN*nN+nNT), dc m i j • (vf (dl m) ⊗ₜ vh (dr m))
def he (n : ℕ) : V := vh n - ∑ b ∈ range 5, tSf_h_of n b • vof b
section
variable (u : Fk) (ph : ℕ → V) (n : ℕ)
lemma e2add (x y : ℕ → ℕ → ℝ) : e2 u ph n (fun a b => x a b + y a b) = e2 u ph n x + e2 u ph n y := by simp only [e2, add_mul, sum_add_distrib]
lemma e2sub (x y : ℕ → ℕ → ℝ) : e2 u ph n (fun a b => x a b - y a b) = e2 u ph n x - e2 u ph n y := by simp only [e2, sub_mul, sum_sub_distrib]
lemma e2mul (c : ℝ) (x : ℕ → ℕ → ℝ) : e2 u ph n (fun a b => c * x a b) = c * e2 u ph n x := by simp only [e2, mul_sum, mul_assoc]
lemma e4add (x y : R4) : e4 u ph n (fun a b c d => x a b c d + y a b c d) = e4 u ph n x + e4 u ph n y := by simp only [e4, add_mul, S4add]
lemma e4sub (x y : R4) : e4 u ph n (fun a b c d => x a b c d - y a b c d) = e4 u ph n x - e4 u ph n y := by simp only [e4, sub_mul, S4sub]
lemma e4mul (k : ℝ) (x : R4) : e4 u ph n (fun a b c d => k * x a b c d) = k * e4 u ph n x := by simp only [e4, S4mul, mul_assoc]
lemma e2sum (m) (x : ℕ → ℕ → ℕ → ℝ) : e2 u ph n (fun a b => ∑ i ∈ range m, x i a b) = ∑ i ∈ range m, e2 u ph n (x i) := by
  induction m; simp [e2]; /-> a✝ : (e2 u ph n fun a b => ∑ i ∈ range n✝, x i a b) = ∑ i ∈ range n✝, e2 u ph n (x i)  ⊢ (e2 u ph n fun a b => ∑ i ∈ range (n✝ + 1), x i a b) = ∑ i ∈ range (n✝ + 1), e2 u ph n (x i) -/ simp only [sum_range_succ, e2add, *]
lemma e4sum (m) (x : ℕ → R4) : e4 u ph n (fun a b c d => ∑ i ∈ range m, x i a b c d) = ∑ i ∈ range m, e4 u ph n (x i) := by
  induction m; simp [e4, S4]; /-> a✝ : (e4 u ph n fun a b c d => ∑ i ∈ range n✝, x i a b c d) = ∑ i ∈ range n✝, e4 u ph n (x i)  ⊢ (e4 u ph n fun a b c d => ∑ i ∈ range (n✝ + 1), x i a b c d) = ∑ i ∈ range (n✝ + 1), e4 u ph n (x i) -/ simp only [sum_range_succ, e4add, *]
end
lemma tG_sw (i j) : tG i j = tG j i := add_comm ..
variable [hF : Fact Facts]
lemma on5 : ON vof 5 := onf.mono (by have := f_sz; /-> this : nN = 5 + nNV ∧ 5 ≤ nM ∧ nM ≤ nN ∧ nN ≤ nNB  ⊢ 5 ≤ nN -/ omega)
lemma by_r (F : ℕ → ℕ → ℝ) : ∑ m ∈ range (nN*nN+nNT), F m (dr m) = ∑ n ∈ range nNB, ∑ x ∈ range (dcnt n), F (doff n + x) n := by
  obtain ⟨a, b, c, d, _⟩ := f_off
  --> a : doff 0 = 0;  b : doff nNB = nN * nN + nNT;  c : ∀ a < nNB, doff (a + 1) = doff a + dcnt a
  --> d : ∀ a < nNB, ∀ x < dcnt a, dr (doff a + x) = a;  right✝ : ∀ m < nN * nN + nNT, dl m < nNB
  rw [← b, offs doff dcnt a _ c]; /-> ⊢ ∑ i ∈ range nNB, ∑ x ∈ range (dcnt i), F (doff i + x) (dr (doff i + x)) = … -/ exact sc fun n h => sc fun x k => by rw [d n h x k]
lemma he_o (n) (k) (h : k < 5) : Sf (vof k) (he n) = 0 := by
  rw [he]; lin; rw [sc fun b hb => by rw [on5 k h b hb], Sf_of_h]; /-> ⊢ (tSf_h_of n k - ∑ i ∈ range 5, tSf_h_of n i * if k = i then 1 else 0) = 0 -/ simp [h]
lemma he_he (m n) : Sf (he m) (he n) = tQe m n := by
  rw [he]; lin; rw [sc fun b hb => by rw [he_o n b hb], he]; lin; /-> ⊢ (Sf (vh m)) (vh n) - ∑ x ∈ range 5, tSf_h_of n x * (Sf (vh m)) (vof x) - ∑ i ∈ range 5, tSf_h_of m i * 0 = tQe m n -/ simp only [mul_zero, sum_const_zero, sub_zero, Sf_h_h, Sf_h_of, tQe, mul_comm]
lemma Tm_eq {u} (one : ip u u = 1) : ∑ x ∈ range 125, ∑ y ∈ range 125, tMh x y * Tm u vof x y = cT0 + e2 u vof 5 tT2 + e4 u vof 5 tT4 := by
  unfold cT0 tT2 tT4; simp only [e2sum, e4sum, e2mul, e4mul, ← sum_add_distrib, ← mul_add]
  --> ⊢ … = ∑ x ∈ range 125, ∑ x_1 ∈ range 125, tMh x x_1 * (fT0 (x / 5 / 5) (x / 5 % 5) (x % 5) (x_1 / 5 / 5) (x_1 / 5 % 5) (x_1 % 5) + e2 u vof 5 (fT2 (x / 5 / 5) (x / 5 % 5) (x % 5) (x_1 / 5 / 5) (x_1 / 5 % 5) (x_1 % 5)) + e4 u vof 5 (fT4 (x / 5 / 5) (x / 5 % 5) (x % 5) (x_1 / 5 / 5) (x_1 / 5 % 5) (x_1 % 5)))
  have A (a b : ℕ) (ha : a < 5) (hb : b < 5) : e2 u vof 5 (fun p q => fin2 p q a b) = gam u (vof a) (vof b) := by simp [e2, fin2, ha, hb]
  have B (a b c d : ℕ) (ha : a < 5) (hb : b < 5) (hc : c < 5) (hd : d < 5) : e4 u vof 5 (fun p q r s => fin4 p q r s a b c d) = G4 u (vof a) (vof b) (vof c) (vof d) := by simp [e4, S4, fin4, ha, hb, hc, hd]
  have C (a b : ℕ) (ha : a < 5) (hb : b < 5) : Sf (vof a) (vof b) = fdl a b := on5 a ha b hb
  have (i j b k l d : ℕ) (h1 : i < 5) (h2 : j < 5) (h3 : b < 5) (h4 : k < 5) (h5 : l < 5) (h6 : d < 5) : TmV u (vof i) (vof j) (vof b) (vof k) (vof l) (vof d) = fT0 i j b k l d + e2 u vof 5 (fT2 i j b k l d) + e4 u vof 5 (fT4 i j b k l d) := by
    unfold TmV fT0 fT2 fT4; simp only [e2add, e4add, e2mul, e4mul, A, B, C, h1, h2, h3, h4, h5, h6, one]; ring
  exact sc fun x _ => sc fun y _ => congrArg _ (this _ _ _ _ _ _ (by omega) (by omega) (by omega) (by omega) (by omega) (by omega))
lemma pairs {u} (one : ip u u = 1) (L : ℕ → ℕ → ℝ) (zf : ℕ → V) (hL : ∀ i < nNB, ∀ j < nNB, tG i j = ∑ q ∈ range nNB, L q i * L q j) (hz : ∀ i < nNB, vf i = ∑ j ∈ range nNB, tG i j • zf j) :
    0 ≤ ∑ i ∈ range nNB, ∑ j ∈ range nNB, tG i j * gam u (zf i) (zf j) + 2 * Lam u xt - 2 * ∑ s ∈ range nM, gam u (vv s) (vof s) + e2 u vof nM dRa
      + e4 u vof 5 tCe / dae + (cT0 + e2 u vof 5 tT2 + e4 u vof 5 tT4) / dah := by
  obtain ⟨_, s1, s2, s3⟩ := f_sz
  --> left✝ : nN = 5 + nNV;  s1 : 5 ≤ nM;  s2 : nM ≤ nN;  s3 : nN ≤ nNB
  have lb := f_off.2.2.2.2
  --> lb : ∀ m < nN * nN + nNT, dl m < nNB
  set Ep := ∑ i ∈ range nNB, ∑ j ∈ range nNB, tG i j * gam u (zf i) (zf j) with hE
  --> ⊢ 0 ≤ Ep + 2 * Lam u xt - … + e2 u vof nM dRa + e4 u vof 5 tCe / dae + …
  obtain ⟨uq, a, b⟩ : ∃ uq : ℕ → V, (∀ m < nNB, ∑ q ∈ range nNB, L q m • uq q = vf m) ∧ ∑ q ∈ range nNB, gam u (uq q) (uq q) = Ep := by
    refine ⟨fun q => ∑ i ∈ range nNB, L q i • zf i, fun m h => ?_, ?_⟩
    --> m : ℕ;  h : m < nNB  ⊢ ∑ q ∈ range nNB, L q m • (fun q => ∑ i ∈ range nNB, L q i • zf i) q = vf m
    · simp only [smul_sum, smul_smul]; rw [hz m h, sum_comm]; /-> ⊢ ∑ y ∈ range nNB, ∑ x ∈ range nNB, (L x m * L x y) • zf y = ∑ j ∈ range nNB, tG m j • zf j -/ exact sc fun j k => by rw [hL m h j k, sum_smul]
    --> ⊢ ∑ q ∈ range nNB, ((gam u) ((fun q => ∑ i ∈ range nNB, L q i • zf i) q)) ((fun q => ∑ i ∈ range nNB, L q i • zf i) q) = Ep
    simp only [bil]; rw [← sum_comm_cycle]; /-> ⊢ ∑ x ∈ range nNB, ∑ y ∈ range nNB, ∑ z ∈ range nNB, L z x * ((gam u) (zf x)) (zf y) * L z y = Ep -/ exact sc fun i h => sc fun j k => by rw [hL i h j k, sum_mul]; /-> i : ℕ;  h : i < nNB;  j : ℕ;  k : j < nNB  ⊢ ∑ z ∈ range nNB, L z i * ((gam u) (zf i)) (zf j) * L z j = ∑ i_1 ∈ range nNB, L i_1 i * L i_1 j * ((gam u) (zf i)) (zf j) -/ exact sc fun _ _ => by ring
  let cf := fun q i j m => dc m i j * L q (dl m)
  let Te := fun q i j => ∑ m ∈ range (nN*nN+nNT), cf q i j m • he (dr m)
  let th := fun q i j b => ∑ m ∈ range (nN*nN+nNT), cf q i j m * tSf_h_of (dr m) b
  have K (i j k l : ℕ) (Q : ℕ → ℕ → ℝ) : ∑ q ∈ range nNB, ∑ m ∈ range (nN*nN+nNT), ∑ m' ∈ range (nN*nN+nNT), cf q i j m * Q (dr m) (dr m') * cf q k l m' = ∑ m ∈ range (nN*nN+nNT), dc m i j * ∑ n ∈ range nNB, tGt k l (dl m) n * Q (dr m) n := by
    rw [← sum_comm_cycle]; refine sc fun m h => ?_
    --> m : ℕ;  h : m < nN * nN + nNT
    --> ⊢ ∑ y ∈ range (nN * nN + nNT), ∑ z ∈ range nNB, cf z i j m * Q (dr m) (dr y) * cf z k l y = …
    simp only [tGt, sum_mul]; rw [← by_r fun m' n => dc m' k l * tG (dl m) (dl m') * Q (dr m) n, mul_sum]
    --> ⊢ … = ∑ i_1 ∈ range (nN * nN + nNT), dc m i j * (dc i_1 k l * tG (dl m) (dl i_1) * Q (dr m) (dr i_1))
    refine sc fun m' h' => ?_; rw [hL _ (lb m h) _ (lb m' h')]; simp only [mul_sum, sum_mul, cf]; /-> m' : ℕ;  h' : m' < nN * nN + nNT  ⊢ ∑ x ∈ range nNB, dc m i j * L x (dl m) * Q (dr m) (dr m') * (dc m' k l * L x (dl m')) = ∑ i_1 ∈ range nNB, dc m i j * (dc m' k l * (L i_1 (dl m) * L i_1 (dl m')) * Q (dr m) (dr m')) -/ exact sc fun _ _ => by ring
  have X := sum_nonneg fun q (_ : q ∈ range nNB) => T2e (u := u) on5 (uq q) (Te q) (fun i j k h => by simp only [Te]; lin; simp only [he_o _ k h, mul_zero, sum_const_zero]) f_pos.2.1
  --> X : 0 ≤ ∑ i ∈ range nNB, (dae * ((gam u) (uq i)) (uq i) + 2 * ∑ i_1 ∈ range 5, ∑ j ∈ range 5, G4 u (vof i_1) (vof j) (uq i) (Te i i_1 j) + ((e4 u vof 5 fun i_1 j k l => (Sf (Te i i_1 j)) (Te i k l)) + 53 * ∑ i_1 ∈ range 5, ∑ j ∈ range 5, ((gam u) (Te i i_1 j)) (Te i i_1 j)) / dae)
  have Y := sum_nonneg fun q (_ : q ∈ range nNB) => T2h (u := u) on5 (uq q) (th q) f_pos.2.2.1
  --> Y : 0 ≤ ∑ i ∈ range nNB, (dah * ((gam u) (uq i)) (uq i) + 2 * (∑ i_1 ∈ range 5, ∑ j ∈ range 5, G4 u (vof i_1) (vof j) (uq i) (∑ b ∈ range 5, th i i_1 j b • vof b) - ∑ i_1 ∈ range 5, ∑ j ∈ range 5, (2 * th i i_1 j j - th i j i_1 j) * ((gam u) (uq i)) (vof i_1)) + (∑ x ∈ range 125, ∑ y ∈ range 125, th i (x / 5 / 5) (x / 5 % 5) (x % 5) * Tm u vof x y * th i (y / 5 / 5) (y / 5 % 5) (y % 5)) / dah)
  rw [sum_add_distrib, sum_add_distrib, ← sum_div, ← mul_sum, ← mul_sum, b] at X Y
  --> X : 0 ≤ dae * Ep + 2 * ∑ i ∈ range nNB, … + (∑ i ∈ range nNB, …) / dae
  --> Y : 0 ≤ dah * Ep + 2 * ∑ i ∈ range nNB, … + (∑ i ∈ range nNB, ∑ x ∈ range 125, …) / dah
  rw [sum_add_distrib, ← mul_sum, ← e4sum] at X; rw [sum_sub_distrib] at Y
  --> X : 0 ≤ … + ((e4 u vof 5 fun a b c d => ∑ i ∈ range nNB, (Sf (Te i a b)) (Te i c d)) + 53 * ∑ i ∈ range nNB, …) / dae
  --> Y : 0 ≤ dah * Ep + 2 * (∑ x ∈ range nNB, ∑ i ∈ range 5, ∑ j ∈ range 5, G4 u (vof i) (vof j) (uq x) (∑ b ∈ range 5, th x i j b • vof b) - ∑ x ∈ range nNB, ∑ i ∈ range 5, ∑ j ∈ range 5, (2 * th x i j j - th x j i j) * ((gam u) (uq x)) (vof i)) + …
  have c1 (i j k l : ℕ) : ∑ q ∈ range nNB, Sf (Te q i j) (Te q k l) = tCe i j k l := by simp only [Te, bil, he_he]; /-> ⊢ ∑ x ∈ range nNB, ∑ x_1 ∈ range (nN * nN + nNT), ∑ x_2 ∈ range (nN * nN + nNT), cf x i j x_1 * tQe (dr x_1) (dr x_2) * cf x k l x_2 = tCe i j k l -/ exact K i j k l tQe
  have c2 : ∑ q ∈ range nNB, ∑ i ∈ range 5, ∑ j ∈ range 5, gam u (Te q i j) (Te q i j) = ∑ m ∈ range nNB, ∑ n ∈ range nNB, tKd m n * gam u (he m) (he n) := by
    simp only [tKd, sum_mul]; rw [← sum_comm_cycle]; symm; rw [sum_comm_cycle]; refine sc fun i _ => ?_; rw [sum_comm_cycle]; refine sc fun j _ => ?_
    --> i : ℕ;  x✝¹ : i < 5;  j : ℕ;  x✝ : j < 5
    --> ⊢ ∑ x ∈ range nNB, ∑ y ∈ range nNB, ∑ i_1 ∈ range (dcnt x), dc (doff x + i_1) i j * tGt i j (dl (doff x + i_1)) y * ((gam u) (he x)) (he y) = ∑ z ∈ range nNB, ((gam u) (Te z i j)) (Te z i j)
    simp only [Te, bil]; rw [K i j i j fun m n => gam u (he m) (he n), by_r fun m r => dc m i j * ∑ n ∈ range nNB, tGt i j (dl m) n * gam u (he r) (he n)]
    --> ⊢ … = ∑ n ∈ range nNB, ∑ x ∈ range (dcnt n), dc (doff n + x) i j * ∑ n_1 ∈ range nNB, tGt i j (dl (doff n + x)) n_1 * ((gam u) (he n)) (he n_1)
    refine sc fun m _ => ?_; rw [sum_comm]; /-> m : ℕ;  x✝ : m < nNB  ⊢ ∑ y ∈ range (dcnt m), ∑ x ∈ range nNB, dc (doff m + y) i j * tGt i j (dl (doff m + y)) x * ((gam u) (he m)) (he x) = ∑ x ∈ range (dcnt m), dc (doff m + x) i j * ∑ n ∈ range nNB, tGt i j (dl (doff m + x)) n * ((gam u) (he m)) (he n) -/ simp only [mul_sum, mul_assoc]
  have c3 : ∑ q ∈ range nNB, ∑ x ∈ range 125, ∑ y ∈ range 125, th q (x/5/5) (x/5%5) (x%5) * Tm u vof x y * th q (y/5/5) (y/5%5) (y%5) = cT0 + e2 u vof 5 tT2 + e4 u vof 5 tT4 := by
    rw [← Tm_eq one, ← sum_comm_cycle]; refine sc fun x _ => sc fun y _ => ?_
    --> x : ℕ;  x✝¹ : x < 125;  y : ℕ;  x✝ : y < 125
    --> ⊢ ∑ z ∈ range nNB, th z (x / 5 / 5) (x / 5 % 5) (x % 5) * Tm u vof x y * th z (y / 5 / 5) (y / 5 % 5) (y % 5) = tMh x y * Tm u vof x y
    simp only [mul_right_comm _ (Tm u vof x y), ← sum_mul]; congr 1
    --> ⊢ ∑ i ∈ range nNB, th i (x / 5 / 5) (x / 5 % 5) (x % 5) * th i (y / 5 / 5) (y / 5 % 5) (y % 5) = tMh x y
    refine Eq.trans (sc fun q _ => ?_) ((K (x/5/5) (x/5%5) (y/5/5) (y/5%5) fun m n => tSf_h_of m (x%5) * tSf_h_of n (y%5)).trans (sc fun m _ => ?_))
    --> q : ℕ;  x✝ : q < nNB
    --> ⊢ th q (x / 5 / 5) (x / 5 % 5) (x % 5) * th q (y / 5 / 5) (y / 5 % 5) (y % 5) = ∑ m ∈ range (nN * nN + nNT), ∑ m' ∈ range (nN * nN + nNT), cf q (x / 5 / 5) (x / 5 % 5) m * (tSf_h_of (dr m) (x % 5) * tSf_h_of (dr m') (y % 5)) * cf q (y / 5 / 5) (y / 5 % 5) m'
    · simp only [th, sum_mul_sum]; /-> ⊢ ∑ i ∈ range (nN * nN + nNT), ∑ j ∈ range (nN * nN + nNT), cf q (x / 5 / 5) (x / 5 % 5) i * tSf_h_of (dr i) (x % 5) * (cf q (y / 5 / 5) (y / 5 % 5) j * tSf_h_of (dr j) (y % 5)) = … -/ exact sc fun _ _ => sc fun _ _ => by ring
    --> m : ℕ;  x✝ : m < nN * nN + nNT
    --> ⊢ dc m (x / 5 / 5) (x / 5 % 5) * ∑ n ∈ range nNB, tGt (y / 5 / 5) (y / 5 % 5) (dl m) n * (tSf_h_of (dr m) (x % 5) * tSf_h_of n (y % 5)) = tch x m * tZh y (dl m)
    · simp only [tch, tZh, mul_sum]; /-> ⊢ ∑ i ∈ range nNB, dc m (x / 5 / 5) (x / 5 % 5) * (tGt (y / 5 / 5) (y / 5 % 5) (dl m) i * (tSf_h_of (dr m) (x % 5) * tSf_h_of i (y % 5))) = ∑ i ∈ range nNB, dc m (x / 5 / 5) (x / 5 % 5) * tSf_h_of (dr m) (x % 5) * (tGt (y / 5 / 5) (y / 5 % 5) (dl m) i * tSf_h_of i (y % 5)) -/ exact sc fun _ _ => by ring
  have c4 : ∑ q ∈ range nNB, ∑ i ∈ range 5, ∑ j ∈ range 5, (2 * th q i j j - th q j i j) * gam u (uq q) (vof i) = ∑ s ∈ range nM, gam u (vv s) (vof s) := by
    simp only [vv, ite_l]; lin; rw [sum_cut s1, sum_comm]; refine sc fun i _ => ?_
    --> i : ℕ;  x✝ : i < 5
    --> ⊢ ∑ x ∈ range nNB, ∑ j ∈ range 5, (2 * th x i j j - th x j i j) * ((gam u) (uq x)) (vof i) = ∑ x ∈ range (nN * nN + nNT), tvm i x * ((gam u) (vf (dl x))) (vof i)
    simp only [th, mul_sum, ← sum_sub_distrib, sum_mul]; rw [sum_comm_cycle]; refine sc fun m h => ?_
    --> m : ℕ;  h : m < nN * nN + nNT
    --> ⊢ ∑ x ∈ range nNB, ∑ y ∈ range 5, (2 * (cf x i y m * tSf_h_of (dr m) y) - cf x y i m * tSf_h_of (dr m) y) * ((gam u) (uq x)) (vof i) = tvm i m * ((gam u) (vf (dl m))) (vof i)
    rw [← a _ (lb m h), sum_comm]; lin; rw [tvm, sum_mul_sum]; /-> ⊢ ∑ y ∈ range 5, ∑ x ∈ range nNB, … = ∑ i_1 ∈ range 5, ∑ j ∈ range nNB, (2 * dc m i i_1 - dc m i_1 i) * tSf_h_of (dr m) i_1 * (L j (dl m) * ((gam u) (uq j)) (vof i)) -/ exact sc fun _ _ => sc fun _ _ => by simp only [cf]; /-> x✝² : x✝³ < 5;  x✝ : x✝¹ < nNB  ⊢ (2 * (dc m i x✝³ * L x✝¹ (dl m) * tSf_h_of (dr m) x✝³) - dc m x✝³ i * L x✝¹ (dl m) * tSf_h_of (dr m) x✝³) * ((gam u) (uq x✝¹)) (vof i) = (2 * dc m i x✝³ - dc m x✝³ i) * tSf_h_of (dr m) x✝³ * (L x✝¹ (dl m) * ((gam u) (uq x✝¹)) (vof i)) -/ ring
  have c5 : ∑ q ∈ range nNB, ∑ i ∈ range 5, ∑ j ∈ range 5, G4 u (vof i) (vof j) (uq q) (Te q i j) + ∑ q ∈ range nNB, ∑ i ∈ range 5, ∑ j ∈ range 5, G4 u (vof i) (vof j) (uq q) (∑ b ∈ range 5, th q i j b • vof b) = Lam u xt := by
    have (q i j : ℕ) : Te q i j + ∑ b ∈ range 5, th q i j b • vof b = ∑ m ∈ range (nN*nN+nNT), cf q i j m • vh (dr m) := by
      simp only [Te, th, he, smul_sub, sum_sub_distrib, smul_sum, sum_smul, smul_smul]; /-> ⊢ ∑ x ∈ range (nN * nN + nNT), cf q i j x • vh (dr x) - ∑ x ∈ range (nN * nN + nNT), ∑ x_1 ∈ range 5, (cf q i j x * tSf_h_of (dr x) x_1) • vof x_1 + ∑ x ∈ range 5, ∑ i_1 ∈ range (nN * nN + nNT), (cf q i j i_1 * tSf_h_of (dr i_1) x) • vof x = … -/ rw [sum_comm (s := range 5), sub_add_cancel]
    simp only [← sum_add_distrib, G4, ← map_add, ← TensorProduct.tmul_add, this]; rw [← sum_comm_cycle]; refine sc fun i _ => sc fun j _ => ?_
    --> i : ℕ;  x✝¹ : i < 5;  j : ℕ;  x✝ : j < 5
    --> ⊢ ∑ z ∈ range nNB, ((G2 u) (vof i ⊗ₜ[ℝ] vof j)) (uq z ⊗ₜ[ℝ] ∑ m ∈ range (nN * nN + nNT), cf z i j m • vh (dr m)) = ((G2 u) (vof i ⊗ₜ[ℝ] vof j)) (xt i j)
    rw [← map_sum]; congr 1; simp only [TensorProduct.tmul_sum]; rw [sum_comm]; refine sc fun m h => ?_
    --> m : ℕ;  h : m < nN * nN + nNT
    --> ⊢ ∑ x ∈ range nNB, uq x ⊗ₜ[ℝ] (cf x i j m • vh (dr m)) = dc m i j • vf (dl m) ⊗ₜ[ℝ] vh (dr m)
    rw [← a _ (lb m h), TensorProduct.sum_tmul, smul_sum]; /-> ⊢ … = ∑ x ∈ range nNB, dc m i j • (L x (dl m) • uq x) ⊗ₜ[ℝ] vh (dr m) -/ exact sc fun q _ => by rw [TensorProduct.tmul_smul, ← TensorProduct.smul_tmul', smul_smul]
  have cg (n : ℕ) (A Z : ℕ → ℕ → ℝ) (v : ℕ → V) (h : ∀ a < n, v a = ∑ i ∈ range nNB, Z a i • zf i) : ∑ i ∈ range nNB, ∑ j ∈ range nNB, (∑ a ∈ range n, Z a i * ∑ b ∈ range n, A a b * Z b j) * gam u (zf i) (zf j) = ∑ a ∈ range n, ∑ b ∈ range n, A a b * gam u (v a) (v b) := by
    simp only [mul_sum, sum_mul]; rw [sum_comm_cycle]; refine sc fun a ha => ?_; rw [sum_comm_cycle]; refine sc fun b hb => ?_
    --> a : ℕ;  ha : a < n;  b : ℕ;  hb : b < n
    --> ⊢ ∑ x ∈ range nNB, ∑ y ∈ range nNB, Z a x * (A a b * Z b y) * ((gam u) (zf x)) (zf y) = A a b * ((gam u) (v a)) (v b)
    rw [h a ha, h b hb, bil]; simp only [mul_sum]; /-> ⊢ … = ∑ x ∈ range nNB, ∑ i ∈ range nNB, A a b * (Z a x * ((gam u) (zf x)) (zf i) * Z b i) -/ exact sc fun _ _ => sc fun _ _ => by ring
  have r1 := cg nM dRa tG vof fun a h => by rw [← hz a (by omega), vf, if_pos (by omega)]
  --> r1 : ∑ i ∈ range nNB, ∑ j ∈ range nNB, (∑ a ∈ range nM, tG a i * ∑ b ∈ range nM, dRa a b * tG b j) * ((gam u) (zf i)) (zf j) = ∑ a ∈ range nM, ∑ b ∈ range nM, dRa a b * ((gam u) (vof a)) (vof b)
  have r2 := cg nNB tKd (fun n i => thG i n) he fun n h => by
    --> n : ℕ;  h : n < nNB  ⊢ he n = ∑ i ∈ range nNB, thG i n • zf i
    simp only [thG, add_smul, sum_add_distrib, sum_smul]; rw [← hz n h, sum_comm, sc (g := fun s => tce n s • vof s) fun s k => by
      --> s : ℕ;  k : s < nN  ⊢ ∑ x ∈ range nNB, (tce n s * tG s x) • zf x = tce n s • vof s
      simp only [mul_smul, ← smul_sum]; /-> ⊢ tce n s • ∑ x ∈ range nNB, tG s x • zf x = tce n s • vof s -/ rw [← hz s (by omega), vf, if_pos k]]
    --> ⊢ he n = vf n + ∑ i ∈ range nN, tce n i • vof i
    simp only [tce, sub_smul, sum_sub_distrib, ite_smul, zero_smul, sum_cut (s1.trans s2), he, vh, vf, tPn, neg_smul, sum_neg_distrib, mul_smul, ← smul_sum]
    --> ⊢ (if n < nN then vof n else vb n + ∑ x ∈ range nN, tPr n x • vof x) - ∑ b ∈ range 5, tSf_h_of n b • vof b = (if n < nN then vof n else vb n + -∑ x ∈ range nN, tPr n x • vof x) + (2 • ∑ x ∈ range nN, tPr n x • vof x - ∑ i ∈ range 5, tSf_h_of n i • vof i)
    split_ifs with k; (simp [tPr, k]; abel); /-> k : ¬n < nN  ⊢ … - ∑ b ∈ range 5, tSf_h_of n b • vof b = … + … -/ module
  --> r2 : ∑ i ∈ range nNB, ∑ j ∈ range nNB, (∑ a ∈ range nNB, thG i a * ∑ b ∈ range nNB, tKd a b * thG j b) * ((gam u) (zf i)) (zf j) = ∑ a ∈ range nNB, ∑ b ∈ range nNB, tKd a b * ((gam u) (he a)) (he b)
  have r := Psd.form f_rem (gam u) (gam_comm u) (gam_nn u) zf
  --> r : 0 ≤ ∑ i ∈ range nNB, ∑ j ∈ range nNB, ((1 - dae - dah) * tG i j + ∑ a ∈ range nM, tG a i * tRG j a - 53 / dae * ∑ m ∈ range nNB, thG i m * tKG j m) * ((gam u) (zf i)) (zf j)
  generalize hk : 1 - dae - dah = k at r
  --> k : ℝ;  hk : 1 - dae - dah = k
  --> r : 0 ≤ ∑ i ∈ range nNB, ∑ j ∈ range nNB, (k * tG i j + ∑ a ∈ range nM, tG a i * tRG j a - …) * ((gam u) (zf i)) (zf j)
  simp only [tRG, tKG, sub_mul, add_mul, sum_sub_distrib, sum_add_distrib, r1, mul_assoc (53/dae), mul_assoc k, ← mul_sum _ _ k, ← mul_sum _ _ (53/dae), r2] at r
  --> r : 0 ≤ k * ∑ i ∈ range nNB, ∑ i_1 ∈ range nNB, tG i i_1 * ((gam u) (zf i)) (zf i_1) + ∑ a ∈ range nM, ∑ b ∈ range nM, dRa a b * ((gam u) (vof a)) (vof b) - 53 / dae * ∑ a ∈ range nNB, ∑ b ∈ range nNB, tKd a b * ((gam u) (he a)) (he b)
  simp only [c1] at X; rw [c2] at X; rw [c3, c4] at Y; rw [← hk, ← hE, ← e2] at r; rw [← c5]
  --> Y : 0 ≤ dah * Ep + 2 * (… - ∑ s ∈ range nM, ((gam u) (vv s)) (vof s)) + (cT0 + e2 u vof 5 tT2 + e4 u vof 5 tT4) / dah
  --> r : 0 ≤ (1 - dae - dah) * Ep + e2 u vof nM dRa - …
  --> X : 0 ≤ … + ((e4 u vof 5 fun a b c d => tCe a b c d) + 53 * ∑ m ∈ range nNB, ∑ n ∈ range nNB, tKd m n * ((gam u) (he m)) (he n)) / dae
  --> ⊢ 0 ≤ Ep + 2 * (∑ q ∈ range nNB, ∑ i ∈ range 5, ∑ j ∈ range 5, G4 u (vof i) (vof j) (uq q) (Te q i j) + ∑ q ∈ range nNB, ∑ i ∈ range 5, ∑ j ∈ range 5, G4 u (vof i) (vof j) (uq q) (∑ b ∈ range 5, th q i j b • vof b)) - … + e2 u vof nM dRa + e4 u vof 5 tCe / dae + …
  linear_combination X + Y + r
def xi (i j : ℕ) : T2 := xdf i j + (2:ℝ) • ∑ x ∈ range nNT, dc (nN*nN+x) i j • (vg (dl (nN*nN+x)) ⊗ₜ vg (dr (nN*nN+x)))
lemma lam_xi (u) : Lam u xi = 2 * Lam u xt := by
  let B := fun (i j : ℕ) (a b : V) => G2 u (vof i ⊗ₜ vof j) (a ⊗ₜ b)
  have sw (i j a b) : B i j a b = B j i b a := G4_sw ..
  let P := fun n => ∑ s ∈ range nN, tPr n s • vof s
  let l := fun x => dl (nN*nN+x); let r := fun x => dr (nN*nN+x); let c := fun x => dc (nN*nN+x)
  have a : Lam u xdf = 2 * ∑ i ∈ range 5, ∑ j ∈ range 5, ∑ a ∈ range nN, ∑ b ∈ range nN, tY i j a b * B i j (vof a) (vof b) := by
    simp only [Lam, xdf]; lin; simp only [tX, add_mul, sum_add_distrib, two_mul]; congr 1
    --> ⊢ ∑ x ∈ range 5, ∑ x_1 ∈ range 5, ∑ x_2 ∈ range nN, ∑ x_3 ∈ range nN, tY x_1 x x_3 x_2 * ((G2 u) (vof x ⊗ₜ[ℝ] vof x_1)) (vof x_2 ⊗ₜ[ℝ] vof x_3) = …
    rw [sum_comm]; refine sc fun i _ => sc fun j _ => ?_; rw [sum_comm]; /-> i : ℕ;  x✝¹ : i < 5;  j : ℕ;  x✝ : j < 5  ⊢ ∑ y ∈ range nN, ∑ x ∈ range nN, tY i j y x * ((G2 u) (vof j ⊗ₜ[ℝ] vof i)) (vof x ⊗ₜ[ℝ] vof y) = … -/ exact sc fun _ _ => sc fun _ _ => by rw [sw]
  have b (i j : ℕ) : ∑ a ∈ range nN, ∑ b ∈ range nN, tY i j a b * B i j (vof a) (vof b) = ∑ m ∈ range (nN*nN), dc m i j * B i j (vf (dl m)) (vh (dr m)) - ∑ x ∈ range nNT, c x i j * B i j (P (l x)) (P (r x)) := by
    simp only [tY, sub_mul, sum_sub_distrib]; congr 1
    --> ⊢ ∑ x ∈ range nN, ∑ x_1 ∈ range nN, dc (x_1 * nN + x) i j * B i j (vof x) (vof x_1) = …
    · rw [flat1, sum_comm]; /-> ⊢ ∑ y ∈ range nN, ∑ x ∈ range nN, dc (y * nN + x) i j * B i j (vof x) (vof y) = ∑ i_1 ∈ range nN, ∑ j_1 ∈ range nN, dc (i_1 * nN + j_1) i j * B i j (vf (dl (i_1 * nN + j_1))) (vh (dr (i_1 * nN + j_1))) -/ exact sc fun a h => sc fun b k => by simp only [f_den a h b k, vf, vh, if_pos h, if_pos k]
    --> ⊢ ∑ x ∈ range nN, ∑ x_1 ∈ range nN, (∑ m ∈ range nNT, tcP i j x m * tPr (dr (nN * nN + m)) x_1) * B i j (vof x) (vof x_1) = …
    simp only [B, P, tmul_ex]; lin; simp only [sum_mul, mul_sum]; rw [sum_comm_cycle]; /-> ⊢ ∑ z ∈ range nNT, ∑ x ∈ range nN, ∑ y ∈ range nN, tcP i j x z * tPr (dr (nN * nN + z)) y * ((G2 u) (vof i ⊗ₜ[ℝ] vof j)) (vof x ⊗ₜ[ℝ] vof y) = ∑ x ∈ range nNT, ∑ x_1 ∈ range nN, ∑ i_1 ∈ range nN, c x i j * (tPr (l x) x_1 * (tPr (r x) i_1 * ((G2 u) (vof i ⊗ₜ[ℝ] vof j)) (vof x_1 ⊗ₜ[ℝ] vof i_1))) -/ exact sc fun _ _ => sc fun _ _ => sc fun _ _ => by simp only [tcP, c, l, r]; /-> x✝⁴ : x✝⁵ < nNT;  x✝² : x✝³ < nN;  x✝ : x✝¹ < nN  ⊢ dc (nN * nN + x✝⁵) i j * tPr (dl (nN * nN + x✝⁵)) x✝³ * tPr (dr (nN * nN + x✝⁵)) x✝¹ * ((G2 u) (vof i ⊗ₜ[ℝ] vof j)) (vof x✝³ ⊗ₜ[ℝ] vof x✝¹) = dc (nN * nN + x✝⁵) i j * (tPr (dl (nN * nN + x✝⁵)) x✝³ * (tPr (dr (nN * nN + x✝⁵)) x✝¹ * ((G2 u) (vof i ⊗ₜ[ℝ] vof j)) (vof x✝³ ⊗ₜ[ℝ] vof x✝¹))) -/ ring
  have d : ∑ i ∈ range 5, ∑ j ∈ range 5, ∑ x ∈ range nNT, c x i j * B i j (vg (l x)) (P (r x)) = ∑ i ∈ range 5, ∑ j ∈ range 5, ∑ x ∈ range nNT, c x i j * B i j (P (l x)) (vg (r x)) := by
    rw [sum_comm]; refine sc fun i hi => sc fun j hj => ?_; rw [← invol dsw fun x h => (f_sw x h).1]; refine sc fun x h => ?_
    --> i : ℕ;  hi : i < 5;  j : ℕ;  hj : j < 5;  x : ℕ;  h : x < nNT
    --> ⊢ c (dsw x) j i * B j i (vg (l (dsw x))) (P (r (dsw x))) = c x i j * B i j (P (l x)) (vg (r x))
    obtain ⟨_, _, _, p, q, s⟩ := f_sw x h
    --> left✝² : dsw x < nNT ∧ dsw (dsw x) = x;  left✝¹ : nN ≤ dl (nN * nN + x)
    --> left✝ : nN ≤ dr (nN * nN + x);  p : dl (nN * nN + dsw x) = dr (nN * nN + x)
    --> q : dr (nN * nN + dsw x) = dl (nN * nN + x)
    --> s : ∀ i < 5, ∀ j < 5, dc (nN * nN + dsw x) i j = dc (nN * nN + x) j i
    rw [sw]; /-> ⊢ c (dsw x) j i * B i j (P (r (dsw x))) (vg (l (dsw x))) = c x i j * B i j (P (l x)) (vg (r x)) -/ simp only [c, l, r, p, q, s j hj i hi]
  have e (i j : ℕ) : G2 u (vof i ⊗ₜ vof j) (xt i j) = ∑ m ∈ range (nN*nN), dc m i j * B i j (vf (dl m)) (vh (dr m)) + ∑ x ∈ range nNT, (c x i j * B i j (vg (l x)) (vg (r x)) + c x i j * B i j (vg (l x)) (P (r x)) - c x i j * B i j (P (l x)) (vg (r x)) - c x i j * B i j (P (l x)) (P (r x))) := by
    rw [xt]; lin; rw [sum_range_add]; refine congrArg _ (sc fun x h => ?_)
    --> x : ℕ;  h : x < nNT
    --> ⊢ dc (nN * nN + x) i j * ((G2 u) (vof i ⊗ₜ[ℝ] vof j)) (vf (dl (nN * nN + x)) ⊗ₜ[ℝ] vh (dr (nN * nN + x))) = … - c x i j * B i j (P (l x)) (P (r x))
    obtain ⟨_, p, q, _⟩ := f_sw x h
    --> left✝ : dsw x < nNT ∧ dsw (dsw x) = x;  p : nN ≤ dl (nN * nN + x);  q : nN ≤ dr (nN * nN + x)
    --> right✝ : dl (nN * nN + dsw x) = dr (nN * nN + x) ∧ dr (nN * nN + dsw x) = dl (nN * nN + x) ∧ ∀ i < 5, ∀ j < 5, dc (nN * nN + dsw x) i j = dc (nN * nN + x) j i
    rw [show vf (dl (nN*nN+x)) = vg (l x) - P (l x) by simp [vf, p.not_gt, tPn, P, l, vb, sub_eq_add_neg], show vh (dr (nN*nN+x)) = vg (r x) + P (r x) from if_neg q.not_gt]
    --> ⊢ dc (nN * nN + x) i j * ((G2 u) (vof i ⊗ₜ[ℝ] vof j)) ((vg (l x) - P (l x)) ⊗ₜ[ℝ] (vg (r x) + P (r x))) = …
    simp only [TensorProduct.sub_tmul, TensorProduct.tmul_add, map_add, map_sub, B, c]; ring
  have f : Lam u xi = Lam u xdf + 2 * ∑ i ∈ range 5, ∑ j ∈ range 5, ∑ x ∈ range nNT, c x i j * B i j (vg (l x)) (vg (r x)) := by
    simp only [Lam, xi]; lin; simp only [sum_add_distrib, mul_sum]; /-> ⊢ ∑ x ∈ range 5, ∑ x_1 ∈ range 5, ((G2 u) (vof x ⊗ₜ[ℝ] vof x_1)) (xdf x x_1) + ∑ x ∈ range 5, ∑ x_1 ∈ range 5, ∑ i ∈ range nNT, 2 * (dc (nN * nN + i) x x_1 * ((G2 u) (vof x ⊗ₜ[ℝ] vof x_1)) (vg (dl (nN * nN + i)) ⊗ₜ[ℝ] vg (dr (nN * nN + i)))) = ∑ x ∈ range 5, ∑ x_1 ∈ range 5, ((G2 u) (vof x ⊗ₜ[ℝ] vof x_1)) (xdf x x_1) + ∑ x ∈ range 5, ∑ x_1 ∈ range 5, ∑ i ∈ range nNT, 2 * (c i x x_1 * B x x_1 (vg (l i)) (vg (r i))) -/ rfl
  rw [f, a]; simp only [Lam, e, b, sum_add_distrib, sum_sub_distrib]; linarith
lemma Rp_eq (i j) (m) (hm : m < nN) (n) (hn : n < nN) : Wf Wr_adm (vq m ⊗ₜ vq n) (xi i j) = tRp m n i j := by
  rw [xi]; lin; rw [l4f_eq i j m hm n hn, tRp]; /-> ⊢ l4f m n i j + 2 * ∑ x ∈ range nNT, dc (nN * nN + x) i j * ((Wf Wr_adm) (vq m ⊗ₜ[ℝ] vq n)) (vg (dl (nN * nN + x)) ⊗ₜ[ℝ] vg (dr (nN * nN + x))) = l4f m n i j + 2 * ∑ x ∈ range nNT, dc (nN * nN + x) i j * BeX x (m * nN + n) -/ simp only [BeX_eq, FeX, dm hn, ← Wr4, vq, Wf_comm _ (vg m ⊗ₜ vg n)]
lemma xx_eq (i j k l) : Wf Wr_adm (xi i j) (xi k l) = txx i j k l := by
  rw [xi, xdf_ao]; lin; refine congrArg₂ _ (sc fun a h => sc fun b h' => by rw [Rp_eq _ _ a h b h']) (congrArg _ (sc fun x _ => congrArg _ ?_))
  --> x : ℕ;  x✝ : x < nNT
  --> ⊢ ((Wf Wr_adm) (vg (dl (nN * nN + x)) ⊗ₜ[ℝ] vg (dr (nN * nN + x)))) (xi k l) = tRt x k l
  rw [xi, xdf_ao]; lin; simp only [vq, Wr4]; /-> ⊢ ∑ x_1 ∈ range nN, ∑ x_2 ∈ range nN, l2f k l x_1 x_2 * fR4 (dl (nN * nN + x)) x_1 (dr (nN * nN + x)) x_2 + 2 * ∑ x_1 ∈ range nNT, dc (nN * nN + x_1) k l * fR4 (dl (nN * nN + x)) (dl (nN * nN + x_1)) (dr (nN * nN + x)) (dr (nN * nN + x_1)) = tRt x k l -/ exact congrArg₂ _ (sc fun a _ => sc fun b h => by simp only [BeX_eq, FeX, dm h]) rfl
def ch (p : ℕ) : T2 := vof (p/nM) ⊗ₜ vof (p%nM)
lemma ea_eq (i j a) : Wf Wr_adm (ch a) (xi i j) = tea i j a := by
  rw [ch, vof, vof, tmul_ex]; lin; /-> ⊢ ∑ x ∈ range nN, tCf (a / nM) x * ∑ x_1 ∈ range nN, tCf (a % nM) x_1 * ((Wf Wr_adm) (vq x ⊗ₜ[ℝ] vq x_1)) (xi i j) = tea i j a -/ exact sc fun m h => congrArg _ (sc fun n k => by rw [Rp_eq i j m h n k])
lemma zrz (p q) : fZRZ p q = ∑ a ∈ range (nM*nM), ∑ b ∈ range (nM*nM), fZa a p * fRh a b * fZa b q := by
  have : 67108864 * ((∑ a ∈ range (nM*nM), tZn p a * (tN1 q a/67108864) : ℕ) : ℝ) + (∑ a ∈ range (nM*nM), tZn p a * (tN1 q a%67108864) : ℕ) = (∑ a ∈ range (nM*nM), tZn p a * tN1 q a : ℕ) := by
    norm_cast; rw [mul_sum, ← sum_add_distrib]; /-> ⊢ ∑ x ∈ range (nM * nM), (67108864 * (tZn p x * (tN1 q x / 67108864)) + tZn p x * (tN1 q x % 67108864)) = ∑ a ∈ range (nM * nM), tZn p a * tN1 q a -/ exact sc fun a _ => by rw [mul_left_comm, ← mul_add, Nat.div_add_mod]
  rw [fZRZ, this, tsZ, tsZ, mul_assoc (16777216:ℝ), sum_mul_sum]; simp only [ts1, ts2, tsR, tN1]; push_cast
  --> ⊢ dsc 0 * dsc 0 * dsc 1 * (∑ x ∈ range (nM * nM), ↑(tZn p x) * ∑ x_1 ∈ range (nM * nM), ↑(tRn x x_1) * ↑(tZn q x_1) - 65536 * ∑ x ∈ range (nM * nM), ∑ x_1 ∈ range (nM * nM), ↑(tRn x x_1) * ↑(tZn q x_1) - 65536 * ∑ x ∈ range (nM * nM), (↑(tZn p x) - 65536) * ∑ x_1 ∈ range (nM * nM), ↑(tRn x x_1) - 16777216 * ∑ i ∈ range (nM * nM), ∑ j ∈ range (nM * nM), (↑(tZn p i) - 65536) * (↑(tZn q j) - 65536)) = …
  simp only [mul_sum, ← sum_sub_distrib]; /-> ⊢ ∑ x ∈ range (nM * nM), ∑ i ∈ range (nM * nM), dsc 0 * dsc 0 * dsc 1 * (↑(tZn p x) * (↑(tRn x i) * ↑(tZn q i)) - 65536 * (↑(tRn x i) * ↑(tZn q i)) - 65536 * ((↑(tZn p x) - 65536) * ↑(tRn x i)) - 16777216 * ((↑(tZn p x) - 65536) * (↑(tZn q i) - 65536))) = … -/ exact sc fun _ _ => sc fun _ _ => by simp only [fZa, fRh]; /-> x✝² : x✝³ < nM * nM;  x✝ : x✝¹ < nM * nM  ⊢ dsc 0 * dsc 0 * dsc 1 * (↑(tZn p x✝³) * (↑(tRn x✝³ x✝¹) * ↑(tZn q x✝¹)) - 65536 * (↑(tRn x✝³ x✝¹) * ↑(tZn q x✝¹)) - 65536 * ((↑(tZn p x✝³) - 65536) * ↑(tRn x✝³ x✝¹)) - 16777216 * ((↑(tZn p x✝³) - 65536) * (↑(tZn q x✝¹) - 65536))) = (↑(tZn p x✝³) - 65536) * dsc 0 * ((↑(tRn x✝³ x✝¹) - 16777216) * dsc 1) * ((↑(tZn q x✝¹) - 65536) * dsc 0) -/ ring
lemma short {u} (sec : Sec 10 u) {W} (hW : Adm W) (h : ∀ z : Space × Space, z.1 ≠ z.2 → 0 < Wr z ∧ 1 ≤ Wr z * W z) : 2 * Lam u xi + e4 u vof nM (fun p q r s => tWb (p*nM+q) (r*nM+s)) ≤ P2 u W := by
  let y := fun p => if p/nM < 5 ∧ p%nM < 5 then xi (p/nM) (p%nM) else 0
  let z := fun p => ∑ a ∈ range (nM*nM), fZa a p • ch a
  have A := bazley sec hW Wr_adm h (range (nM*nM)) (fun p => z p + y p) ch
  --> A : 2 * ∑ p ∈ range (nM * nM), ((G2 u) (ch p)) (z p + y p) - ∑ p ∈ range (nM * nM), ∑ q ∈ range (nM * nM), ((Wf Wr_adm) (z q + y q)) (z p + y p) * ((G2 u) (ch p)) (ch q) ≤ P2 u W
  have B := (Psd.cong f_R (nM*nM) fZa).form (G2 u) (G2_comm u) (G2_nn u) ch
  --> B : 0 ≤ ∑ i ∈ range (nM * nM), ∑ j ∈ range (nM * nM), (∑ a ∈ range (nM * nM), ∑ b ∈ range (nM * nM), fZa a i * (fRh a b - fWr (a / nM) (a % nM) (b / nM) (b % nM)) * fZa b j) * ((G2 u) (ch i)) (ch j)
  have C : Lam u xi = ∑ p ∈ range (nM*nM), G2 u (ch p) (y p) := by
    refine Eq.trans ?_ (flat nM nM fun i j => G2 u (vof i ⊗ₜ vof j) (if i < 5 ∧ j < 5 then xi i j else 0)).symm
    --> ⊢ Lam u xi = ∑ i ∈ range nM, ∑ j ∈ range nM, ((G2 u) (vof i ⊗ₜ[ℝ] vof j)) (if i < 5 ∧ j < 5 then xi i j else 0)
    simp only [ite_and, apply_ite (G2 u _), map_zero, sum_ite_irrel, sum_const_zero, sum_cut f_sz.2.1, Lam]
  have D : e4 u vof nM (fun p q r s => tWb (p*nM+q) (r*nM+s)) = ∑ p ∈ range (nM*nM), ∑ q ∈ range (nM*nM), tWb p q * G2 u (ch p) (ch q) := by
    simp only [flat1]; /-> ⊢ … = ∑ i ∈ range nM, ∑ j ∈ range nM, ∑ i_1 ∈ range nM, ∑ j_1 ∈ range nM, tWb (i * nM + j) (i_1 * nM + j_1) * ((G2 u) (ch (i * nM + j))) (ch (i_1 * nM + j_1)) -/ exact S4e fun p _ q a r _ s b => by simp only [ch, dm a, dm b, G4]
  have E (p q : ℕ) : tWb p q = 2 * fZa q p - fZRZ p q - 2 * Wf Wr_adm (z p) (y q) - Wf Wr_adm (y p) (y q) := by
    simp only [tWb, y, z]; split_ifs <;> lin <;> (try simp only [ea_eq, xx_eq]) <;> ring
  have F (p q : ℕ) : ∑ a ∈ range (nM*nM), ∑ b ∈ range (nM*nM), fZa a p * (fRh a b - fWr (a/nM) (a%nM) (b/nM) (b%nM)) * fZa b q = fZRZ p q - Wf Wr_adm (z p) (z q) := by
    simp only [zrz, z, bil, ch, fWr_eq, mul_sub, sub_mul, sum_sub_distrib]
  have G (p : ℕ) : G2 u (ch p) (z p) = ∑ q ∈ range (nM*nM), fZa q p * G2 u (ch p) (ch q) := by simp only [z]; /-> ⊢ ((G2 u) (ch p)) (∑ a ∈ range (nM * nM), fZa a p • ch a) = … -/ lin
  clear_value y z
  have H : ∑ p ∈ range (nM*nM), ∑ q ∈ range (nM*nM), Wf Wr_adm (y p) (z q) * G2 u (ch p) (ch q) = ∑ p ∈ range (nM*nM), ∑ q ∈ range (nM*nM), Wf Wr_adm (z p) (y q) * G2 u (ch p) (ch q) := by
    rw [sum_comm]; /-> ⊢ ∑ y_1 ∈ range (nM * nM), ∑ x ∈ range (nM * nM), ((Wf Wr_adm) (y x)) (z y_1) * ((G2 u) (ch x)) (ch y_1) = … -/ exact sc fun _ _ => sc fun _ _ => by rw [Wf_comm, G2_comm]
  rw [sc (f := fun p => ∑ q ∈ range (nM*nM), Wf Wr_adm (z q + y q) (z p + y p) * G2 u (ch p) (ch q)) fun p _ => sc fun q _ => by rw [Wf_comm]] at A
  --> A : … - ∑ i ∈ range (nM * nM), ∑ i_1 ∈ range (nM * nM), ((Wf Wr_adm) (z i + y i)) (z i_1 + y i_1) * ((G2 u) (ch i)) (ch i_1) ≤ P2 u W
  simp only [map_add, LinearMap.add_apply, add_mul, sum_add_distrib, G] at A
  simp only [F, sub_mul, sum_sub_distrib] at B
  --> B : 0 ≤ ∑ x ∈ range (nM * nM), ∑ x_1 ∈ range (nM * nM), fZRZ x x_1 * ((G2 u) (ch x)) (ch x_1) - ∑ x ∈ range (nM * nM), ∑ x_1 ∈ range (nM * nM), ((Wf Wr_adm) (z x)) (z x_1) * ((G2 u) (ch x)) (ch x_1)
  rw [C, D]; simp only [E, sub_mul, sum_sub_distrib, mul_assoc, ← mul_sum]; linarith
end BH
end
noncomputable section
namespace BH
open MeasureTheory Finset Numerics Real
open scoped TensorProduct
set_option maxHeartbeats 1000000
variable [hF : Fact Facts]
lemma long {u} (st : St u) : 2 * ip (rho Ua u) u - ∑ l ∈ range nNA, dcL l^2 - 2 * ∑ s ∈ range nM, gam u (vFc s) (vof s)
    - (e2 u vof nM (fun a b => ∑ c ∈ range nM, tA2 c a c b) + e4 u vof nM fun q r p s => tA2 p q r s) ≤ P2 u (fun z => rad (drn 3) (tra 3) (fun k => -drc 3 k) ‖z.1-z.2‖) + 10 * ∑ k ∈ range (drn 3), -drc 3 k := by
  obtain ⟨_, _, _, _, _, p, q⟩ := f_pos
  --> left✝⁴ : 0 < cTh;  left✝³ : 0 < dae;  left✝² : 0 < dah;  left✝¹ : ∀ w < 2, 0 < deps w
  --> left✝ : ∀ c < nNC, 0 < dcc c;  p : ∀ k < drn 3, drc 3 k < 0
  --> q : ∀ j < nNA, dcl j < drn 3 ∧ dD (nNB + (nNC + j)) = drd 3 (dcl j)
  obtain ⟨w, hw, _⟩ := st.sli
  --> w : Bool → Cf 9 → V;  hw : ∀ (s : Bool) (l : Fin 9 → X) (x : Space), u.f 10 (cs (x, s) l) = (w s l) x
  --> right✝ : ∀ (s : Bool) (l : Cf 9), HasCompactSupport ⇑(w s l)
  refine le_trans ?_ (gtype st (drn 3) nNA (tra 3) (fun k => -drc 3 k) (trap 3) (fun k h => neg_pos.2 (p k h)) (fun j => GG (nNB+(nNC+j))) dcl
    (fun j h => ⟨(q j h).1, by simp only [GG, tA, tra, (q j h).2]⟩) dfC (by simp only [fd_eq]; /-> ⊢ Psd nNA fun l m => (if l = m then 1 else 0) - ∑ x ∈ range nNA, ∑ x_1 ∈ range nNA, (dfC x l * if dcl x = dcl x_1 then rexp (-tra 3 (dcl x_1) * fd (nNB + (nNC + x)) (nNB + (nNC + x_1))) / -drc 3 (dcl x_1) else 0) * dfC x_1 m -/ exact f_aux))
  --> ⊢ … ≤ ∑ l ∈ range nNA, (ip (rho (∑ j ∈ range nNA, dfC j l • (GG (nNB + (nNC + j))).v) u)) (rho (∑ j ∈ range nNA, dfC j l • (GG (nNB + (nNC + j))).v) u)
  let f := fun l => ∑ j ∈ range nNA, dfC j l • vg (nNB+(nNC+j))
  refine le_trans (le_of_eq ?_) (sle fun l _ => rho_sq st (f l) (dcL l) vof nM (fun p q => tAA p q l) fun p q => by simp [tAA])
  --> ⊢ … = ∑ i ∈ range nNA, (2 * dcL i * (ip (rho (f i) u)) u - dcL i ^ 2 - 2 * ∑ p ∈ range nM, ∑ q ∈ range nM, tAA p q i * ((gam u) ((ml (f i)) (vof p))) (vof q) - S4 nM fun p q r s => tAA p q i * tAA r s i * (ip (Eo u (vof p) (vof q))) (Eo u (vof r) (vof s)))
  simp only [sum_sub_distrib]
  --> ⊢ … = ∑ x ∈ range nNA, 2 * dcL x * (ip (rho (f x) u)) u - ∑ l ∈ range nNA, dcL l ^ 2 - ∑ x ∈ range nNA, 2 * ∑ p ∈ range nM, ∑ q ∈ range nM, tAA p q x * ((gam u) ((ml (f x)) (vof p))) (vof q) - ∑ x ∈ range nNA, S4 nM fun p q r s => tAA p q x * tAA r s x * …
  refine congrArg₂ _ (congrArg₂ _ (congrArg₂ _ ?_ rfl) ?_) ?_
  --> ⊢ 2 * (ip (rho Ua u)) u = ∑ x ∈ range nNA, 2 * dcL x * (ip (rho (f x) u)) u
  · refine ((av_rho st.sec hw Ua).mul 2).eq (Av.sum _ fun l => (av_rho st.sec hw _).mul _) fun s v => ?_
    --> s : Bool;  v : Cf 9
    --> ⊢ 2 * (Sf Ua) ((ml (w s v)) (w s v)) = ∑ i ∈ range nNA, 2 * dcL i * (Sf (f i)) ((ml (w s v)) (w s v))
    simp only [Ua, f]; lin; simp only [tcj, mul_sum, sum_mul]; rw [sum_comm]; /-> ⊢ ∑ y ∈ range nNA, ∑ x ∈ range nNA, 2 * (dcL y * dfC x y * (Sf (vg (nNB + (nNC + x)))) ((ml (w s v)) (w s v))) = ∑ x ∈ range nNA, ∑ i ∈ range nNA, 2 * dcL x * (dfC i x * (Sf (vg (nNB + (nNC + i)))) ((ml (w s v)) (w s v))) -/ exact sc fun _ _ => sc fun _ _ => by ring
  --> ⊢ 2 * ∑ s ∈ range nM, ((gam u) (vFc s)) (vof s) = ∑ x ∈ range nNA, 2 * ∑ p ∈ range nM, ∑ q ∈ range nM, tAA p q x * ((gam u) ((ml (f x)) (vof p))) (vof q)
  · rw [← mul_sum, sum_comm_cycle]; refine congrArg _ (sc fun s _ => ?_)
    --> s : ℕ;  x✝ : s < nM
    --> ⊢ ((gam u) (vFc s)) (vof s) = ∑ x ∈ range nNA, ∑ y ∈ range nM, tAA y s x * ((gam u) ((ml (f x)) (vof y))) (vof s)
    generalize vof s = v
    --> v : V
    --> ⊢ ((gam u) (vFc s)) v = ∑ x ∈ range nNA, ∑ y ∈ range nM, tAA y s x * ((gam u) ((ml (f x)) (vof y))) v
    simp only [vFc, f, vof, map_sum, map_smul, ContinuousLinearMap.sum_apply, ContinuousLinearMap.smul_apply]; lin
    --> ⊢ ∑ x ∈ range (nNA * nN), tFA s x * ((gam u) (vpa x)) v = ∑ x ∈ range nNA, ∑ x_1 ∈ range nM, tAA x_1 s x * ∑ x_2 ∈ range nN, tCf x_1 x_2 * ∑ x_3 ∈ range nNA, dfC x_3 x * ((gam u) ((ml (vg (nNB + (nNC + x_3)))) (vq x_2))) v
    simp only [mul_sum]; rw [flat1, sum_comm, sum_comm_cycle]; refine sc fun m h => ?_
    --> m : ℕ;  h : m < nN
    --> ⊢ ∑ x ∈ range nNA, tFA s (x * nN + m) * ((gam u) (vpa (x * nN + m))) v = ∑ x ∈ range nNA, ∑ y ∈ range nM, ∑ i ∈ range nNA, tAA y s x * (tCf y m * (dfC i x * ((gam u) ((ml (vg (nNB + (nNC + i)))) (vq m))) v))
    rw [sum_comm_cycle]; refine sc fun j _ => ?_; rw [sum_comm]
    --> j : ℕ;  x✝ : j < nNA
    --> ⊢ tFA s (j * nN + m) * ((gam u) (vpa (j * nN + m))) v = ∑ y ∈ range nM, ∑ x ∈ range nNA, tAA y s x * (tCf y m * (dfC j x * ((gam u) ((ml (vg (nNB + (nNC + j)))) (vq m))) v))
    simp only [tFA, vpa, dm h, tAj, sum_mul, vq]; /-> ⊢ ∑ x ∈ range nM, ∑ i ∈ range nNA, tAA x s i * dfC j i * tCf x m * ((gam u) ((ml (vg (nNB + (nNC + j)))) (vg m))) v = ∑ y ∈ range nM, ∑ x ∈ range nNA, tAA y s x * (tCf y m * (dfC j x * ((gam u) ((ml (vg (nNB + (nNC + j)))) (vg m))) v)) -/ exact sc fun _ _ => sc fun _ _ => by ring
  --> ⊢ ((e2 u vof nM fun a b => ∑ c ∈ range nM, tA2 c a c b) + e4 u vof nM fun q r p s => tA2 p q r s) = ∑ x ∈ range nNA, S4 nM fun p q r s => tAA p q x * tAA r s x * (ip (Eo u (vof p) (vof q))) (Eo u (vof r) (vof s))
  rw [← G1f (onf.mono f_sz.2.2.1)]; simp only [S4, tA2, sum_mul]; symm
  --> ⊢ ∑ x ∈ range nNA, ∑ x_1 ∈ range nM, ∑ x_2 ∈ range nM, ∑ x_3 ∈ range nM, ∑ x_4 ∈ range nM, tAA x_1 x_2 x * tAA x_3 x_4 x * (ip (Eo u (vof x_1) (vof x_2))) (Eo u (vof x_3) (vof x_4)) = ∑ x ∈ range nM, ∑ x_1 ∈ range nM, ∑ x_2 ∈ range nM, ∑ s ∈ range nM, ∑ i ∈ range nNA, tAA x x_1 i * tAA x_2 s i * (ip (Eo u (vof x) (vof x_1))) (Eo u (vof x_2) (vof s))
  rw [← sum_comm_cycle]; /-> ⊢ ∑ x ∈ range nM, ∑ y ∈ range nM, ∑ z ∈ range nNA, ∑ x_1 ∈ range nM, ∑ x_2 ∈ range nM, tAA x y z * tAA x_1 x_2 z * (ip (Eo u (vof x) (vof y))) (Eo u (vof x_1) (vof x_2)) = … -/ exact sc fun _ _ => sc fun _ _ => sum_comm_cycle.symm
lemma lower0 {u} (st : St u) : cLo ≤ En u := by
  obtain ⟨_, s1, s2, s3⟩ := f_sz
  --> left✝ : nN = 5 + nNV;  s1 : 5 ≤ nM;  s2 : nM ≤ nN;  s3 : nN ≤ nNB
  have on := onf.mono s2
  --> on : ON vof nM
  obtain ⟨w, hw, cw⟩ := st.sli
  --> w : Bool → Cf 9 → V;  hw : ∀ (s : Bool) (l : Fin 9 → X) (x : Space), u.f 10 (cs (x, s) l) = (w s l) x
  --> cw : ∀ (s : Bool) (l : Cf 9), HasCompactSupport ⇑(w s l)
  obtain ⟨L, zf, hL, hz⟩ := psd_inv (by norm_num) f_G tG_sw vf
  --> L : ℕ → ℕ → ℝ;  zf : ℕ → V;  hL : ∀ i < nNB, ∀ j < nNB, tG i j = ∑ q ∈ range nNB, L q i * L q j
  --> hz : ∀ i < nNB, vf i = ∑ j ∈ range nNB, tG i j • zf j
  have a1 := (Av.sum (range nNB) fun i => Av.sum (range nNB) fun j => (av_gam hw st.sec (zf i) (zf j)).mul (tG i j)).le
    ((((av_E1 hw st.ki).add ((av_one st hw).mul dkap)).add (av_rho st.sec hw Ua)).add ((Av.sum (range nM) fun s => av_gam hw st.sec (vF s) (vof s)).mul 2)) fun s l => onebody zf hz _ (cw s l)
  --> a1 : ∑ i ∈ range nNB, ∑ i_1 ∈ range nNB, tG i i_1 * ((gam u) (zf i)) (zf i_1) ≤ E1 u + dkap * 10 + (ip (rho Ua u)) u + 2 * ∑ i ∈ range nM, ((gam u) (vF i)) (vof i)
  have a2 := pairs st.one L zf hL hz
  --> a2 : 0 ≤ ∑ i ∈ range nNB, ∑ j ∈ range nNB, tG i j * ((gam u) (zf i)) (zf j) + 2 * Lam u xt - 2 * ∑ s ∈ range nM, ((gam u) (vv s)) (vof s) + e2 u vof nM dRa + e4 u vof 5 tCe / dae + (cT0 + e2 u vof 5 tT2 + e4 u vof 5 tT4) / dah
  have a3 := long st
  --> a3 : 2 * (ip (rho Ua u)) u - ∑ l ∈ range nNA, dcL l ^ 2 - 2 * ∑ s ∈ range nM, ((gam u) (vFc s)) (vof s) - ((e2 u vof nM fun a b => ∑ c ∈ range nM, tA2 c a c b) + e4 u vof nM fun q r p s => tA2 p q r s) ≤ (P2 u fun z => rad (drn 3) (tra 3) (fun k => -drc 3 k) ‖z.1 - z.2‖) + 10 * ∑ k ∈ range (drn 3), -drc 3 k
  have ad := rad_adm 0 (drn 3) (fun k => -drc 3 k) (trap 3); simp only [zero_add] at ad
  --> ad : Adm fun z => rad (drn 3) (tra 3) (fun k => -drc 3 k) ‖z.1 - z.2‖
  have a' := rad_adm (drk 3) (drn 3) (drc 3) (trap 3)
  --> a' : Adm fun z => drk 3 + rad (drn 3) (tra 3) (drc 3) ‖z.1 - z.2‖
  have as : Adm fun z => Wc z + rv 3 ‖z.1-z.2‖ := ⟨Wc_adm.1.add a'.1, by simp only [add_mul]; /-> ⊢ Integrable (fun z => Wc z * (env z.1 * env z.2) + rv 3 ‖z.1 - z.2‖ * (env z.1 * env z.2)) volume -/ exact Wc_adm.2.add a'.2⟩
  have a4 := short st.sec as fun z h => by
    --> z : Space × Space;  h : z.1 ≠ z.2  ⊢ 0 < Wr z ∧ 1 ≤ Wr z * (Wc z + rv 3 ‖z.1 - z.2‖)
    obtain ⟨p, q⟩ := good 2 (by omega) (norm_nonneg (z.1-z.2))
    --> p : 0 < rv 2 ‖z.1 - z.2‖
    --> q : 0 < ‖z.1 - z.2‖ → if 2 = 2 then 1 ≤ rv 2 ‖z.1 - z.2‖ * (1 / ‖z.1 - z.2‖ + rv 3 ‖z.1 - z.2‖) else 1 / ‖z.1 - z.2‖ ≤ rv 2 ‖z.1 - z.2‖ + deps 2 / ‖z.1 - z.2‖ ^ 2
    rw [if_pos rfl] at q; /-> q : 0 < ‖z.1 - z.2‖ → 1 ≤ rv 2 ‖z.1 - z.2‖ * (1 / ‖z.1 - z.2‖ + rv 3 ‖z.1 - z.2‖) -/ exact ⟨p, q (norm_pos_iff.2 (sub_ne_zero.2 h))⟩
  --> a4 : (2 * Lam u xi + e4 u vof nM fun p q r s => tWb (p * nM + q) (r * nM + s)) ≤ P2 u fun z => Wc z + rv 3 ‖z.1 - z.2‖
  have o : (0 : Fin 10) ≠ 1 := by decide
  have a5 := ((hi_P2 as u o).add (hi_P2 ad u o)).le ((hi_P2 Wc_adm u o).add ((hi_ip st.sec u).mul (drk 3))) fun v => by
    --> v : Cf 10
    --> ⊢ (Wc ((v 0).1, (v 1).1) + rv 3 ‖((v 0).1, (v 1).1).1 - ((v 0).1, (v 1).1).2‖) * (u.f 10 v * u.f 10 v) + rad (drn 3) (tra 3) (fun k => -drc 3 k) ‖((v 0).1, (v 1).1).1 - ((v 0).1, (v 1).1).2‖ * (u.f 10 v * u.f 10 v) ≤ Wc ((v 0).1, (v 1).1) * (u.f 10 v * u.f 10 v) + drk 3 * (u.f 10 v * u.f 10 v)
    simp only [rv, rad, neg_mul, sum_neg_distrib]; /-> ⊢ (Wc ((v 0).1, (v 1).1) + (drk 3 + ∑ x ∈ range (drn 3), drc 3 x * rexp (-(tra 3 x * ‖(v 0).1 - (v 1).1‖ ^ 2)))) * (u.f 10 v * u.f 10 v) + -((∑ x ∈ range (drn 3), drc 3 x * rexp (-(tra 3 x * ‖(v 0).1 - (v 1).1‖ ^ 2))) * (u.f 10 v * u.f 10 v)) ≤ … -/ linarith
  --> a5 : ((40320 * P2 u fun z => Wc z + rv 3 ‖z.1 - z.2‖) + 40320 * P2 u fun z => rad (drn 3) (tra 3) (fun k => -drc 3 k) ‖z.1 - z.2‖) ≤ 40320 * P2 u Wc + drk 3 * (3628800 * (ip u) u)
  have a6 : ∑ s ∈ range nM, gam u (vF s) (vof s) = -1/2 * ∑ s ∈ range nM, gam u (vFc s) (vof s) + ∑ s ∈ range nM, gam u (vv s) (vof s) + -1/2 * e2 u vof nM dy := by
    simp only [vF]; lin; simp only [sum_add_distrib, e2, mul_sum]; congr 1; rw [sum_comm]; /-> ⊢ ∑ y ∈ range nM, ∑ x ∈ range nM, -dy y x / 2 * ((gam u) (vof y)) (vof x) = ∑ x ∈ range nM, ∑ i ∈ range nM, -1 / 2 * (dy x i * ((gam u) (vof x)) (vof i)) -/ exact sc fun _ _ => sc fun _ _ => by ring
  have b1 := condD (u := u) (ph := vof) (W := tW) f_D
  --> b1 : 0 ≤ e4 u vof nM tW
  have b2 : 0 ≤ e2 u vof nM ty := Psd.form f_y (gam u) (gam_comm u) (gam_nn u) vof
  have b3 := condQ on st.one (Q := tQd) f_tQd
  --> b3 : 0 ≤ (∑ p ∈ range nM, ∑ q ∈ range nM, (4 * tQd p q p q - 2 * tQd p q q p) + e2 u vof nM fun a b => ∑ c ∈ range nM, (tQd c a b c + tQd a c c b - 2 * tQd c a c b - 2 * tQd a c b c)) + e4 u vof nM tQd
  have b4 := condG1 on st.one (G := tG1) f_tG1 dme
  --> b4 : 0 ≤ (((S4 nM fun p q r s => tG1 p q r s * dme p q * dme r s) + e2 u vof nM fun a b => ∑ c ∈ range nM, tG1 c a c b) - e2 u vof nM fun p q => ∑ r ∈ range nM, ∑ s ∈ range nM, (tG1 p q r s + tG1 r s p q) * dme r s) + e4 u vof nM fun q r p s => tG1 p q r s
  have b5 := condG3 (u := u) on (G := tG3) f_tG3
  --> b5 : 0 ≤ ((3 * e2 u vof nM fun a b => ∑ c ∈ range nM, tG3 c a c b) - 2 * e4 u vof nM fun q r s p => tG3 p q r s) - e4 u vof nM fun q r p s => tG3 p q r s
  have b6 := condC on st.sec (C := dCo) f_C
  --> b6 : 0 ≤ 9 * e2 u vof nM dCo - e4 u vof nM fun p q r s => if q = s then dCo p r else 0
  have c2 (y : ℕ → ℕ → ℝ) : e2 u vof nM (fun a b => if a < 5 then if b < 5 then y a b else 0 else 0) = e2 u vof 5 y := by unfold e2; dlt; /-> ⊢ (∑ x ∈ range nM, if x < 5 then ∑ x_1 ∈ range nM, if x_1 < 5 then y x x_1 * ((gam u) (vof x)) (vof x_1) else 0 else 0) = ∑ p ∈ range 5, ∑ q ∈ range 5, y p q * ((gam u) (vof p)) (vof q) -/ simp only [sum_cut s1]
  have c4 (y : R4) : e4 u vof nM (fun a b c d => if a < 5 then if b < 5 then if c < 5 then if d < 5 then y a b c d else 0 else 0 else 0 else 0) = e4 u vof 5 y := by unfold e4; dlt; /-> ⊢ (∑ x ∈ range nM, if x < 5 then ∑ x_1 ∈ range nM, if x_1 < 5 then ∑ x_2 ∈ range nM, if x_2 < 5 then ∑ x_3 ∈ range nM, if x_3 < 5 then y x x_1 x_2 x_3 * G4 u (vof x) (vof x_1) (vof x_2) (vof x_3) else 0 else 0 else 0 else 0) = ∑ x ∈ range 5, ∑ x_1 ∈ range 5, ∑ x_2 ∈ range 5, ∑ x_3 ∈ range 5, y x x_1 x_2 x_3 * G4 u (vof x) (vof x_1) (vof x_2) (vof x_3) -/ simp only [sum_cut s1]
  unfold tW at b1; unfold ty at b2
  --> b1 : 0 ≤ e4 u vof nM fun p q r s => (1 / 2 * tWb (p * nM + q) (r * nM + s) - 1 / 2 * tA2 r p q s - if p < 5 then if q < 5 then if r < 5 then if s < 5 then 1 / dae * tCe p q r s + 1 / dah * tT4 p q r s else 0 else 0 else 0 else 0) - tQd p q r s - tG1 r p q s + 2 * tG3 s p q r + tG3 r p q s + if q = s then dCo p r else 0
  --> b2 : 0 ≤ e2 u vof nM fun a b => (dy a b - dRa a b - if a < 5 then if b < 5 then 1 / dah * tT2 a b else 0 else 0) - 1 / 2 * ∑ c ∈ range nM, tA2 c a c b - ∑ c ∈ range nM, (tQd c a b c + tQd a c c b - 2 * tQd c a c b - 2 * tQd a c b c) - ∑ c ∈ range nM, tG1 c a c b + ∑ r ∈ range nM, ∑ s ∈ range nM, (tG1 a b r s + tG1 r s a b) * dme r s - 3 * ∑ c ∈ range nM, tG3 c a c b - 9 * dCo a b
  simp only [e4add, e4sub, e4mul, c4] at b1; simp only [e2add, e2sub, e2mul, c2] at b2
  --> b1 : 0 ≤ (((((1 / 2 * e4 u vof nM fun a b c d => tWb (a * nM + b) (c * nM + d)) - 1 / 2 * e4 u vof nM fun a b c => tA2 c a b) - (1 / dae * e4 u vof 5 tCe + 1 / dah * e4 u vof 5 tT4) - e4 u vof nM tQd - e4 u vof nM fun a b c => tG1 c a b) + 2 * e4 u vof nM fun a b c d => tG3 d a b c) + e4 u vof nM fun a b c => tG3 c a b) + e4 u vof nM fun a b c d => if b = d then dCo a c else 0
  --> b2 : 0 ≤ (((((e2 u vof nM dy - e2 u vof nM dRa - 1 / dah * e2 u vof 5 tT2 - 1 / 2 * e2 u vof nM fun a b => ∑ c ∈ range nM, tA2 c a c b) - e2 u vof nM fun a b => …) - e2 u vof nM fun a b => ∑ c ∈ range nM, tG1 c a c b) + e2 u vof nM fun a b => …) - 3 * e2 u vof nM fun a b => ∑ c ∈ range nM, tG3 c a c b) - 9 * e2 u vof nM dCo
  rw [st.one] at a5; rw [lam_xi] at a4; rw [a6, E1] at a1; rw [S4] at b4; rw [sum_neg_distrib] at a3
  --> a1 : … ≤ 1 / 2 * K1 u - P1 u (vn nuclei) + dkap * 10 + (ip (rho Ua u)) u + 2 * (-1 / 2 * ∑ s ∈ range nM, ((gam u) (vFc s)) (vof s) + ∑ s ∈ range nM, ((gam u) (vv s)) (vof s) + -1 / 2 * e2 u vof nM dy)
  --> a3 : … ≤ … + 10 * -∑ x ∈ range (drn 3), drc 3 x;  a4 : (2 * (2 * Lam u xt) + …) ≤ …
  --> a5 : … ≤ 40320 * P2 u Wc + drk 3 * (3628800 * 1)
  --> b4 : 0 ≤ ((∑ p ∈ range nM, ∑ q ∈ range nM, ∑ r ∈ range nM, ∑ s ∈ range nM, tG1 p q r s * dme p q * dme r s + …) - …) + …
  rw [cLo, En, st.one, cEN_eq]
  --> ⊢ cEN + 5 * ∑ k ∈ range (drn 3), drc 3 k - 45 * drk 3 - 10 * dkap - (∑ l ∈ range nNA, dcL l ^ 2) / 2 - cT0 / dah - ∑ p ∈ range nM, ∑ q ∈ range nM, (4 * tQd p q p q - 2 * tQd p q q p) - ∑ p ∈ range nM, ∑ q ∈ range nM, ∑ r ∈ range nM, ∑ s ∈ range nM, tG1 p q r s * dme p q * dme r s ≤ 1 / 2 * K1 u - P1 u (vn nuclei) + 1 / 2 * P2 u Wc + cEN * 1
  linear_combination a1 + a2 + 1/2*a3 + 1/2*a4 + 1/80640*a5 + b1 + b2 + b3 + b4 + b5 + b6
lemma lower (f) (h : Mol.IsState f) : cLo ≤ Mol.energy f := by obtain ⟨u, s, e⟩ := to_fock h; /-> u : Fk;  s : St u;  e : En u = Mol.energy f -/ exact e ▸ lower0 s
lemma bounds : cLo ≤ quantity ∧ quantity ≤ cUp/cNr := by
  have b : cLo ∈ lowerBounds (Mol.energy '' {f | Mol.IsState f}) := by rintro _ ⟨f, h, rfl⟩; /-> f : (Fin 10 → Space) → ℝ;  h : f ∈ {f | Mol.IsState f}  ⊢ cLo ≤ Mol.energy f -/ exact lower f h
  refine ⟨le_csInf ?_ b, upper fun f h => csInf_le ⟨_, b⟩ ⟨f, h, rfl⟩⟩
  --> ⊢ ((molecule 10 5 nuclei).energy '' {ψ | (molecule 10 5 nuclei).IsState ψ}).Nonempty
  by_contra h
  --> h : ¬((molecule 10 5 nuclei).energy '' {ψ | (molecule 10 5 nuclei).IsState ψ}).Nonempty  ⊢ False
  linarith [upper (L := cUp/cNr+1) fun f k => (h ⟨_, f, k, rfl⟩).elim]
end BH
end

theorem main : Facts → Claim (-28.191186) ∧ ¬Claim (-27.967272) := by
  intro h
  --> h : Facts
  haveI : Fact Facts := ⟨h⟩
  exact ⟨BH.f_lo.trans BH.bounds.1, not_le.2 (BH.bounds.2.trans_lt BH.f_up.2)⟩
```
